# The barely bound level of ddμ: bounds proved in Lean

## Problem

I want a rigorous lower bound on the energy of the barely bound level of the muonic molecular ion ddμ, made of a negative muon and two deuterons of 17.7517 muon masses. This is the level with J = 1 and v = 1: the second lowest among the states that have angular momentum 1 and odd parity, and that change sign when the deuterons swap places. The Hamiltonian is the nonrelativistic Coulomb one, and all three particles move. The centre of mass is at rest, and the units are muonic atomic units, in which ħ, the elementary charge and the muon's mass are 1. The known value, from my own variational calculation with explicitly correlated Gaussians, is -0.47368678. That is only 2 eV below the threshold for breaking up, -0.4733357. An ordinary D₂ molecule can take up so small an energy as vibration, which lets ddμ form resonantly in muon-catalysed fusion.

## Result

The exact value is -0.47368678458044261284338508289636877478104771450671085001974385410676395805538… The proved lower and upper bounds agree to 95 decimal places. The bounds differ by 4.6e-97 of the size of the lower one. The known value quoted above is only approximate.

## The claim in Lean 4

```lean
import Mathlib

open MeasureTheory

abbrev Space := EuclideanSpace ℝ (Fin 3)

/-- The mass of each nucleus, in muon masses. -/
noncomputable def nuclearMass : ℝ := 17.7517

/-- The vibrational quantum number. -/
abbrev vibration : ℕ := 1

/-- The kinetic energy with the centre of mass at rest. Here `x` has the positions of `N` particles
relative to one more, whose mass is `m`. -/
noncomputable def kinetic {N : ℕ} (mass : Fin N → ℝ) (m : ℝ) (ψ : (Fin N → Space) → ℝ)
    (x : Fin N → Space) : ℝ :=
  let d (i : Fin N) (k : Fin 3) := fderiv ℝ ψ x (Pi.single i (EuclideanSpace.single k 1))
  ∑ k, ((∑ i, d i k ^ 2 / (2 * mass i)) + (∑ i, d i k) ^ 2 / (2 * m))

/-- Here `x` has the positions of the two nuclei relative to the muon. -/
noncomputable def energy (ψ : (Fin 2 → Space) → ℝ) : ℝ :=
  ∫ x, (kinetic (fun _ => nuclearMass) 1 ψ x +
    (1 / ‖x 0 - x 1‖ - 1 / ‖x 0‖ - 1 / ‖x 1‖) * ψ x ^ 2)

/-- `ψ` changes sign when the nuclei swap places. It is also the z component of a polar vector, so
it has angular momentum 1 and odd parity. -/
def IsOddVector (ψ : (Fin 2 → Space) → ℝ) : Prop :=
  (∀ x, ψ (x ∘ Equiv.swap 0 1) = -ψ x) ∧
    ∃ v : (Fin 2 → Space) → Space, (∀ x, ψ x = v x 2) ∧
      ∀ (R : Space ≃ₗᵢ[ℝ] Space) x, v (R ∘ x) = R (v x)

/-- Any `n + 1` states of `sector` have a combination of energy at least `E`. By the min–max
principle, this says that the sector's level `n`, counted from 0, is at least `E`. If the sector has
no such bound level, its threshold for breaking up takes that place. -/
def LevelAtLeast (sector : ((Fin 2 → Space) → ℝ) → Prop) (n : ℕ) (E : ℝ) : Prop :=
  ∀ φ : Fin (n + 1) → (Fin 2 → Space) → ℝ,
    (∀ a, ContDiff ℝ (⊤ : ℕ∞) (φ a) ∧ HasCompactSupport (φ a) ∧ sector (φ a)) →
    ∃ c : Fin (n + 1) → ℝ, c ≠ 0 ∧
      E * (∫ x, (∑ a, c a * φ a x) ^ 2) ≤ energy fun x => ∑ a, c a * φ a x

def Claim (bound : ℝ) : Prop :=
  LevelAtLeast IsOddVector vibration bound
```

## Numerical facts

These assertions were checked in ball arithmetic. The proof assumes them, as the proposition `Facts` about exact real numbers, with their definitions in the namespace `Numerics`. A body of `...` stands for an array in the certificate.

```python
bits = 1536
iM = 1 / 17.7517
# ---- The certificate that at most 2 levels lie below crho. ----
kap = (2 + iM) / 4
LL = real(3)
crho = -0.473339414271
cz0 = 0.610306723081
ceps = 0.140731321106
ck0 = 0.947128828429
ctop = 9.4245
assert 0 < LL and 0 < cz0 and 0 < ceps and 0 < ck0 and ck0 < 1 and ctop < (real(2 + 0) + 1) * pi
nodes = 448
def code(n: Nat) -> Nat:
    return ((((((((6 if n < 1 else (65542 if n < 2 else 131078)) if n < 3 else
        ((196614 if n < 4 else 9) if n < 5 else (7 if n < 6 else 23))) if n < 7 else
        ((39 if n < 8 else (56 if n < 9 else 72)) if n < 10 else
        ((88 if n < 11 else 104) if n < 12 else (120 if n < 13 else 22)))) if n < 14 else
        (((851984 if n < 15 else (65584 if n < 16 else 852208)) if n < 17 else
        ((983090 if n < 18 else 38) if n < 19 else (65554 if n < 20 else 1245218))) if n < 21 else
        ((1311010 if n < 22 else (1376528 if n < 23 else 6)) if n < 24 else
        ((1507376 if n < 25 else 54) if n < 26 else (1245586 if n < 27 else 70))))) if n < 28 else
        ((((86 if n < 29 else (65986 if n < 30 else 1900592)) if n < 31 else
        ((1966562 if n < 32 else 1376753) if n < 33 else (2097586 if n < 34 else 2163104))) if n < 35 else
        ((102 if n … (the rest is unrolled code or a table)
def scal(n: Nat) -> Real:
    return ((((real(1) if n < 1 else (real(LL) if n < 2 else real(1 / 4))) if n < 3 else
        ((real(2 / iM) if n < 4 else real(1 / kap)) if n < 5 else (real(1 / 2) if n < 6 else real(1 / ceps)))) if n < 7 else
        (((real(2) if n < 8 else real(crho)) if n < 9 else (real(iM) if n < 10 else real(0))) if n < 11 else
        ((real(11) if n < 12 else real(iM / 4)) if n < 13 else (real(12) if n < 14 else real(3))))) if n < 15 else
        (((real(2 / 3) if n < 16 else (real(8) if n < 17 else real(1 / 3))) if n < 18 else
        ((real(1 / 8) if n < 19 else real(17)) if n < 20 else (real(5) if n < 21 else real(4)))) if n < 22 else
        (((real(1 / 96) if n < 23 else real(kap - ceps)) if n < 24 else (real(ck0 * iM) if n < 25 else real(kap - ck0 * iM / (4 * (1 - ck0))))) if n < 26 else
        ((real(1 / 6) if n < 27 else real(cz0)) if n < 28 else (real(1 / 10000) if n < 29 else real(ctop))))))
def goal(n: Nat) -> Nat:
    return (((356 if n < 1 else (362 if n < 2 else 368)) if n < 3 else
        ((376 if n < 4 else 382) if n < 5 else (408 if n < 6 else 426))) if n < 7 else
        (((430 if n < 8 else 432) if n < 9 else (11 if n < 10 else 12)) if n < 11 else
        ((434 if n < 12 else 437) if n < 13 else (445 if n < 14 else 447))))
@table(nodes)
def op(n: Nat) -> Nat:
    return code(n) % 16
@table(nodes)
def lf(n: Nat) -> Nat:
    return code(n) // 16 % 4096
@table(nodes)
def rt(n: Nat) -> Nat:
    return code(n) // 65536
def dim(n: Nat, c: Nat) -> Nat: ...
def room(c: Nat) -> Nat: ...
def coef(a: Nat, i: Nat) -> Real: ...
def Sco(i: Nat, j: Nat, k: Nat) -> Real: ...
assert all((dim(lf(n), c) <= dim(n, c) and dim(rt(n), c) <= dim(n, c)) if op(n) < 2
           else dim(lf(n), c) + dim(rt(n), c) <= dim(n, c) + 1 if op(n) == 2
           else dim(lf(n), c) <= dim(n, c) + (1 if c + 3 == op(n) else 0) if op(n) < 6
           else (1 if rt(n) == c + 1 else 0) < dim(n, c) for n in range(nodes) for c in range(3))

# The coefficients of each step of the program, a polynomial in R, sin^2 theta and z.
@table(nodes, room(0), room(1), room(2))
def T(n: Nat, i: Nat, j: Nat, k: Nat) -> Real:
    return 0 if n == 0 else ((
        T(min(lf(n), n - 1), i, j, k) + T(min(rt(n), n - 1), i, j, k) if op(n) == 0 else
        T(min(lf(n), n - 1), i, j, k) - T(min(rt(n), n - 1), i, j, k) if op(n) == 1 else
        # These loops come in sevens so that they don't start threads for every entry.
        sum(sum(sum(T(min(lf(n), n - 1), 7 * u + a, 7 * v + b, 7 * w + c) * T(min(rt(n), n - 1), i - (7 * u + a), j - (7 * v + b), k - (7 * w + c))
                    if 7 * w + c <= k and k - (7 * w + c) < dim(rt(n), 2) else 0
                    for w in range((dim(lf(n), 2) + 6) // 7) for c in range(min(7, dim(lf(n), 2) - 7 * w)))
                if 7 * v + b <= j and j - (7 * v + b) < dim(rt(n), 1) else 0
                for v in range((dim(lf(n), 1) + 6) // 7) for b in range(min(7, dim(lf(n), 1) - 7 * v)))
            if 7 * u + a <= i and i - (7 * u + a) < dim(rt(n), 0) else 0
            for u in range((dim(lf(n), 0) + 6) // 7) for a in range(min(7, dim(lf(n), 0) - 7 * u))) if op(n) == 2 else
        (i + 1) * T(min(lf(n), n - 1), i + 1, j, k) if op(n) == 3 else
        (j + 1) * T(min(lf(n), n - 1), i, j + 1, k) if op(n) == 4 else
        (k + 1) * T(min(lf(n), n - 1), i, j, k + 1) if op(n) == 5 else
        (scal(lf(n)) if i == (1 if rt(n) == 1 else 0) and j == (1 if rt(n) == 2 else 0) and k == (1 if rt(n) == 3 else 0) else 0) if op(n) == 6 else
        (coef(lf(n), i) if j == 0 and k == 0 else 0) if op(n) == 7 else
        (coef(lf(n), k) if i == 0 and j == 0 else 0) if op(n) == 8 else
        Sco(i, j, k)) if i < dim(n, 0) and j < dim(n, 1) and k < dim(n, 2) else 0)

# Positivity: after z = (slope R + LL) y, the Bernstein coefficients are nonnegative on each box of a tree of grids.
def grids() -> Nat: ...
def most() -> Nat: ...
def parts(g: Nat) -> Nat: ...
def slope(g: Nat) -> Nat: ...
def kid(g: Nat) -> Nat: ...
def brk(g: Nat, b: Nat) -> Real: ...
assert all(0 < parts(g) and brk(g, 0) <= 0 and 1 <= brk(g, parts(g)) for g in range(grids() + 1))
span = room(0) + room(1) + room(2)
@table(span, span)
def bn(n: Nat, k: Nat) -> Real:
    return choose(n, k)
@table(grids() + 1, most() + 1, span)
def pw(g: Nat, b: Nat, l: Nat) -> Real:
    return brk(g, b) ** l
def mob(inf: Nat, g: Nat, b: Nat, n: Nat, i: Nat, m: Nat) -> Real:
    return sum(bn(i, l) * pw(g, b + 1, l) * pw(g, b, i - l) * (bn(n - 1 - i, m - l) * (0 if b + inf == parts(g) else 1) ** (m - l))
               if l <= m and m - l < n - 1 - i + 1 else 0 for l in range(i + 1))
def negatives(n: Nat, root: Nat) -> Nat:
    g1 = min(root, grids())
    size = dim(n, 0) + dim(n, 2)
    @table(dim(n, 2), dim(n, 1), size)
    def A0(k: Nat, j: Nat, i: Nat) -> Real:
        return sum(bn(k, l) * slope(root) ** l * LL ** (k - l) * T(n, i - l, j, k) if l <= i and i - l < dim(n, 0) else 0 for l in range(k + 1))
    def slab(b1: Nat) -> Nat:
        g2 = min(kid(g1) + b1, grids())
        @table(size, size)
        def M1(m: Nat, i: Nat) -> Real:
            return mob(1, g1, b1, size, i, m)
        @table(size, dim(n, 1), dim(n, 2))
        def A1(m: Nat, j: Nat, k: Nat) -> Real:
            return sum(M1(m, i) * A0(k, j, i) for i in range(size))
        def rod(b2: Nat) -> Nat:
            g3 = min(kid(g2) + b2, grids())
            @table(dim(n, 2), dim(n, 2))
            def M2(r: Nat, k: Nat) -> Real:
                return mob(1, g2, b2, dim(n, 2), k, r)
            @table(size, dim(n, 2), dim(n, 1))
            def A2(m: Nat, r: Nat, j: Nat) -> Real:
                return sum(M2(r, k) * A1(m, j, k) for k in range(dim(n, 2)))
            @table(parts(g3), dim(n, 1), dim(n, 1))
            def M3(b3: Nat, s: Nat, j: Nat) -> Real:
                return mob(0, g3, b3, dim(n, 1), j, s)
            return 0 if all(0 <= sum(M3(b3, s, j) * A2(m, r, j) for j in range(dim(n, 1)))
                            for m in range(size) for r in range(dim(n, 2)) for b3 in range(parts(g3)) for s in range(dim(n, 1))) else 1
        return sum(rod(b2) for b2 in range(parts(g2)))
    return sum(slab(b1) for b1 in range(parts(g1)))
assert all(negatives(goal(5 * a + b), 5 * a + b) == 0 for a in range(3) for b in range(5))

cc = 0.9375
vib = 1
lam = -0.47368678458044261284338508289636877478104771450671085001974358929878294222829438
# ---- The trial functions. Block n is exp(-ex(n) s) times a polynomial in X = R/s and Y = (r1 - r2)/s. ----
def nb() -> Nat: ...
def st(n: Nat) -> Nat: ...
def KK(n: Nat) -> Nat: ...
def JJ(n: Nat) -> Nat: ...
def ex(n: Nat) -> Real: ...
def off(n: Nat) -> Nat: ...
def blk(t: Nat) -> Nat: ...
cells = off(nb())
top = KK(0)
def cell(n: Nat, i: Nat, j: Nat) -> Nat:
    return off(n) + j * (KK(n) + 5) + i
def row(t: Nat) -> Nat:
    return (t - off(blk(t))) % (KK(blk(t)) + 5)
def col(t: Nat) -> Nat:
    return (t - off(blk(t))) // (KK(blk(t)) + 5)
assert all(0 < ex(n) for n in range(nb()))
assert all(KK(n) <= KK(m) and JJ(n) <= JJ(m) for n in range(nb()) for m in range(n))
assert all(blk(cell(n, i, j)) == n and row(cell(n, i, j)) == i and col(cell(n, i, j)) == j
           for n in range(nb()) for i in range(KK(n) + 5) for j in range(JJ(n) + 4))

# Unpacking, from integers in an orthogonal basis to monomials. The proof holds whatever Pt is.
def wt(n: Nat) -> Real:
    return (ex(n) / sqrt(ex(n) + 0.25)) ** 3
def first(n: Nat) -> Nat: ...
def digits(t: Nat) -> Nat: ...
def low(t: Nat) -> Nat: ...
def high(t: Nat) -> Nat: ...
def shift(n: Nat, d: Nat) -> Nat: ...
def jshift(j: Nat) -> Nat: ...
def count(d: Nat, j: Nat) -> Nat: ...
@table(first(nb()))
def lowAt(t: Nat) -> Nat:
    return 0 if t == 0 else lowAt(t - 1) + (digits(t - 1) - 1)
@table(first(nb()))
def highAt(t: Nat) -> Nat:
    return 0 if t == 0 else highAt(t - 1) + min(digits(t - 1), 1)
@table(64)
def base(p: Nat) -> Real:
    return real(256) ** p
@table(2000)
def unit(e: Nat) -> Real:
    return sqrt(sqrt(0.5)) ** e
def unsigned(t: Nat) -> Real:
    return sum(low(lowAt(t) + p) * base(p) for p in range(digits(t) - 1)) + high(highAt(t)) * base(digits(t) - 1)
def signed(t: Nat) -> Real:
    return 0 if digits(t) == 0 else (unsigned(t) if (high(highAt(t)) if digits(t) == 1 else low(lowAt(t))) % 2 == 0 else -unsigned(t) - 1) * 0.5
def place(n: Nat, k: Nat, j: Nat) -> Nat:
    return first(n) + j * KK(n) - j * (j - 1) // 2 + k
@table(cells)
def C0(t: Nat) -> Real:
    n = blk(t)
    k = row(t)
    j = col(t)
    return signed(place(n, k, j)) * unit(shift(n, k + j) - jshift(j)) if j < JJ(n) and k + j < KK(n) else 0
@table(nb(), nb())
def malm(m: Nat, n: Nat) -> Real:
    return 0 if n < m else (wt(m) * prod((ex(m) + ex(l)) / (ex(m) - ex(l)) if st(l) == st(m) else real(1) for l in range(m)) * 2 * ex(m) if n <= m
        else malm(m, n - 1) * ((ex(m) + ex(n)) / (ex(m) - ex(n)) if st(n) == st(m) else 1))
@table(nb(), nb())
def radial(m: Nat, n: Nat) -> Real:
    return malm(m, n) * sqrt(2 * ex(n)) / (ex(m) + ex(n)) if st(n) == st(m) else 0
@table(cells)
def C1(t: Nat) -> Real:
    n = blk(t)
    k = row(t)
    j = col(t)
    return sum(radial(n, n + l) * C0(cell(n + l, k, j)) for l in range(count(k + j, j) - n)) if j < JJ(n) and k + j < KK(n) else 0
@table(2 * top + 2, top + 1)
def binom(n: Nat, k: Nat) -> Real:
    return 1 if k == 0 else 0 if n == 0 else binom(n - 1, k - 1) + binom(n - 1, k)
@table(cells)
def C2(t: Nat) -> Real:
    n = blk(t)
    i = row(t)
    j = col(t)
    return sum(C1(cell(n, i + l, j)) * ((binom(i + l, i) if l % 2 == 0 else -binom(i + l, i)) * binom(2 * i + l + 2 * j + 1, i + l))
               for l in range(KK(n) - j - i)) if j < JJ(n) else 0
@table(top, top // 2 + 1)
def legendre(j: Nat, h: Nat) -> Real:
    return (-1) ** h * binom(j + 2 * h, h) * binom(2 * j + 2 * h, j + 2 * h) * 0.5 ** (j + 2 * h) if j + 2 * h < top else 0
@table(cells)
def Pt(t: Nat) -> Real:
    n = blk(t)
    i = row(t)
    j = col(t)
    return sum(C2(cell(n, i - 2 * h, j + 2 * h)) * legendre(j, h) for h in range(min(i + 2, JJ(n) + 1 - j) // 2)) if j < JJ(n) and i + j < KK(n) else 0

# The Hamiltonian, acting on coefficients.
def Pf(n: Nat, i: Nat, j: Nat) -> Real:
    return Pt(cell(n, i, j)) if j < JJ(n) and i + j < KK(n) else 0
def Pg(n: Nat, i: Nat, j: Nat) -> Real:
    return -Pf(n, i, j) if j % 2 == 0 else Pf(n, i, j)
def rise(i: Nat, p: Nat) -> Nat:
    return prod(i + l + 1 for l in range(p))
def tf(n: Nat, a: Nat, b: Nat, p: Nat, q: Nat, i: Nat, j: Nat) -> Real:
    return rise(i - a, p) * rise(j - b, q) * Pf(n, i - a + p, j - b + q) if a <= i and b <= j else 0
def tg(n: Nat, a: Nat, b: Nat, p: Nat, q: Nat, i: Nat, j: Nat) -> Real:
    return rise(i - a, p) * rise(j - b, q) * Pg(n, i - a + p, j - b + q) if a <= i and b <= j else 0
k0 = (1) / (1 * cc * cc)
k1 = (-1) / (4)
k2 = (1 * cc - 2) / (1 * cc * cc)
k3 = (1 * cc * cc - 4 * cc + 4) / (4 * cc * cc)
def opB(n: Nat, i: Nat, j: Nat) -> Real:
    return (k0 * tf(n, 1, 0, 0, 0, i, j)
        + k1 * tf(n, 1, 2, 0, 0, i, j)
        + k2 * tf(n, 2, 0, 0, 0, i, j)
        + k3 * tf(n, 3, 0, 0, 0, i, j))
k4 = (-3 * iM) / (1 * cc * cc)
k5 = (-5 * iM * cc + 10 * iM) / (2 * cc * cc)
k6 = (-2 * iM) / (1 * cc * cc)
k7 = (-1 * iM * cc + 2 * iM) / (1 * cc * cc)
k8 = (1 * iM) / (4)
k9 = (-1 * iM * cc + 2 * iM) / (8)
k10 = (-1 * iM) / (2)
k11 = (-1 * iM * cc + 2 * iM) / (4)
k12 = (-1 * iM - 1) / (1 * cc)
k13 = (-1 * iM) / (1 * cc * cc)
k14 = (-11 * iM * cc + 22 * iM) / (2 * cc * cc)
k15 = (-1 * iM * cc * cc + 24 * iM * cc - 24 * iM + 4 * cc * cc) / (2 * cc * cc)
k16 = (-4 * iM * cc + 8 * iM) / (1 * cc * cc)
k17 = (-1 * iM * cc - 1 * cc) / (4)
k18 = (-5 * iM * cc * cc + 20 * iM * cc - 20 * iM) / (4 * cc * cc)
k19 = (-1 * iM) / (4)
k20 = (1 * iM * cc - 1 * iM) / (2)
k21 = (-1 * iM * cc + 2 * iM) / (2)
k22 = (1 * iM * cc - 1 * iM) / (4)
k23 = (-1 * iM * cc + 2 * iM - 1 * cc + 2) / (2 * cc)
k24 = (-9 * iM * cc * cc + 60 * iM * cc - 60 * iM + 2 * cc * cc) / (4 * cc * cc)
k25 = (-2 * iM * cc + 4 * iM) / (1 * cc * cc)
k26 = (-1 * iM * cc * cc * cc + 38 * iM * cc * cc - 108 * iM * cc + 72 * iM - 2 * cc * cc * cc + 4 * cc * cc) / (8 * cc * cc)
k27 = (-5 * iM * cc * cc + 24 * iM * cc - 24 * iM - 2 * cc * cc) / (2 * cc * cc)
k28 = (-1 * iM * cc * cc * cc + 10 * iM * cc * cc - 24 * iM * cc + 16 * iM - 2 * cc * cc * cc + 4 * cc * cc) / (4 * cc * cc)
k29 = (-1 * iM * cc * cc + 4 * iM * cc - 4 * iM - 2 * cc * cc) / (4 * cc * cc)
k30 = (-5 * iM * cc * cc + 24 * iM * cc - 24 * iM - 2 * cc * cc) / (4 * cc * cc)
k31 = (1 * iM * cc * cc * cc - 5 * iM * cc * cc + 8 * iM * cc - 4 * iM + 2 * cc * cc * cc - 2 * cc * cc) / (2 * cc * cc)
k32 = (-1 * iM * cc * cc * cc + 10 * iM * cc * cc - 24 * iM * cc + 16 * iM - 2 * cc * cc * cc + 4 * cc * cc) / (2 * cc * cc)
k33 = (1 * iM * cc * cc * cc - 5 * iM * cc * cc + 8 * iM * cc - 4 * iM + 2 * cc * cc * cc - 2 * cc * cc) / (4 * cc * cc)
k34 = (1 * iM) / (1 * cc * cc)
k35 = (1 * iM * cc - 2 * iM) / (2 * cc * cc)
k36 = (-1) / (1 * cc)
k37 = (3 * iM * cc - 6 * iM) / (2 * cc * cc)
k38 = (1 * iM * cc * cc - 4 * iM * cc + 4 * iM + 2 * cc * cc) / (2 * cc * cc)
k39 = (-1 * cc) / (4)
k40 = (-1 * cc + 2) / (2 * cc)
k41 = (3 * iM * cc * cc - 12 * iM * cc + 12 * iM + 2 * cc * cc) / (4 * cc * cc)
k42 = (1 * iM * cc * cc * cc - 6 * iM * cc * cc + 12 * iM * cc - 8 * iM + 2 * cc * cc * cc - 4 * cc * cc) / (8 * cc * cc)
def opT(n: Nat, i: Nat, j: Nat) -> Real:
    return (k4 * tf(n, 0, 0, 1, 0, i, j)
        + k5 * tf(n, 0, 1, 0, 1, i, j)
        + k6 * tf(n, 0, 1, 1, 1, i, j)
        + k7 * tf(n, 0, 2, 0, 2, i, j)
        + k8 * tf(n, 0, 2, 1, 0, i, j)
        + k9 * tf(n, 0, 3, 0, 1, i, j)
        + k10 * tf(n, 0, 3, 1, 1, i, j)
        … (35 more lines like those above)
        + k33 * tf(n, 5, 0, 2, 0, i, j)
        + k34 * tg(n, 0, 0, 1, 0, i, j)
        + k35 * tg(n, 0, 1, 0, 1, i, j)
        + k19 * tg(n, 0, 2, 1, 0, i, j)
        + k9 * tg(n, 0, 3, 0, 1, i, j)
        + k36 * tg(n, 1, 0, 0, 1, i, j)
        + k37 * tg(n, 1, 0, 1, 0, i, j)
        + k38 * tg(n, 1, 1, 0, 1, i, j)
        + k39 * tg(n, 1, 2, 0, 1, i, j)
        + k9 * tg(n, 1, 2, 1, 0, i, j)
        + k40 * tg(n, 2, 0, 0, 1, i, j)
        + k41 * tg(n, 2, 0, 1, 0, i, j)
        + k42 * tg(n, 2, 1, 0, 1, i, j)
        + k39 * tg(n, 2, 1, 1, 0, i, j)
        + k42 * tg(n, 3, 0, 1, 0, i, j))
k43 = (-1 * cc - 2) / (1 * cc * cc)
k44 = (-3 * cc * cc + 4 * cc + 4) / (4 * cc * cc)
def opV(n: Nat, i: Nat, j: Nat) -> Real:
    return (k0 * tf(n, 0, 0, 0, 0, i, j)
        + k1 * tf(n, 0, 2, 0, 0, i, j)
        + k43 * tf(n, 1, 0, 0, 0, i, j)
        + k44 * tf(n, 2, 0, 0, 0, i, j))
k45 = (-3 * iM * cc + 6 * iM) / (2 * cc * cc)
k46 = (3 * iM * cc - 6 * iM) / (8)
k47 = (12 * iM * cc - 12 * iM + 3 * cc * cc) / (2 * cc * cc)
k48 = (-2 * iM * cc * cc + 6 * iM * cc - 6 * iM - 1 * cc * cc) / (1 * cc * cc)
k49 = (3 * iM * cc * cc * cc + 6 * iM * cc * cc - 36 * iM * cc + 24 * iM + 6 * cc * cc * cc - 12 * cc * cc) / (8 * cc * cc)
k50 = (-3 * iM * cc * cc + 12 * iM * cc - 12 * iM - 2 * cc * cc) / (2 * cc * cc)
k51 = (-1 * iM * cc * cc * cc + 8 * iM * cc * cc - 18 * iM * cc + 12 * iM - 2 * cc * cc * cc + 4 * cc * cc) / (2 * cc * cc)
k52 = (1 * iM * cc * cc - 4 * iM * cc + 4 * iM + 1 * cc * cc) / (2 * cc * cc)
def opU(n: Nat, i: Nat, j: Nat) -> Real:
    return (k45 * tf(n, 0, 0, 0, 0, i, j)
        + k7 * tf(n, 0, 1, 0, 1, i, j)
        + k46 * tf(n, 0, 2, 0, 0, i, j)
        + k10 * tf(n, 0, 2, 1, 0, i, j)
        + k21 * tf(n, 0, 3, 0, 1, i, j)
        + k47 * tf(n, 1, 0, 0, 0, i, j)
        + k7 * tf(n, 1, 0, 1, 0, i, j)
        + k17 * tf(n, 1, 1, 0, 0, i, j)
        + k48 * tf(n, 1, 1, 0, 1, i, j)
        + k21 * tf(n, 1, 2, 1, 0, i, j)
        + k20 * tf(n, 1, 3, 0, 1, i, j)
        + k49 * tf(n, 2, 0, 0, 0, i, j)
        + k50 * tf(n, 2, 0, 1, 0, i, j)
        + k51 * tf(n, 2, 1, 0, 1, i, j)
        + k20 * tf(n, 2, 2, 1, 0, i, j)
        + k51 * tf(n, 3, 0, 1, 0, i, j)
        + k31 * tf(n, 3, 1, 0, 1, i, j)
        + k31 * tf(n, 4, 0, 1, 0, i, j)
        + k35 * tg(n, 0, 0, 0, 0, i, j)
        + k9 * tg(n, 0, 2, 0, 0, i, j)
        + k52 * tg(n, 1, 0, 0, 0, i, j)
        + k39 * tg(n, 1, 1, 0, 0, i, j)
        + k42 * tg(n, 2, 0, 0, 0, i, j))
k53 = (-1 * iM * cc * cc + 2 * iM * cc - 2 * iM - 1 * cc * cc) / (2 * cc * cc)
k54 = (-1 * iM * cc * cc * cc + 6 * iM * cc * cc - 12 * iM * cc + 8 * iM - 2 * cc * cc * cc + 4 * cc * cc) / (4 * cc * cc)
def opW(n: Nat, i: Nat, j: Nat) -> Real:
    return (k11 * tf(n, 0, 2, 0, 0, i, j)
        + k53 * tf(n, 1, 0, 0, 0, i, j)
        + k22 * tf(n, 1, 2, 0, 0, i, j)
        + k54 * tf(n, 2, 0, 0, 0, i, j)
        + k33 * tf(n, 3, 0, 0, 0, i, j))
def Qf(p: Nat, n: Nat, i: Nat, j: Nat) -> Real:
    return (opB(n, i, j) if p == 3 else opT(n, i, j) if p == 0 else opV(n, i, j) + ex(n) * opU(n, i, j) if p == 1
            else ex(n) * ex(n) * opW(n, i, j) - lam * opB(n, i, j)) if j < JJ(n) + 2 and i + j < KK(n) + 3 else 0
@table(4, cells)
def Qt(p: Nat, t: Nat) -> Real:
    return Qf(p, blk(t), row(t), col(t))
def Qc(p: Nat, n: Nat, i: Nat, j: Nat) -> Real:
    return Pf(n, i, j) if p == 4 else Qt(p, cell(n, i, j))

# Multiplication by the Gram matrix of the two position vectors, and the integrals over the angles.
ga = 1 / cc
gb = 1 / 2 - 1 / cc
def sh(p: Nat, n: Nat, a: Nat, b: Nat, i: Nat, j: Nat) -> Real:
    return Qc(p, n, i - a, j - b) if a <= i and b <= j else 0
def gram(p: Nat, n: Nat, i: Nat, j: Nat) -> Real:
    return ga * sh(p, n, 0, 1, i, j) + gb * sh(p, n, 1, 1, i, j) + (0.5 * sh(p, n, 2, 0, i, j) if j % 2 == 0 else
        2 * ga * ga * sh(p, n, 0, 0, i, j) + 4 * ga * gb * sh(p, n, 1, 0, i, j) + (2 * gb * gb - 0.5) * sh(p, n, 2, 0, i, j) + 0.5 * sh(p, n, 0, 2, i, j))
# A moment in u is a factor shared by 24 neighbours times a short integer, which makes the products quick.
@table(2 * top + 48)
def short0(m: Nat) -> Real:
    return prod(real(1) if l == m % 24 else 2 * real(m // 24 * 24 + l) + 4 for l in range(24))
@table(top // 12 + 3)
def long0(b: Nat) -> Real:
    return 1 / prod(2 * real(b * 24 + l) + 4 for l in range(24))
@table(2 * top + 48)
def short1(m: Nat) -> Real:
    return prod(2 * real(m // 24 * 24 + l) + 2 if l < m % 24 else 2 * real(m // 24 * 24 + l) + 3 for l in range(24))
@table(top // 12 + 3)
def long1(b: Nat) -> Real:
    return pi * prod((2 * real(l) + 2) / (2 * real(l) + 3) for l in range(b * 24)) / prod(2 * real(b * 24 + l) + 3 for l in range(24))
@table(top + 10)
def eta1(h: Nat) -> Real:
    return prod(2 * real(l) + 1 for l in range(h)) / prod(2 * real(l) + 2 for l in range(h))
@table(nb(), nb())
def rate(n: Nat, m: Nat) -> Real:
    return ex(n) + ex(m)
def rad(k: Nat, n: Nat, m: Nat) -> Real:
    return factorial(k) / rate(n, m) ** (k + 1)
@table(cells)
def G0(t: Nat) -> Real:
    return gram(4, blk(t), row(t), col(t))
def half(n: Nat, m: Nat, j: Nat) -> Real:
    return sum(long0(b) * sum(G0(cell(n, b * 24 - (j + m) + l, j)) * short0(b * 24 - (j + m) + l + (j + m))
               for l in range(min(b * 24 + 24 - (j + m), KK(n) + 2 - j) - (b * 24 - (j + m)))) for b in range((KK(n) + 2 - j + (j + m)) // 24 + 1))
@table(cells)
def G1(t: Nat) -> Real:
    return half(blk(t), row(t), col(t))
def full(n: Nat, i: Nat, j: Nat) -> Real:
    return sum(G1(cell(n, i + j, 2 * h + j % 2)) / (real(h + (j + 1) // 2) + 0.5) for h in range((JJ(n) + 2 + 1 - j % 2) // 2)) if j < JJ(n) + 2 and i + j < KK(n) + 3 else 0
@table(cells)
def G2(t: Nat) -> Real:
    return full(blk(t), row(t), col(t))
def pair(p: Nat, n: Nat, m: Nat) -> Real:
    return sum(Qt(p, cell(m, i, j)) * G2(cell(n, i, j)) for j in range(JJ(m) + 2) for i in range(KK(m) + 3 - j))

# Up to one common factor: the overlaps, the elements of H - lam, and a bound on the squared norm of (H - lam) u.
@table(nb(), nb())
def Sb(n: Nat, m: Nat) -> Real:
    return rad(7, n, m) * pair(3, n, m) if n <= m else 0
@table(nb(), nb())
def Ab(n: Nat, m: Nat) -> Real:
    return sum(rad(5 + p, n, m) * pair(p, n, m) for p in range(3)) if n <= m else 0
# A block's residual is quadratic in s. Its values at s = 0, 1, -1, 2 and infinity need five products, not nine.
def at(e: Nat, a: Real, b: Real, c: Real) -> Real:
    return a + b + c if e == 0 else a - b + c if e == 1 else a + 2 * b + 4 * c if e == 2 else a if e == 3 else c
def weight(e: Nat, n: Nat, m: Nat) -> Real:
    return (rad(4, n, m) + (rad(5, n, m) - rad(6, n, m)) / 2 if e == 0 else (3 * rad(5, n, m) - 2 * rad(4, n, m) - rad(6, n, m)) / 6 if e == 1
            else (rad(6, n, m) - rad(4, n, m)) / 6 if e == 2 else rad(3, n, m) - rad(5, n, m) + (rad(6, n, m) - rad(4, n, m)) / 2 if e == 3
            else 2 * rad(4, n, m) - rad(5, n, m) - 2 * rad(6, n, m) + rad(7, n, m))
@table(3, cells)
def Qe(e: Nat, t: Nat) -> Real:
    return at(e, Qt(0, t), Qt(1, t), Qt(2, t))
@table(nb())
def Vb(n: Nat) -> Real:
    @table(3, JJ(n) + 4, KK(n) + 5)
    def W0(p: Nat, j: Nat, i: Nat) -> Real:
        return gram(p, n, i, j)
    @table(3, JJ(n) + 4, KK(n) + 3)
    def W1(p: Nat, j: Nat, m: Nat) -> Real:
        return sum(long1(b) * sum(W0(p, j, b * 24 - (j + m) + l) * short1(b * 24 - (j + m) + l + (j + m))
                   for l in range(min(b * 24 + 24 - (j + m), KK(n) + 5 - j) - (b * 24 - (j + m)))) for b in range((KK(n) + 5 - j + (j + m)) // 24 + 1))
    @table(3, KK(n) + 3, JJ(n) + 2)
    def W2(p: Nat, m: Nat, j: Nat) -> Real:
        return sum(W1(p, 2 * h + j % 2, m) * eta1(h + (j + 1) // 2) for h in range((JJ(n) + 4 + 1 - j % 2) // 2)) if j <= m else 0
    @table(5, JJ(n) + 2, KK(n) + 3)
    def W3(e: Nat, j: Nat, i: Nat) -> Real:
        return at(e, W2(0, i + j, j), W2(1, i + j, j), W2(2, i + j, j)) if i + j < KK(n) + 3 else 0
    return sum((real(1) if n == m else real(2)) * sum(weight(e, n, m) * sum(
               Qe(e, cell(m, i, j)) * W3(e, j, i) if e < 3 else Qt(2 * (e - 3), cell(m, i, j)) * W3(e, j, i)
               for j in range(JJ(m) + 2) for i in range(KK(m) + 3 - j)) for e in range(5))
               if n <= m and st(n) == vib and st(m) == vib else 0 for m in range(nb()))
@table(vib + 1, vib + 1)
def SS(a: Nat, b: Nat) -> Real:
    return sum(Sb(min(n, m), max(n, m)) if st(n) == a and st(m) == b else 0 for n in range(nb()) for m in range(nb()))
@table(vib + 1, vib + 1)
def AA(a: Nat, b: Nat) -> Real:
    return sum(Ab(min(n, m), max(n, m)) if st(n) == a and st(m) == b else 0 for n in range(nb()) for m in range(nb()))
VV = 1.3 * sum(Vb(n) for n in range(nb()))
assert 0 < cc and cc <= 1

# The Temple-Kato bound, and the Rayleigh-Ritz bound.
lo = -0.47368678458044261284338508289636877478104771450671085001974385410676395805538438371443369318533405242
hi = -0.47368678458044261284338508289636877478104771450671085001974385410676395805538438371443369318533383545
assert lo < crho and VV + (2 * lam - crho - lo) * AA(vib, vib) + (lam - crho) * (lam - lo) * SS(vib, vib) < 0
tiny = 0.5 ** 1000
assert 0 < tiny and psd(vib + 1, lambda a, b: (hi - lam) * SS(a, b) - AA(a, b) - (tiny if a == b else 0))
```

The certificate's arrays, by value or by size: dim: 448 × 3; room = [96, 19, 41]; coef: 8 × 40; Sco: 13 × 7 × 13; grids = 150; most = 8; parts: 151; kid: 151; slope = [1, 1, 1, 1, 1, 0, 0, 0, 0, 0, 0, 1, 1, 1, 1]; brk: 151 × 9; nb = 652; st: 652; KK: 652; JJ: 652; ex: 652; shift: 652 × 225; off: 653; first: 653; blk: 6601443; digits: 3582644; low: 14203488; high: 2817192; count: 225 × 225; jshift: 225.

## Proof

Comments that start with `-->` or `/->` are Lean's own output: what is new in the first goal and its hypotheses before the next tactic, apart from very long entries. In them, … is a subterm that hasn't changed since that goal or hypothesis was last shown.

```lean
/-! ## Quadratic forms, cutoffs, and the Temple–Kato argument -/
noncomputable section
open MeasureTheory Filter Topology Set
open scoped ContDiff
namespace Mu

abbrev E6 := Fin 2 → Space
def yy (a : Fin 3) (x : E6) : Space := ![x 0, x 1, x 0 - x 1] a
def rr (a : Fin 3) (x : E6) : ℝ := ‖yy a x‖
def Om : Set E6 := {x | ∀ a, 0 < rr a x}
def ee (k : Fin 3) : Space := EuclideanSpace.single k 1
def lift (i : Fin 3) (y : Space) : E6 := ![![y, 0], ![0, y], ![y, y]] i
def dir (j : Fin 3 × Fin 3) : E6 := lift j.1 (ee j.2)
def iM : ℝ := 1 / nuclearMass
lemma M_pos : 0 < nuclearMass := by unfold nuclearMass; /-> ⊢ 0 < 17.7517 -/ norm_num
lemma iM_pos : 0 < iM := one_div_pos.2 M_pos
def ms (j : Fin 3 × Fin 3) : ℝ := ![iM / 2, iM / 2, 1 / 2] j.1
def DD (j : Fin 3 × Fin 3) (f : E6 → ℝ) (x : E6) : ℝ := fderiv ℝ f x (dir j)
def pot (x : E6) : ℝ := 1 / rr 2 x - 1 / rr 0 x - 1 / rr 1 x
def WW (x : E6) : ℝ := 1 + 1 / rr 0 x + 1 / rr 1 x + 1 / rr 2 x
def qd (E : ℝ) (f g : E6 → ℝ) (x : E6) : ℝ :=
  ∑ j, ms j * (DD j f x * DD j g x) + (pot x - E) * f x * g x
def qq (E : ℝ) (f g : E6 → ℝ) : ℝ := ∫ x, qd E f g x
def ip (f g : E6 → ℝ) : ℝ := ∫ x, f x * g x
def HH (E : ℝ) (f : E6 → ℝ) (x : E6) : ℝ := -∑ j, ms j * DD j (DD j f) x + (pot x - E) * f x
abbrev L2 (f : E6 → ℝ) : Prop := MemLp f 2 volume

def yL (a : Fin 3) : E6 →L[ℝ] Space :=
  ![ContinuousLinearMap.proj 0, ContinuousLinearMap.proj 1,
    (ContinuousLinearMap.proj 0 : E6 →L[ℝ] Space) - ContinuousLinearMap.proj 1] a
lemma yy_eq (a) : yy a = yL a := by fin_cases a <;> rfl
@[fun_prop] lemma rr_cont (a) : Continuous (rr a) := by unfold rr; rw [yy_eq]; /-> ⊢ Continuous fun x => ‖(yL a) x‖ -/ fun_prop
lemma rr_nonneg (a x) : 0 ≤ rr a x := norm_nonneg _
lemma Om_open : IsOpen Om := by
  simp only [Om, ofPred_forall]
  --> ⊢ IsOpen (⋂ i, {x | 0 < rr i x})
  exact isOpen_iInter_of_finite fun a => isOpen_lt continuous_const (rr_cont a)
lemma ae_Om : ∀ᵐ x : E6, x ∈ Om := by
  refine ae_all_iff.2 fun a => ?_
  --> a : Fin 3  ⊢ ∀ᵐ (a_1 : E6), 0 < rr a a_1
  have : volume ((yL a).toLinearMap.ker : Set E6) = 0 := by
    refine Measure.addHaar_submodule _ _ fun h => ?_
    --> h : (↑(yL a)).ker = ⊤  ⊢ False
    have h2 : (![ee 0, ee 1] : E6) ∈ (yL a).toLinearMap.ker := h ▸ trivial
    have h3 := congrArg (fun y : Space => y 0 + 2 * y 1) (LinearMap.mem_ker.1 h2)
    --> h3 : (↑(yL a) ![ee 0, ee 1]).ofLp 0 + 2 * (↑(yL a) ![ee 0, ee 1]).ofLp 1 = WithLp.ofLp 0 0 + 2 * WithLp.ofLp 0 1
    fin_cases a <;> simp [yL, ee] at h3 <;> norm_num at h3
  filter_upwards [measure_eq_zero_iff_ae_notMem.1 this] with x hx
  --> x : E6;  hx : x ∉ ↑(↑(yL a)).ker  ⊢ 0 < rr a x
  simpa [rr, yy_eq] using hx
lemma rr_smooth (a) {x} (hx : x ∈ Om) : ContDiffAt ℝ ∞ (rr a) x := by
  have := hx a
  --> this : 0 < rr a x
  unfold rr at *; rw [yy_eq] at *
  --> this : 0 < ‖(yL a) x‖  ⊢ ContDiffAt ℝ ∞ (fun x => ‖(yL a) x‖) x
  exact (yL a).contDiff.contDiffAt.norm ℝ (norm_pos_iff.1 this)
lemma meas_of_cont {f : E6 → ℝ} (h : ∀ x ∈ Om, ContinuousAt f x) : AEStronglyMeasurable f := by
  have := (continuousOn_of_forall_continuousAt h).aestronglyMeasurable (μ := volume) Om_open.measurableSet
  --> this : AEStronglyMeasurable f (volume.restrict Om)
  rwa [Measure.restrict_eq_self_of_ae_mem ae_Om] at this
lemma WW_ge (x) : 1 ≤ WW x ∧ |pot x| ≤ WW x ∧ ∀ a, 1 / rr a x ≤ WW x := by
  have h := fun a => one_div_nonneg.2 (rr_nonneg a x)
  --> h : ∀ (a : Fin 3), 0 ≤ 1 / rr a x
  have := h 0; have := h 1; have := h 2
  --> this✝¹ : 0 ≤ 1 / rr 0 x;  this✝ : 0 ≤ 1 / rr 1 x;  this : 0 ≤ 1 / rr 2 x
  unfold WW pot
  --> ⊢ 1 ≤ 1 + 1 / rr 0 x + 1 / rr 1 x + 1 / rr 2 x ∧ |1 / rr 2 x - 1 / rr 0 x - 1 / rr 1 x| ≤ 1 + 1 / rr 0 x + 1 / rr 1 x + 1 / rr 2 x ∧ ∀ (a : Fin 3), 1 / rr a x ≤ 1 + 1 / rr 0 x + 1 / rr 1 x + 1 / rr 2 x
  refine ⟨by linarith, abs_le.2 ⟨by linarith, by linarith⟩, ?_⟩
  --> ⊢ ∀ (a : Fin 3), 1 / rr a x ≤ 1 + 1 / rr 0 x + 1 / rr 1 x + 1 / rr 2 x
  simp only [Fin.forall_fin_succ, IsEmpty.forall_iff, and_true]
  --> ⊢ 1 / rr 0 x ≤ … ∧ 1 / rr (Fin.succ 0) x ≤ 1 + 1 / rr 0 x + 1 / rr 1 x + 1 / rr 2 x ∧ 1 / rr (Fin.succ 0).succ x ≤ 1 + 1 / rr 0 x + 1 / rr 1 x + 1 / rr 2 x
  refine ⟨by linarith, ?_, ?_⟩
  --> ⊢ 1 / rr (Fin.succ 0) x ≤ 1 + 1 / rr 0 x + 1 / rr 1 x + 1 / rr 2 x
  · show 1 / rr 1 x ≤ _; /-> ⊢ 1 / rr 1 x ≤ 1 + 1 / rr 0 x + 1 / rr 1 x + 1 / rr 2 x -/ linarith
  --> ⊢ 1 / rr (Fin.succ 0).succ x ≤ 1 + 1 / rr 0 x + 1 / rr 1 x + 1 / rr 2 x
  · show 1 / rr 2 x ≤ _; /-> ⊢ 1 / rr 2 x ≤ 1 + 1 / rr 0 x + 1 / rr 1 x + 1 / rr 2 x -/ linarith

def Smooth (f : E6 → ℝ) : Prop := ∀ x ∈ Om, ContDiffAt ℝ ∞ f x
lemma Smooth.dd {f} (h : Smooth f) (j) : Smooth (DD j f) := fun x hx =>
  ((h x hx).fderiv_right (m := ∞) (by simp)).clm_apply contDiffAt_const
lemma Smooth.diff {f} (h : Smooth f) {x} (hx : x ∈ Om) : DifferentiableAt ℝ f x :=
  (h x hx).differentiableAt (by simp)
lemma Smooth.meas {f} (h : Smooth f) : AEStronglyMeasurable f :=
  meas_of_cont fun x hx => (h x hx).continuousAt
lemma DD_mul {f g} (hf : Smooth f) (hg : Smooth g) (j) {x} (hx : x ∈ Om) :
    DD j (fun x => f x * g x) x = f x * DD j g x + g x * DD j f x := by
  simp [DD, fderiv_fun_mul (hf.diff hx) (hg.diff hx)]
lemma DD_of_line {f} (hf : Smooth f) {j x d} (hx : x ∈ Om)
    (h : HasDerivAt (fun t : ℝ => f (x + t • dir j)) d 0) : DD j f x = d :=
  ((hf.diff hx).hasFDerivAt.hasLineDerivAt (dir j)).unique h

def wt (a i : Fin 3) : ℝ := ![![1, 0, 1], ![0, 1, 1], ![1, -1, 0]] a i
lemma yy_line (a j x) (t : ℝ) : yy a (x + t • dir j) = yy a x + (t * wt a j.1) • ee j.2 := by
  obtain ⟨i, k⟩ := j
  --> i k : Fin 3  ⊢ yy a (x + t • dir (i, k)) = yy a x + (t * wt a (i, k).1) • ee (i, k).2
  fin_cases a <;> fin_cases i <;> simp [yy, dir, lift, wt] <;> module
def dr (a : Fin 3) (j : Fin 3 × Fin 3) (x : E6) : ℝ := wt a j.1 * yy a x j.2 / rr a x
lemma rr_line (a j) {x} (hx : x ∈ Om) :
    HasDerivAt (fun t : ℝ => rr a (x + t • dir j)) (dr a j x) 0 := by
  have h0 := hx a
  --> h0 : 0 < rr a x
  simp only [rr, yy_line, dr] at *
  --> h0 : 0 < ‖yy a x‖
  --> ⊢ HasDerivAt (fun t => ‖yy a x + (t * wt a j.1) • ee j.2‖) (wt a j.1 * (yy a x).ofLp j.2 / ‖yy a x‖) 0
  have h := (((((hasDerivAt_id' (0:ℝ)).mul_const (wt a j.1)).smul_const (ee j.2)).const_add
    (yy a x)).norm_sq).sqrt (by simpa using h0)
  --> h : HasDerivAt (fun y => √(‖yy a x + (y * wt a j.1) • ee j.2‖ ^ 2)) (2 * inner ℝ (yy a x + (0 * wt a j.1) • ee j.2) ((1 * wt a j.1) • ee j.2) / (2 * √(‖yy a x + (0 * wt a j.1) • ee j.2‖ ^ 2))) 0
  simp only [Real.sqrt_sq (norm_nonneg _)] at h
  --> h : HasDerivAt (fun y => ‖yy a x + (y * wt a j.1) • ee j.2‖) (… / (2 * ‖yy a x + (0 * wt a j.1) • ee j.2‖)) 0
  refine h.congr_deriv ?_
  --> ⊢ 2 * inner ℝ (yy a x + (0 * wt a j.1) • ee j.2) ((1 * wt a j.1) • ee j.2) / (2 * ‖yy a x + (0 * wt a j.1) • ee j.2‖) = wt a j.1 * (yy a x).ofLp j.2 / ‖yy a x‖
  simp [ee, inner_smul_right, EuclideanSpace.inner_single_right]
  --> ⊢ 2 * (wt a j.1 * (yy a x).ofLp j.2) / (2 * ‖yy a x‖) = wt a j.1 * (yy a x).ofLp j.2 / ‖yy a x‖
  field_simp
lemma dr_le (a j x) : |dr a j x| ≤ 1 := by
  have h1 : |wt a j.1| ≤ 1 := by
    obtain ⟨i, k⟩ := j
    --> i k : Fin 3  ⊢ |wt a (i, k).1| ≤ 1
    fin_cases a <;> fin_cases i <;> simp [wt]
  have h2 : |yy a x j.2| ≤ rr a x := PiLp.norm_apply_le (yy a x) j.2
  rw [dr, abs_div, abs_mul, abs_of_nonneg (rr_nonneg a x)]
  --> ⊢ |wt a j.1| * |(yy a x).ofLp j.2| / rr a x ≤ 1
  exact div_le_one_of_le₀ (by nlinarith [abs_nonneg (yy a x j.2)]) (rr_nonneg a x)

structure Adm (f : E6 → ℝ) : Prop where
  sm : Smooth f
  odd : IsOddVector f
  w : L2 fun x => WW x * f x
  d : ∀ j, L2 (DD j f)
structure Good (f : E6 → ℝ) : Prop where
  sm : ContDiff ℝ ∞ f
  cs : HasCompactSupport f
  odd : IsOddVector f
  sub : tsupport f ⊆ Om

lemma L2_of_le {f g : E6 → ℝ} (hg : L2 g) (hf : AEStronglyMeasurable f)
    (h : ∀ x ∈ Om, |f x| ≤ g x) : L2 f :=
  hg.mono' hf (ae_Om.mono h)
lemma L2.int {f g} (hf : L2 f) (hg : L2 g) : Integrable fun x => f x * g x := hf.integrable_mul hg
lemma Adm.wabs {f} (h : Adm f) : L2 fun x => WW x * |f x| := by
  convert h.w.norm using 1
  --> ⊢ (fun x => WW x * |f x|) = fun x => ‖WW x * f x‖
  ext x; /-> x : E6  ⊢ WW x * |f x| = ‖WW x * f x‖ -/ simp [abs_of_nonneg (zero_le_one.trans (WW_ge x).1)]
lemma Adm.l2 {f} (h : Adm f) : L2 f :=
  L2_of_le h.wabs h.sm.meas fun x _ => le_mul_of_one_le_left (abs_nonneg _) (WW_ge x).1
lemma Adm.pot {f} (h : Adm f) (E : ℝ) : L2 fun x => (pot x - E) * f x := by
  have : L2 fun x => Mu.pot x * f x := by
    refine L2_of_le h.wabs (AEStronglyMeasurable.mul ?_ h.sm.meas) fun x _ => ?_
    --> ⊢ AEStronglyMeasurable Mu.pot volume
    · exact Measurable.aestronglyMeasurable (by unfold Mu.pot; /-> ⊢ Measurable fun x => 1 / rr 2 x - 1 / rr 0 x - 1 / rr 1 x -/ fun_prop)
    --> x : E6;  x✝ : x ∈ Om  ⊢ |Mu.pot x * f x| ≤ WW x * |f x|
    · rw [abs_mul]; gcongr; /-> ⊢ |Mu.pot x| ≤ WW x -/ exact (WW_ge x).2.1
  simp only [sub_mul]; /-> ⊢ L2 fun x => Mu.pot x * f x - E * f x -/ exact this.sub (h.l2.const_mul E)
lemma qd_int {f g} (hf : Adm f) (hg : Adm g) (E) : Integrable (qd E f g) :=
  (integrable_finsetSum _ fun j _ => ((hf.d j).int (hg.d j)).const_mul _).add ((hf.pot E).int hg.l2)
lemma qq_eq {f g} (hf : Adm f) (hg : Adm g) (E) :
    qq E f g = ∑ j, ms j * ip (DD j f) (DD j g) + ip (fun x => (pot x - E) * f x) g := by
  have h := fun j (_ : j ∈ Finset.univ) => ((hf.d j).int (hg.d j)).const_mul (ms j)
  --> h : ∀ j ∈ Finset.univ, Integrable (fun x => ms j * (DD j f x * DD j g x)) volume
  unfold qq qd ip
  --> ⊢ ∫ (x : E6), ∑ j, ms j * (DD j f x * DD j g x) + (pot x - E) * f x * g x = (∑ j, ms j * ∫ (x : E6), DD j f x * DD j g x) + ∫ (x : E6), (fun x => (pot x - E) * f x) x * g x
  rw [integral_add (integrable_finsetSum _ h) ((hf.pot E).int hg.l2), integral_finsetSum _ h]
  --> ⊢ (∑ i, ∫ (a : E6), ms i * (DD i f a * DD i g a)) + ∫ (a : E6), (pot a - E) * f a * g a = …
  simp only [integral_const_mul]
lemma ip_comm (f g) : ip f g = ip g f := by simp only [ip, mul_comm]
lemma ip_nonneg (f) : 0 ≤ ip f f := integral_nonneg fun _ => mul_self_nonneg _
lemma qq_comm (E f g) : qq E f g = qq E g f := by
  unfold qq qd; congr 1; ext x; simp only [mul_comm (DD _ f x)]; /-> x : E6  ⊢ ∑ x_1, ms x_1 * (DD x_1 g x * DD x_1 f x) + (pot x - E) * f x * g x = ∑ j, ms j * (DD j g x * DD j f x) + (pot x - E) * g x * f x -/ ring
lemma qq_shift {f g} (hf : Adm f) (hg : Adm g) (E E') : qq E f g = qq E' f g + (E' - E) * ip f g := by
  unfold qq ip
  --> ⊢ ∫ (x : E6), qd E f g x = (∫ (x : E6), qd E' f g x) + (E' - E) * ∫ (x : E6), f x * g x
  rw [← integral_const_mul, ← integral_add (qd_int hf hg _) ((hf.l2.int hg.l2).const_mul _)]
  --> ⊢ ∫ (x : E6), qd E f g x = ∫ (a : E6), qd E' f g a + (E' - E) * (f a * g a)
  congr 1; ext x; unfold qd; /-> x : E6  ⊢ ∑ j, ms j * (DD j f x * DD j g x) + (pot x - E) * f x * g x = ∑ j, ms j * (DD j f x * DD j g x) + (pot x - E') * f x * g x + (E' - E) * (f x * g x) -/ ring

section comb
variable {ι κ : Type} [Fintype ι] [Fintype κ]
def comb (c : ι → ℝ) (f : ι → E6 → ℝ) (x : E6) : ℝ := ∑ a, c a * f a x
lemma odd_comb {f : ι → E6 → ℝ} (h : ∀ a, IsOddVector (f a)) (c) : IsOddVector (comb c f) := by
  choose h1 v h2 h3 using h
  --> h1 : ∀ (a : ι) (x : Fin 2 → Space), f a (x ∘ ⇑(Equiv.swap 0 1)) = -f a x
  --> v : ι → (Fin 2 → Space) → Space;  h2 : ∀ (a : ι) (x : Fin 2 → Space), f a x = (v a x).ofLp 2
  --> h3 : ∀ (a : ι) (R : Space ≃ₗᵢ[ℝ] Space) (x : Fin 2 → Space), v a (⇑R ∘ x) = R (v a x)
  refine ⟨fun x => by simp [comb, h1], fun x => ∑ a, c a • v a x, fun x => by simp [comb, h2],
    fun R x => by simp [h3]⟩
lemma L2_comb {f : ι → E6 → ℝ} (h : ∀ a, L2 (f a)) (c) : L2 (comb c f) :=
  memLp_finsetSum _ fun a _ => (h a).const_mul _
lemma DD_comb {f : ι → E6 → ℝ} (h : ∀ a, Smooth (f a)) (c j) {x} (hx : x ∈ Om) :
    DD j (comb c f) x = ∑ a, c a * DD j (f a) x := by
  unfold DD comb
  --> ⊢ (fderiv ℝ (fun x => ∑ a, c a * f a x) x) (dir j) = ∑ a, c a * (fderiv ℝ (f a) x) (dir j)
  rw [(HasFDerivAt.fun_sum fun a _ => ((h a).diff hx).hasFDerivAt.const_mul (c a)).fderiv]; /-> ⊢ (∑ i, c i • fderiv ℝ (f i) x) (dir j) = ∑ a, c a * (fderiv ℝ (f a) x) (dir j) -/ simp
lemma Adm.comb {f : ι → E6 → ℝ} (h : ∀ a, Adm (f a)) (c) : Adm (comb c f) where
  sm x hx := ContDiffAt.sum fun a _ => contDiffAt_const.mul ((h a).sm x hx)
  odd := odd_comb (fun a => (h a).odd) c
  w := by
    --> ⊢ L2 fun x => WW x * Mu.comb c f x
    convert L2_comb (fun a => (h a).w) c using 1
    --> ⊢ (fun x => WW x * Mu.comb c f x) = Mu.comb c fun a x => WW x * f a x
    ext x; /-> x : E6  ⊢ WW x * Mu.comb c f x = Mu.comb c (fun a x => WW x * f a x) x -/ simp only [Mu.comb, Finset.mul_sum, mul_left_comm]
  d j := (L2_comb (fun a => (h a).d j) c).ae_eq
    (ae_Om.mono fun x hx => (DD_comb (fun a => (h a).sm) c j hx).symm)
lemma ip_comb {f : ι → E6 → ℝ} {g} (h : ∀ a, L2 (f a)) (hg : L2 g) (c) :
    ip (comb c f) g = ∑ a, c a * ip (f a) g := by
  simp only [ip, comb, Finset.sum_mul, mul_assoc, ← integral_const_mul]
  --> ⊢ ∫ (x : E6), ∑ x_1, c x_1 * (f x_1 x * g x) = ∑ a, ∫ (a_1 : E6), c a * (f a a_1 * g a_1)
  exact integral_finsetSum _ fun a _ => ((h a).int hg).const_mul _
lemma qq_comb {f : ι → E6 → ℝ} {g} (h : ∀ a, Adm (f a)) (hg : Adm g) (c E) :
    qq E (comb c f) g = ∑ a, c a * qq E (f a) g := by
  simp only [qq, ← integral_const_mul]
  --> ⊢ ∫ (x : E6), qd E (comb c f) g x = ∑ a, ∫ (a_1 : E6), c a * qd E (f a) g a_1
  rw [← integral_finsetSum _ fun a _ => (qd_int (h a) hg E).const_mul _]
  --> ⊢ ∫ (x : E6), qd E (comb c f) g x = ∫ (a : E6), ∑ i, c i * qd E (f i) g a
  refine integral_congr_ae (ae_Om.mono fun x hx => ?_)
  --> x : E6;  hx : x ∈ Om  ⊢ qd E (comb c f) g x = (fun a => ∑ i, c i * qd E (f i) g a) x
  simp only [qd, DD_comb (fun a => (h a).sm) c _ hx]
  --> ⊢ ∑ x_1, ms x_1 * ((∑ a, c a * DD x_1 (f a) x) * DD x_1 g x) + (pot x - E) * comb c f x * g x = ∑ i, c i * (∑ j, ms j * (DD j (f i) x * DD j g x) + (pot x - E) * f i x * g x)
  simp only [comb, mul_add, Finset.sum_add_distrib, Finset.mul_sum, Finset.sum_mul]
  --> ⊢ ∑ x_1, ∑ i, ms x_1 * (c i * DD x_1 (f i) x * DD x_1 g x) + ∑ i, (pot x - E) * (c i * f i x) * g x = ∑ x_1, ∑ i, c x_1 * (ms i * (DD i (f x_1) x * DD i g x)) + ∑ x_1, c x_1 * ((pot x - E) * f x_1 x * g x)
  rw [Finset.sum_comm]
  --> ⊢ ∑ y, ∑ x_1, ms x_1 * (c y * DD x_1 (f y) x * DD x_1 g x) + … = …
  congr 1
  --> ⊢ ∑ y, ∑ x_1, ms x_1 * (c y * DD x_1 (f y) x * DD x_1 g x) = ∑ x_1, ∑ i, c x_1 * (ms i * (DD i (f x_1) x * DD i g x))
  · exact Finset.sum_congr rfl fun _ _ => Finset.sum_congr rfl fun _ _ => by ring
  --> ⊢ ∑ i, (pot x - E) * (c i * f i x) * g x = ∑ x_1, c x_1 * ((pot x - E) * f x_1 x * g x)
  · exact Finset.sum_congr rfl fun _ _ => by ring
lemma qq_comb2 {f : ι → E6 → ℝ} (h : ∀ a, Adm (f a)) (c d E) :
    qq E (comb c f) (comb d f) = ∑ a, ∑ b, c a * d b * qq E (f a) (f b) := by
  rw [qq_comb h (Adm.comb h d)]
  --> ⊢ ∑ a, c a * qq E (f a) (comb d f) = ∑ a, ∑ b, c a * d b * qq E (f a) (f b)
  refine Finset.sum_congr rfl fun a _ => ?_
  --> a : ι;  x✝ : a ∈ Finset.univ  ⊢ c a * qq E (f a) (comb d f) = ∑ b, c a * d b * qq E (f a) (f b)
  rw [qq_comm, qq_comb h (h a), Finset.mul_sum]
  --> ⊢ ∑ i, c a * (d i * qq E (f i) (f a)) = ∑ b, c a * d b * qq E (f a) (f b)
  simp only [qq_comm E (f a), mul_assoc]
lemma ip_comb2 {f g : ι → E6 → ℝ} (h : ∀ a, L2 (f a)) (hg : ∀ a, L2 (g a)) (c d) :
    ip (comb c f) (comb d g) = ∑ a, ∑ b, c a * d b * ip (f a) (g b) := by
  rw [ip_comb h (L2_comb hg d)]
  --> ⊢ ∑ a, c a * ip (f a) (comb d g) = ∑ a, ∑ b, c a * d b * ip (f a) (g b)
  refine Finset.sum_congr rfl fun a _ => ?_
  --> a : ι;  x✝ : a ∈ Finset.univ  ⊢ c a * ip (f a) (comb d g) = ∑ b, c a * d b * ip (f a) (g b)
  rw [ip_comm, ip_comb hg (h a), Finset.mul_sum]
  --> ⊢ ∑ i, c a * (d i * ip (g i) (f a)) = ∑ b, c a * d b * ip (f a) (g b)
  simp only [ip_comm (f a), mul_assoc]
end comb

/-! Square integrability of the Coulomb singularities -/
lemma int3 {d : ℝ} (hd : 0 < d) :
    Integrable fun y : Space => ((1 + 1 / ‖y‖) * Real.exp (-d * ‖y‖)) ^ 2 := by
  rw [integrable_fun_norm_addHaar volume (f := fun r : ℝ => ((1 + 1 / r) * Real.exp (-d * r)) ^ 2)]
  --> ⊢ IntegrableOn (fun y => y ^ (Module.finrank ℝ Space - 1) • ((1 + 1 / y) * Real.exp (-d * y)) ^ 2) (Ioi 0) volume
  have h : ∀ n : ℕ, IntegrableOn (fun r : ℝ => r ^ n * Real.exp (-(2 * d) * r)) (Ioi 0) := fun n => by
    --> n : ℕ  ⊢ IntegrableOn (fun r => r ^ n * Real.exp (-(2 * d) * r)) (Ioi 0) volume
    simpa using integrableOn_rpow_mul_exp_neg_mul_rpow (p := 1) (s := n) (b := 2 * d)
      (by linarith [n.cast_nonneg (α := ℝ)]) (by norm_num) (by positivity)
  refine (((h 0).add ((h 1).const_mul 2)).add (h 2)).congr_fun (fun r (hr : 0 < r) => ?_) measurableSet_Ioi
  --> r : ℝ;  hr : 0 < r
  --> ⊢ (((fun r => r ^ 0 * Real.exp (-(2 * d) * r)) + fun x => 2 * (x ^ 1 * Real.exp (-(2 * d) * x))) + fun r => r ^ 2 * Real.exp (-(2 * d) * r)) r = r ^ (Module.finrank ℝ Space - 1) • ((1 + 1 / r) * Real.exp (-d * r)) ^ 2
  have : Real.exp (-(2 * d) * r) = Real.exp (-d * r) ^ 2 := by rw [sq, ← Real.exp_add]; /-> ⊢ Real.exp (-(2 * d) * r) = Real.exp (-d * r + -d * r) -/ ring_nf
  simp only [Pi.add_apply, this, finrank_euclideanSpace, Fintype.card_fin, smul_eq_mul]
  --> ⊢ r ^ 0 * Real.exp (-d * r) ^ 2 + 2 * (r ^ 1 * Real.exp (-d * r) ^ 2) + r ^ 2 * Real.exp (-d * r) ^ 2 = r ^ (3 - 1) * …
  field_simp; /-> ⊢ r ^ 2 * (1 + r * 2 + r ^ 2) = r ^ (3 - 1) * (r + 1) ^ 2 -/ ring
lemma L2_decay {d : ℝ} (hd : 0 < d) : L2 fun x => WW x * Real.exp (-d * (rr 0 x + rr 1 x + rr 2 x)) := by
  set g : Space → ℝ := fun y => (1 + 1 / ‖y‖) * Real.exp (-d * ‖y‖) with hg
  have h0 : MemLp (fun p : Space × Space => g p.1 * g p.2) 2 (volume.prod volume) := by
    rw [memLp_two_iff_integrable_sq (Measurable.aestronglyMeasurable (by fun_prop))]
    --> ⊢ Integrable (fun x => (g x.1 * g x.2) ^ 2) (volume.prod volume)
    simp only [mul_pow (g _)]; /-> ⊢ Integrable (fun x => g x.1 ^ 2 * g x.2 ^ 2) (volume.prod volume) -/ exact (int3 hd).mul_prod (int3 hd)
  have h1 := h0.comp_measurePreserving (volume_preserving_finTwoArrow Space)
  --> h1 : MemLp ((fun p => g p.1 * g p.2) ∘ ⇑MeasurableEquiv.finTwoArrow) 2 volume
  have h2 := (h0.comp_measurePreserving (measurePreserving_sub_prod volume volume)).comp_measurePreserving
    (volume_preserving_finTwoArrow Space)
  --> h2 : MemLp (((fun p => g p.1 * g p.2) ∘ fun z => (z.1 - z.2, z.2)) ∘ ⇑MeasurableEquiv.finTwoArrow) 2 volume
  refine L2_of_le (h1.add h2) (Measurable.aestronglyMeasurable (by unfold WW; fun_prop)) fun x hx => ?_
  --> x : E6;  hx : x ∈ Om
  --> ⊢ |…| ≤ ((fun p => g p.1 * g p.2) ∘ ⇑MeasurableEquiv.finTwoArrow + ((fun p => g p.1 * g p.2) ∘ fun z => (z.1 - z.2, z.2)) ∘ ⇑MeasurableEquiv.finTwoArrow) x
  have := hx 0; have := hx 1; have := hx 2
  --> this✝¹ : 0 < rr 0 x;  this✝ : 0 < rr 1 x;  this : 0 < rr 2 x
  have e : ∀ a, Real.exp (-d * rr a x) ≤ 1 := fun a => Real.exp_le_one_iff.2 (by nlinarith [hx a])
  rw [abs_of_nonneg (by unfold WW; /-> ⊢ 0 ≤ (1 + 1 / rr 0 x + 1 / rr 1 x + 1 / rr 2 x) * Real.exp (-d * (rr 0 x + rr 1 x + rr 2 x)) -/ positivity)]
  --> ⊢ WW x * Real.exp (-d * (rr 0 x + rr 1 x + rr 2 x)) ≤ ((fun p => g p.1 * g p.2) ∘ ⇑MeasurableEquiv.finTwoArrow + ((fun p => g p.1 * g p.2) ∘ fun z => (z.1 - z.2, z.2)) ∘ ⇑MeasurableEquiv.finTwoArrow) x
  show _ ≤ (1 + 1 / rr 0 x) * Real.exp (-d * rr 0 x) * ((1 + 1 / rr 1 x) * Real.exp (-d * rr 1 x))
    + (1 + 1 / rr 2 x) * Real.exp (-d * rr 2 x) * ((1 + 1 / rr 1 x) * Real.exp (-d * rr 1 x))
  --> ⊢ … ≤ (1 + 1 / rr 0 x) * Real.exp (-d * rr 0 x) * ((1 + 1 / rr 1 x) * Real.exp (-d * rr 1 x)) + (1 + 1 / rr 2 x) * Real.exp (-d * rr 2 x) * ((1 + 1 / rr 1 x) * Real.exp (-d * rr 1 x))
  rw [mul_add, mul_add, Real.exp_add, Real.exp_add, WW]
  --> ⊢ (1 + 1 / rr 0 x + 1 / rr 1 x + 1 / rr 2 x) * (Real.exp (-d * rr 0 x) * Real.exp (-d * rr 1 x) * Real.exp (-d * rr 2 x)) ≤ …
  calc _ = (1 + 1 / rr 0 x + 1 / rr 1 x + 0) * Real.exp (-d * rr 0 x) * Real.exp (-d * rr 1 x) * Real.exp (-d * rr 2 x)
        + (1 / rr 2 x + 0) * Real.exp (-d * rr 2 x) * Real.exp (-d * rr 1 x) * Real.exp (-d * rr 0 x) := by ring
    _ ≤ (1 + 1 / rr 0 x + 1 / rr 1 x + 1 / rr 0 x / rr 1 x) * Real.exp (-d * rr 0 x) * Real.exp (-d * rr 1 x) * 1
        + (1 / rr 2 x + (1 + 1 / rr 1 x + 1 / rr 2 x / rr 1 x)) * Real.exp (-d * rr 2 x) * Real.exp (-d * rr 1 x) * 1 := by
      gcongr <;> first | exact e _ | positivity
    _ = _ := by ring

lemma adm_of_test {f} (h : ContDiff ℝ ∞ f) (hc : HasCompactSupport f) (ho : IsOddVector f) : Adm f where
  sm x _ := h.contDiffAt
  odd := ho
  w := by
    --> ⊢ L2 fun x => WW x * f x
    have hf := h.continuous
    --> hf : Continuous f
    obtain ⟨C, hC⟩ := (hc.mul_right (f' := fun x => (Real.exp (-1 * (rr 0 x + rr 1 x + rr 2 x)))⁻¹)).exists_bound_of_continuous
      (hf.mul (Continuous.inv₀ (by fun_prop) fun x => by positivity))
    --> C : ℝ;  hC : ∀ (x : E6), ‖(f * fun x => (Real.exp (-1 * (rr 0 x + rr 1 x + rr 2 x)))⁻¹) x‖ ≤ C
    refine L2_of_le ((L2_decay one_pos).const_mul C) (Measurable.aestronglyMeasurable (by unfold WW; fun_prop)) fun x _ => ?_
    --> x : E6;  x✝ : x ∈ Om  ⊢ |WW x * f x| ≤ C * (WW x * Real.exp (-1 * (rr 0 x + rr 1 x + rr 2 x)))
    have h1 := hC x
    --> h1 : ‖(f * fun x => (Real.exp (-1 * (rr 0 x + rr 1 x + rr 2 x)))⁻¹) x‖ ≤ C
    have h2 := zero_le_one.trans (WW_ge x).1
    --> h2 : 0 ≤ WW x
    rw [Pi.mul_apply, Real.norm_eq_abs, abs_mul, abs_inv, Real.abs_exp, mul_inv_le_iff₀ (Real.exp_pos _)] at h1
    --> h1 : |f x| ≤ C * Real.exp (-1 * (rr 0 x + rr 1 x + rr 2 x))
    rw [abs_mul, abs_of_nonneg h2, mul_left_comm]; /-> ⊢ WW x * |f x| ≤ WW x * (C * Real.exp (-1 * (rr 0 x + rr 1 x + rr 2 x))) -/ gcongr
  d j := ((h.continuous_fderiv (by simp)).clm_apply continuous_const).memLp_of_hasCompactSupport
    (hc.fderiv_apply ℝ (dir j))
lemma Good.adm {f} (h : Good f) : Adm f := adm_of_test h.sm h.cs h.odd

/-! Cutoffs -/
lemma rr_rot (R : Space ≃ₗᵢ[ℝ] Space) (a x) : rr a (R ∘ x) = rr a x := by
  fin_cases a <;> simp [rr, yy, ← map_sub]
lemma rr_swap (x : E6) : rr 0 (x ∘ Equiv.swap 0 1) = rr 1 x ∧ rr 1 (x ∘ Equiv.swap 0 1) = rr 0 x ∧
    rr 2 (x ∘ Equiv.swap 0 1) = rr 2 x := by simp [rr, yy, norm_sub_rev]
lemma mem_Om {x} : x ∈ Om ↔ 0 < rr 0 x ∧ 0 < rr 1 x ∧ 0 < rr 2 x := by
  simp [Om, Fin.forall_fin_succ]
def bump : ContDiffBump (0 : ℝ) := ⟨1, 2, one_pos, one_lt_two⟩
def UU (x : E6) : ℝ := ∑ a, (rr a x + (rr a x)⁻¹)
open Classical in
def chi (n : ℕ) (x : E6) : ℝ := if x ∈ Om then bump (UU x / (n + 1)) else 0
def cut (n : ℕ) (f : E6 → ℝ) : E6 → ℝ := fun x => chi n x * f x
lemma UU_smooth : Smooth UU := fun x hx =>
  ContDiffAt.sum fun a _ => (rr_smooth a hx).add ((rr_smooth a hx).inv (hx a).ne')
lemma chi_eq (n) {x} (hx : x ∈ Om) : chi n =ᶠ[𝓝 x] fun x => bump (UU x / (n + 1)) := by
  filter_upwards [Om_open.mem_nhds hx] with y hy; /-> y : E6;  hy : y ∈ Om  ⊢ chi n y = ↑bump (UU y / (↑n + 1)) -/ simp [chi, hy]
lemma chi_smooth' (n : ℕ) : Smooth fun x => bump (UU x / (n + 1)) := fun x hx =>
  bump.contDiff.contDiffAt.comp x ((UU_smooth x hx).div_const _)
lemma chi_smooth (n) : Smooth (chi n) := fun x hx =>
  (chi_smooth' n x hx).congr_of_eventuallyEq (chi_eq n hx)
lemma chi_le (n x) : |chi n x| ≤ 1 := by
  unfold chi; split_ifs
  --> h✝ : x ∈ Om  ⊢ |↑bump (UU x / (↑n + 1))| ≤ 1
  · rw [abs_of_nonneg bump.nonneg]; /-> ⊢ ↑bump (UU x / (↑n + 1)) ≤ 1 -/ exact bump.le_one
  --> h✝ : x ∉ Om  ⊢ |0| ≤ 1
  · simp
lemma chi_lim {x} (hx : x ∈ Om) : ∀ᶠ n in atTop, chi n x = 1 ∧ ∀ j, DD j (chi n) x = 0 := by
  filter_upwards [tendsto_natCast_atTop_atTop.eventually_gt_atTop |UU x|] with n hn
  --> n : ℕ;  hn : |UU x| < ↑n
  have : chi n =ᶠ[𝓝 x] fun _ => 1 := by
    filter_upwards [chi_eq n hx, (UU_smooth x hx).continuousAt.abs.eventually_lt continuousAt_const hn] with y h1 h2
    --> y : E6;  h1 : chi n y = ↑bump (UU y / (↑n + 1));  h2 : |UU y| < ↑n  ⊢ chi n y = 1
    rw [h1]; apply bump.one_of_mem_closedBall
    --> ⊢ UU y / (↑n + 1) ∈ Metric.closedBall 0 bump.rIn
    simp only [Metric.mem_closedBall, dist_zero_right, norm_div, Real.norm_eq_abs, bump]
    --> ⊢ |UU y| / |↑n + 1| ≤ 1
    exact div_le_one_of_le₀ (by linarith [le_abs_self ((n:ℝ) + 1)]) (abs_nonneg _)
  --> this : chi n =ᶠ[𝓝 x] fun x => 1
  exact ⟨this.eq_of_nhds, fun j => by simp [DD, this.fderiv_eq]⟩
lemma chi_dd : ∃ C, ∀ n j, ∀ x ∈ Om, |DD j (chi n) x| ≤ C * WW x := by
  obtain ⟨C, hC⟩ := (bump.hasCompactSupport.deriv.mul_right (f' := id)).exists_bound_of_continuous
    (((bump.contDiff (n := 1)).continuous_deriv (by simp)).mul continuous_id)
  --> C : ℝ;  hC : ∀ (x : ℝ), ‖(deriv ↑bump * id) x‖ ≤ C
  refine ⟨C, fun n j x hx => ?_⟩
  --> n : ℕ;  j : Fin 3 × Fin 3;  x : E6;  hx : x ∈ Om
  have hU := HasDerivAt.fun_sum (u := Finset.univ) fun a _ =>
    (rr_line a j hx).fun_add ((rr_line a j hx).fun_inv (by simpa using (hx a).ne'))
  --> hU : HasDerivAt (fun y => ∑ i, (rr i (x + y • dir j) + (rr i (x + y • dir j))⁻¹)) (∑ i, (dr i j x + -dr i j x / rr i (x + 0 • dir j) ^ 2)) 0
  have h := DD_of_line (chi_smooth' n) hx
    ((((bump.contDiff (n := 1)).differentiable (by simp)) _).hasDerivAt.comp (0:ℝ) (hU.div_const (n + 1)))
  --> h : DD j (fun x => ↑bump (UU x / (↑n + 1))) x = deriv (↑bump) (UU (x + 0 • dir j) / (↑n + 1)) * ((∑ i, (dr i j x + -dr i j x / rr i (x + 0 • dir j) ^ 2)) / (↑n + 1))
  rw [DD, (chi_eq n hx).fderiv_eq, ← DD, h]
  --> ⊢ |deriv (↑bump) (UU (x + 0 • dir j) / (↑n + 1)) * ((∑ i, (dr i j x + -dr i j x / rr i (x + 0 • dir j) ^ 2)) / (↑n + 1))| ≤ C * WW x
  simp only [zero_smul, add_zero]
  --> ⊢ |deriv (↑bump) (UU x / (↑n + 1)) * ((∑ x_1, (dr x_1 j x + -dr x_1 j x / rr x_1 x ^ 2)) / (↑n + 1))| ≤ C * WW x
  have h2 : |∑ a, (dr a j x + -dr a j x / rr a x ^ 2)| ≤ |UU x| * WW x := by
    refine le_trans ?_ (mul_le_mul_of_nonneg_right (le_abs_self _) (zero_le_one.trans (WW_ge x).1))
    --> ⊢ |∑ a, (dr a j x + -dr a j x / rr a x ^ 2)| ≤ UU x * WW x
    rw [UU, Finset.sum_mul]
    --> ⊢ |∑ a, (dr a j x + -dr a j x / rr a x ^ 2)| ≤ ∑ i, (rr i x + (rr i x)⁻¹) * WW x
    refine (Finset.abs_sum_le_sum_abs _ _).trans (Finset.sum_le_sum fun a _ => ?_)
    --> a : Fin 3;  x✝ : a ∈ Finset.univ
    --> ⊢ |dr a j x + -dr a j x / rr a x ^ 2| ≤ (rr a x + (rr a x)⁻¹) * WW x
    have := hx a; have := dr_le a j x; have := (WW_ge x).2.2 a
    --> this✝¹ : 0 < rr a x;  this✝ : |dr a j x| ≤ 1;  this : 1 / rr a x ≤ WW x
    calc _ ≤ |dr a j x| + |dr a j x| / rr a x ^ 2 := (abs_add_le _ _).trans (by simp [abs_div])
      _ ≤ 1 + 1 / rr a x ^ 2 := by gcongr
      _ = (rr a x + (rr a x)⁻¹) * (1 / rr a x) := by field_simp
      _ ≤ _ := by gcongr
  refine le_trans ?_ (mul_le_mul_of_nonneg_right (hC (UU x / (n + 1))) (zero_le_one.trans (WW_ge x).1))
  --> ⊢ … ≤ ‖(deriv ↑bump * id) (UU x / (↑n + 1))‖ * WW x
  simp only [Pi.mul_apply, Real.norm_eq_abs, abs_mul, abs_div, id, mul_assoc, div_mul_eq_mul_div]
  --> ⊢ |deriv (↑bump) (UU x / (↑n + 1))| * (|∑ x_1, …| / |↑n + 1|) ≤ |deriv (↑bump) (UU x / (↑n + 1))| * (|UU x| * WW x / |↑n + 1|)
  exact mul_le_mul_of_nonneg_left (by gcongr) (abs_nonneg _)
lemma cut_good {f} (h : Adm f) (n) : Good (cut n f) := by
  have hs : tsupport (cut n f) ⊆ ⋂ a, rr a ⁻¹' Icc (2 * (n + 1 : ℝ))⁻¹ (2 * (n + 1)) := by
    refine closure_minimal (fun x hx => ?_) (isClosed_iInter fun a => isClosed_Icc.preimage (rr_cont a))
    --> x : E6;  hx : x ∈ Function.support (cut n f)  ⊢ x ∈ ⋂ a, rr a ⁻¹' Icc (2 * (↑n + 1))⁻¹ (2 * (↑n + 1))
    have h1 : chi n x ≠ 0 := left_ne_zero_of_mul hx
    classical
    obtain ⟨hO, h2⟩ := ite_ne_right_iff.1 h1
    --> hO : x ∈ Om;  h2 : ↑bump (UU x / (↑n + 1)) ≠ 0
    have h3 : UU x / (n + 1) ∈ Metric.ball (0:ℝ) 2 := bump.support_eq.subset h2
    have h4 : UU x < 2 * (n + 1) := (div_lt_iff₀ (by positivity)).1 (lt_of_abs_lt (mem_ball_zero_iff.1 h3))
    refine mem_iInter.2 fun a => ?_
    --> a : Fin 3  ⊢ x ∈ rr a ⁻¹' Icc (2 * (↑n + 1))⁻¹ (2 * (↑n + 1))
    have h5 : rr a x + (rr a x)⁻¹ ≤ UU x :=
      Finset.single_le_sum (f := fun a => rr a x + (rr a x)⁻¹) (fun a _ => by have := hO a; positivity) (Finset.mem_univ a)
    exact ⟨inv_le_of_inv_le₀ (hO a) (by linarith [hO a]), by linarith [inv_pos.2 (hO a)]⟩
  have hO : tsupport (cut n f) ⊆ Om := fun x hx a => lt_of_lt_of_le (by positivity) (mem_iInter.1 (hs hx) a).1
  refine ⟨contDiff_iff_contDiffAt.2 fun x => ?_, ?_, ?_, hO⟩
  --> x : E6  ⊢ ContDiffAt ℝ ∞ (cut n f) x
  · by_cases hx : x ∈ tsupport (cut n f)
    --> hx : x ∈ tsupport (cut n f)
    · exact (chi_smooth n x (hO hx)).mul (h.sm x (hO hx))
    --> hx : x ∉ tsupport (cut n f)
    · exact contDiffAt_const.congr_of_eventuallyEq (notMem_tsupport_iff_eventuallyEq.1 hx)
  --> ⊢ HasCompactSupport (cut n f)
  · refine (isCompact_closedBall (0 : E6) (2 * (n + 1))).of_isClosed_subset (isClosed_tsupport _) fun x hx => ?_
    --> x : E6;  hx : x ∈ tsupport (cut n f)  ⊢ x ∈ Metric.closedBall 0 (2 * (↑n + 1))
    rw [mem_closedBall_zero_iff, pi_norm_le_iff_of_nonneg (by positivity), Fin.forall_fin_two]
    --> ⊢ ‖x 0‖ ≤ 2 * (↑n + 1) ∧ ‖x 1‖ ≤ 2 * (↑n + 1)
    exact ⟨(mem_iInter.1 (hs hx) 0).2, (mem_iInter.1 (hs hx) 1).2⟩
  --> ⊢ IsOddVector (cut n f)
  · obtain ⟨h1, v, h2, h3⟩ := h.odd
    --> h1 : ∀ (x : Fin 2 → Space), f (x ∘ ⇑(Equiv.swap 0 1)) = -f x;  v : (Fin 2 → Space) → Space
    --> h2 : ∀ (x : Fin 2 → Space), f x = (v x).ofLp 2
    --> h3 : ∀ (R : Space ≃ₗᵢ[ℝ] Space) (x : Fin 2 → Space), v (⇑R ∘ x) = R (v x)
    refine ⟨fun x => ?_, fun x => chi n x • v x, fun x => by simp [cut, h2], fun R x => ?_⟩
    --> x : Fin 2 → Space  ⊢ cut n f (x ∘ ⇑(Equiv.swap 0 1)) = -cut n f x
    · have : chi n (x ∘ Equiv.swap 0 1) = chi n x := by
        simp only [chi, mem_Om, UU, Fin.sum_univ_three, rr_swap x, and_left_comm (a := 0 < rr 1 x), add_comm (rr 1 x + _)]
      simp [cut, this, h1]
    --> R : Space ≃ₗᵢ[ℝ] Space;  x : Fin 2 → Space
    --> ⊢ (fun x => chi n x • v x) (⇑R ∘ x) = R ((fun x => chi n x • v x) x)
    · have : chi n (R ∘ x) = chi n x := by simp only [chi, mem_Om, UU, rr_rot]
      simp [this, h3]

/-- Dominated, eventually constant convergence. -/
def Conv (F : ℕ → E6 → ℝ) (f : E6 → ℝ) : Prop :=
  (∀ n, AEStronglyMeasurable (F n)) ∧ (∃ b, L2 b ∧ ∀ n, ∀ x ∈ Om, |F n x| ≤ b x) ∧
    ∀ x ∈ Om, ∀ᶠ n in atTop, F n x = f x
lemma Conv.ip {F G f g} (hF : Conv F f) (hG : Conv G g) :
    Tendsto (fun n => ip (F n) (G n)) atTop (𝓝 (ip f g)) := by
  obtain ⟨a1, ⟨a, a2, a3⟩, a4⟩ := hF
  --> a1 : ∀ (n : ℕ), AEStronglyMeasurable (F n) volume;  a4 : ∀ x ∈ Om, ∀ᶠ (n : ℕ) in atTop, F n x = f x
  --> a : E6 → ℝ;  a2 : L2 a;  a3 : ∀ (n : ℕ), ∀ x ∈ Om, |F n x| ≤ a x
  obtain ⟨b1, ⟨b, b2, b3⟩, b4⟩ := hG
  --> b1 : ∀ (n : ℕ), AEStronglyMeasurable (G n) volume;  b4 : ∀ x ∈ Om, ∀ᶠ (n : ℕ) in atTop, G n x = g x
  --> b : E6 → ℝ;  b2 : L2 b;  b3 : ∀ (n : ℕ), ∀ x ∈ Om, |G n x| ≤ b x
  refine tendsto_integral_of_dominated_convergence _ (fun n => (a1 n).mul (b1 n)) (a2.int b2)
    (fun n => ae_Om.mono fun x hx => ?_) (ae_Om.mono fun x hx => tendsto_const_nhds.congr' ?_)
  --> n : ℕ;  x : E6;  hx : x ∈ Om  ⊢ ‖F n x * G n x‖ ≤ a x * b x
  · rw [norm_mul]
    --> ⊢ ‖F n x‖ * ‖G n x‖ ≤ a x * b x
    exact mul_le_mul (a3 n x hx) (b3 n x hx) (abs_nonneg _) ((abs_nonneg _).trans (a3 n x hx))
  --> x : E6;  hx : x ∈ Om  ⊢ (fun x_1 => f x * g x) =ᶠ[atTop] fun n => F n x * G n x
  · filter_upwards [a4 x hx, b4 x hx] with n h1 h2; /-> n : ℕ;  h1 : F n x = f x;  h2 : G n x = g x  ⊢ f x * g x = F n x * G n x -/ rw [h1, h2]
lemma conv_const {f} (h : L2 f) : Conv (fun _ => f) f :=
  ⟨fun _ => h.aestronglyMeasurable, ⟨_, h.norm, fun _ _ _ => le_rfl⟩, fun _ _ => .of_forall fun _ => rfl⟩
lemma conv_cut {f} (h : L2 f) : Conv (fun n => cut n f) f := by
  refine ⟨fun n => (chi_smooth n).meas.mul h.aestronglyMeasurable, ⟨_, h.norm, fun n x _ => ?_⟩,
    fun x hx => (chi_lim hx).mono fun n hn => by simp [cut, hn.1]⟩
  --> n : ℕ;  x : E6;  x✝ : x ∈ Om  ⊢ |(fun n => cut n f) n x| ≤ ‖f x‖
  simp only [cut, abs_mul]; /-> ⊢ |chi n x| * |f x| ≤ ‖f x‖ -/ exact mul_le_of_le_one_left (abs_nonneg _) (chi_le n x)
lemma conv_dd {f} (h : Adm f) (j) : Conv (fun n => DD j (cut n f)) (DD j f) := by
  obtain ⟨C, hC⟩ := chi_dd
  --> C : ℝ;  hC : ∀ (n : ℕ) (j : Fin 3 × Fin 3), ∀ x ∈ Om, |DD j (chi n) x| ≤ C * WW x
  refine ⟨fun n => ((cut_good h n).adm.sm.dd j).meas, ⟨_, (h.d j).norm.add (h.wabs.const_mul C), fun n x hx => ?_⟩,
    fun x hx => (chi_lim hx).mono fun n hn => ?_⟩
  --> n : ℕ;  x : E6;  hx : x ∈ Om
  --> ⊢ |(fun n => DD j (cut n f)) n x| ≤ ((fun x => ‖DD j f x‖) + fun x => C * (WW x * |f x|)) x
  · unfold cut; simp only [DD_mul (chi_smooth n) h.sm j hx]
    --> ⊢ |chi n x * DD j f x + f x * DD j (chi n) x| ≤ ((fun x => ‖DD j f x‖) + fun x => C * (WW x * |f x|)) x
    refine (abs_add_le _ _).trans (add_le_add ?_ ?_) <;> rw [abs_mul]
    --> ⊢ |chi n x| * |DD j f x| ≤ (fun x => ‖DD j f x‖) x
    · exact mul_le_of_le_one_left (abs_nonneg _) (chi_le n x)
    --> ⊢ |f x| * |DD j (chi n) x| ≤ (fun x => C * (WW x * |f x|)) x
    · nlinarith [hC n j x hx, abs_nonneg (f x)]
  --> x : E6;  hx : x ∈ Om;  n : ℕ;  hn : chi n x = 1 ∧ ∀ (j : Fin 3 × Fin 3), DD j (chi n) x = 0
  --> ⊢ (fun n => DD j (cut n f)) n x = DD j f x
  · unfold cut; /-> ⊢ (fun n => DD j fun x => chi n x * f x) n x = DD j f x -/ simp [DD_mul (chi_smooth n) h.sm j hx, hn.1, hn.2 j]
lemma qq_cut {f g} (hf : Adm f) (hg : Adm g) (E) :
    Tendsto (fun n => qq E (cut n f) (cut n g)) atTop (𝓝 (qq E f g)) := by
  simp only [qq_eq hf hg, qq_eq (cut_good hf _).adm (cut_good hg _).adm]
  --> ⊢ Tendsto (fun n => ∑ j, ms j * ip (DD j (cut n f)) (DD j (cut n g)) + ip (fun x => (pot x - E) * cut n f x) (cut n g)) atTop (𝓝 (∑ j, ms j * ip (DD j f) (DD j g) + ip (fun x => (pot x - E) * f x) g))
  refine (tendsto_finsetSum _ fun j _ => ((conv_dd hf j).ip (conv_dd hg j)).const_mul _).add ?_
  --> ⊢ Tendsto (fun n => …) atTop (𝓝 (ip (fun x => (pot x - E) * f x) g))
  convert (conv_cut (hf.pot E)).ip (conv_cut hg.l2) using 3
  --> x✝ : ℕ  ⊢ (fun x => (pot x - E) * cut x✝ f x) = cut x✝ fun x => (pot x - E) * f x
  ext x; simp only [cut]; /-> x : E6  ⊢ (pot x - E) * (chi x✝ x * f x) = chi x✝ x * ((pot x - E) * f x) -/ ring

lemma int_local {f g : E6 → ℝ} (hf : Smooth f) (hg : Continuous g) (hc : HasCompactSupport g)
    (hs : tsupport g ⊆ Om) : Integrable fun x => f x * g x := by
  refine Continuous.integrable_of_hasCompactSupport (continuous_of_tsupport fun x hx => ?_) hc.mul_left
  --> x : E6;  hx : x ∈ tsupport fun x => f x * g x  ⊢ ContinuousAt (fun x => f x * g x) x
  exact (hf x (hs (tsupport_mul_subset_right hx))).continuousAt.mul hg.continuousAt

/-- `r` is `(H - E) u`, in the sense of forms. -/
def Res (E : ℝ) (u r : E6 → ℝ) : Prop := Adm u ∧ L2 r ∧ ∀ g, Adm g → qq E u g = ip r g
lemma res_of {E u r} (hu : Adm u) (hr : L2 r) (h : ∀ x ∈ Om, HH E u x = r x) : Res E u r := by
  have key : ∀ g, Good g → qq E u g = ip r g := by
    intro g hg
    --> g : E6 → ℝ;  hg : Good g
    have hi := fun f (hf : Smooth f) => int_local hf hg.sm.continuous hg.cs hg.sub
    --> hi : ∀ (f : E6 → ℝ), Smooth f → Integrable (fun x => f x * g x) volume
    have h1 : ∀ j, ip (DD j u) (DD j g) = -ip (DD j (DD j u)) g := fun j =>
      integral_mul_fderiv_eq_neg_fderiv_mul_of_integrable (hi _ ((hu.sm.dd j).dd j))
        ((hu.d j).int (hg.adm.d j)) (hi _ (hu.sm.dd j)) (fun x hx => (hu.sm.dd j).diff (hg.sub hx))
        (fun x _ => hg.sm.differentiable (by simp) x)
    have h2 := fun j (_ : j ∈ Finset.univ) => (hi _ ((hu.sm.dd j).dd j)).const_mul (-ms j)
    --> h2 : ∀ j ∈ Finset.univ, Integrable (fun x => -ms j * (DD j (DD j u) x * g x)) volume
    rw [qq_eq hu hg.adm]
    --> ⊢ ∑ j, ms j * ip (DD j u) (DD j g) + ip (fun x => (pot x - E) * u x) g = ip r g
    simp only [h1, ← neg_mul_comm]
    --> ⊢ ∑ x, -ms x * ip (DD x (DD x u)) g + ip (fun x => (pot x - E) * u x) g = ip r g
    simp only [ip, ← integral_const_mul]
    --> ⊢ (∑ x, ∫ (a : E6), -ms x * (DD x (DD x u) a * g a)) + ∫ (x : E6), (pot x - E) * u x * g x = ∫ (x : E6), r x * g x
    rw [← integral_finsetSum _ h2, ← integral_add (integrable_finsetSum _ h2) ((hu.pot E).int hg.adm.l2)]
    --> ⊢ ∫ (a : E6), ∑ i, -ms i * (DD i (DD i u) a * g a) + (pot a - E) * u a * g a = ∫ (x : E6), r x * g x
    refine integral_congr_ae (ae_Om.mono fun x hx => ?_)
    --> x : E6;  hx : x ∈ Om
    --> ⊢ (fun a => ∑ i, -ms i * (DD i (DD i u) a * g a) + (pot a - E) * u a * g a) x = (fun x => r x * g x) x
    simp only [← h x hx, HH, add_mul, neg_mul, Finset.sum_mul, Finset.sum_neg_distrib, mul_assoc]
  refine ⟨hu, hr, fun g hg => tendsto_nhds_unique ?_ ((conv_const hr).ip (conv_cut hg.l2))⟩
  --> g : E6 → ℝ;  hg : Adm g  ⊢ Tendsto (fun n => ip r (cut n g)) atTop (𝓝 (qq E u g))
  simp only [← key _ (cut_good hg _), qq_eq hu hg, qq_eq hu (cut_good hg _).adm]
  --> ⊢ Tendsto (fun n => ∑ j, ms j * ip (DD j u) (DD j (cut n g)) + ip (fun x => (pot x - E) * u x) (cut n g)) atTop (𝓝 (∑ j, ms j * ip (DD j u) (DD j g) + ip (fun x => (pot x - E) * u x) g))
  exact (tendsto_finsetSum _ fun j _ => ((conv_const (hu.d j)).ip (conv_dd hg j)).const_mul _).add
    ((conv_const (hu.pot E)).ip (conv_cut hg.l2))
lemma Res.comb {ι : Type} [Fintype ι] {E} {u r : ι → E6 → ℝ} (h : ∀ a, Res E (u a) (r a)) (c) :
    Res E (comb c u) (comb c r) :=
  ⟨Adm.comb (fun a => (h a).1) c, L2_comb (fun a => (h a).2.1) c, fun g hg => by
    --> ⊢ qq E (Mu.comb c u) g = ip (Mu.comb c r) g
    rw [qq_comb (fun a => (h a).1) hg, ip_comb (fun a => (h a).2.1) hg.l2]
    --> ⊢ ∑ a, c a * qq E (u a) g = ∑ a, c a * ip (r a) g
    simp only [(h _).2.2 g hg]⟩

/-- The form of `H - E` is negative definite on the span of `f`. -/
def NegOn {n : ℕ} (E : ℝ) (f : Fin n → E6 → ℝ) : Prop := ∀ c, c ≠ 0 → qq E (comb c f) (comb c f) < 0
lemma approx {n E} {f : Fin n → E6 → ℝ} (hf : ∀ a, Adm (f a)) (h : NegOn E f) :
    ∃ g : Fin n → E6 → ℝ, (∀ a, Good (g a)) ∧ NegOn E g := by
  have h1 : ∀ᶠ A : Fin n → Fin n → ℝ in 𝓝 fun a b => qq E (f a) (f b),
      ∀ c ∈ Metric.sphere (0 : Fin n → ℝ) 1, ∑ a, ∑ b, c a * c b * A a b < 0 := by
    refine (isCompact_sphere _ _).eventually_forall_of_forall_eventually fun c hc => ?_
    --> c : Fin n → ℝ;  hc : c ∈ Metric.sphere 0 1
    --> ⊢ ∀ᶠ (z : (Fin n → Fin n → ℝ) × (Fin n → ℝ)) in 𝓝 (fun a b => qq E (f a) (f b), c), ∑ a, ∑ b, z.2 a * z.2 b * z.1 a b < 0
    refine ContinuousAt.eventually_lt (Continuous.continuousAt (by fun_prop)) continuousAt_const ?_
    --> ⊢ ∑ a, ∑ b, (fun a b => qq E (f a) (f b), c).2 a * (fun a b => qq E (f a) (f b), c).2 b * (fun a b => qq E (f a) (f b), c).1 a b < 0
    have := h c (Metric.ne_of_mem_sphere hc one_ne_zero)
    --> this : qq E (comb c f) (comb c f) < 0
    rwa [qq_comb2 hf] at this
  obtain ⟨m, hm⟩ := ((tendsto_pi_nhds.2 fun a => tendsto_pi_nhds.2 fun b => qq_cut (hf a) (hf b) E).eventually h1).exists
  --> m : ℕ
  --> hm : ∀ c ∈ Metric.sphere 0 1, ∑ a, ∑ b, c a * c b * (fun a b => qq E (cut m (f a)) (cut m (f b))) a b < 0
  refine ⟨fun a => cut m (f a), fun a => cut_good (hf a) m, fun c hc => ?_⟩
  --> c : Fin n → ℝ;  hc : c ≠ 0  ⊢ qq E (comb c fun a => cut m (f a)) (comb c fun a => cut m (f a)) < 0
  have h0 := norm_pos_iff.2 hc
  --> h0 : 0 < ‖c‖
  have := mul_neg_of_pos_of_neg (mul_pos h0 h0) (hm (‖c‖⁻¹ • c) (by simp [norm_smul, h0.ne']))
  --> this : ‖c‖ * ‖c‖ * ∑ a, ∑ b, (‖c‖⁻¹ • c) a * (‖c‖⁻¹ • c) b * (fun a b => qq E (cut m (f a)) (cut m (f b))) a b < 0
  rw [qq_comb2 fun a => (cut_good (hf a) m).adm]
  --> ⊢ ∑ a, ∑ b, c a * c b * qq E (cut m (f a)) (cut m (f b)) < 0
  simp only [Finset.mul_sum, Pi.smul_apply, smul_eq_mul] at this
  --> this : ∑ x, ∑ i, ‖c‖ * ‖c‖ * (‖c‖⁻¹ * c x * (‖c‖⁻¹ * c i) * qq E (cut m (f x)) (cut m (f i))) < 0
  refine lt_of_eq_of_lt (Finset.sum_congr rfl fun a _ => Finset.sum_congr rfl fun b _ => ?_) this
  --> a : Fin n;  x✝¹ : a ∈ Finset.univ;  b : Fin n;  x✝ : b ∈ Finset.univ
  --> ⊢ … = ‖c‖ * ‖c‖ * (‖c‖⁻¹ * c a * (‖c‖⁻¹ * c b) * qq E (cut m (f a)) (cut m (f b)))
  field_simp

lemma qd_energy (E f x) : qd E f f x = (kinetic (fun _ => nuclearMass) 1 f x +
    (1 / ‖x 0 - x 1‖ - 1 / ‖x 0‖ - 1 / ‖x 1‖) * f x ^ 2) - E * f x ^ 2 := by
  have h0 : ∀ k, dir (0, k) = Pi.single 0 (ee k) := fun k => by funext i; /-> k : Fin 3;  i : Fin 2  ⊢ dir (0, k) i = Pi.single 0 (ee k) i -/ fin_cases i <;> simp [dir, lift]
  have h1 : ∀ k, dir (1, k) = Pi.single 1 (ee k) := fun k => by funext i; /-> k : Fin 3;  i : Fin 2  ⊢ dir (1, k) i = Pi.single 1 (ee k) i -/ fin_cases i <;> simp [dir, lift]
  have h2 : ∀ k, dir (2, k) = Pi.single 0 (ee k) + Pi.single 1 (ee k) := fun k => by
    --> k : Fin 3  ⊢ dir (2, k) = Pi.single 0 (ee k) + Pi.single 1 (ee k)
    funext i; /-> i : Fin 2  ⊢ dir (2, k) i = (Pi.single 0 (ee k) + Pi.single 1 (ee k)) i -/ fin_cases i <;> simp [dir, lift]
  simp only [qd, kinetic, Fintype.sum_prod_type, Fin.sum_univ_three, Fin.sum_univ_two, DD, h0, h1, h2, map_add, ee,
    ms, pot, rr, yy, iM, Matrix.cons_val]
  ring
lemma qq_energy {f} (h : Adm f) (E) : qq E f f = energy f - E * ∫ x, f x ^ 2 := by
  rw [qq_shift h h E 0]; simp only [qq, qd_energy, energy, ip, zero_mul, sub_zero, sq]; /-> ⊢ (∫ (x : E6), kinetic (fun x => nuclearMass) 1 f x + (1 / ‖x 0 - x 1‖ - 1 / ‖x 0‖ - 1 / ‖x 1‖) * (f x * f x)) + (0 - E) * ∫ (x : E6), f x * f x = (∫ (x : Fin 2 → Space), kinetic (fun x => nuclearMass) 1 f x + (1 / ‖x 0 - x 1‖ - 1 / ‖x 0‖ - 1 / ‖x 1‖) * (f x * f x)) - E * ∫ (x : E6), f x * f x -/ ring

/-- There are at most `n` levels below `E`. -/
def Count (n : ℕ) (E : ℝ) : Prop := ∀ g : Fin (n + 1) → E6 → ℝ, (∀ a, Good (g a)) → ¬NegOn E g
lemma Count.adm {n E} (h : Count n E) {f : Fin (n + 1) → E6 → ℝ} (hf : ∀ a, Adm (f a)) : ¬NegOn E f :=
  fun hn => let ⟨g, h1, h2⟩ := approx hf hn; h g h1 h2
lemma level_iff (n E) : LevelAtLeast IsOddVector n E ↔ Count n E := by
  constructor
  --> ⊢ LevelAtLeast IsOddVector n E → Count n E
  · intro h g hg hn
    --> h : LevelAtLeast IsOddVector n E;  g : Fin (n + 1) → E6 → ℝ;  hg : ∀ (a : Fin (n + 1)), Good (g a)
    --> hn : NegOn E g  ⊢ False
    obtain ⟨c, hc, h2⟩ := h g fun a => ⟨(hg a).sm, (hg a).cs, (hg a).odd⟩
    --> c : Fin (n + 1) → ℝ;  hc : c ≠ 0
    --> h2 : E * ∫ (x : Fin 2 → Space), (∑ a, c a * g a x) ^ 2 ≤ energy fun x => ∑ a, c a * g a x
    have := hn c hc
    --> this : qq E (comb c g) (comb c g) < 0
    rw [qq_energy (Adm.comb (fun a => (hg a).adm) c), sub_neg] at this
    --> this : energy (comb c g) < E * ∫ (x : E6), comb c g x ^ 2
    exact absurd h2 (not_le.2 this)
  --> ⊢ Count n E → LevelAtLeast IsOddVector n E
  · intro h f hf
    --> h : Count n E;  f : Fin (n + 1) → (Fin 2 → Space) → ℝ
    --> hf : ∀ (a : Fin (n + 1)), ContDiff ℝ ∞ (f a) ∧ HasCompactSupport (f a) ∧ IsOddVector (f a)
    --> ⊢ ∃ c, c ≠ 0 ∧ E * ∫ (x : Fin 2 → Space), (∑ a, c a * f a x) ^ 2 ≤ energy fun x => ∑ a, c a * f a x
    have ha := fun a => adm_of_test (hf a).1 (hf a).2.1 (hf a).2.2
    --> ha : ∀ (a : Fin (n + 1)), Adm (f a)
    by_contra! hn
    --> hn : ∀ (c : Fin (n + 1) → ℝ), c ≠ 0 → (energy fun x => ∑ a, c a * f a x) < E * ∫ (x : Fin 2 → Space), (∑ a, c a * f a x) ^ 2
    --> ⊢ False
    refine h.adm ha fun c hc => ?_
    --> c : Fin (n + 1) → ℝ;  hc : c ≠ 0  ⊢ qq E (comb c f) (comb c f) < 0
    rw [qq_energy (Adm.comb ha c), sub_neg]; /-> ⊢ energy (comb c f) < E * ∫ (x : E6), comb c f x ^ 2 -/ exact hn c hc

theorem temple {n : ℕ} {ρ lam E : ℝ} {u r} (h : Count (n + 1) ρ) (hr : Res lam u r) (hE : E < ρ)
    (hT : ip r r + (2 * lam - ρ - E) * qq lam u u + (lam - ρ) * (lam - E) * ip u u < 0) : Count n E := by
  intro g hg hn
  --> g : Fin (n + 1) → E6 → ℝ;  hg : ∀ (a : Fin (n + 1)), Good (g a);  hn : NegOn E g  ⊢ False
  obtain ⟨hu, hr, hq⟩ := hr
  --> hu : Adm u;  hr : L2 r;  hq : ∀ (g : E6 → ℝ), Adm g → qq lam u g = ip r g
  have ha := fun a => (hg a).adm
  --> ha : ∀ (a : Fin (n + 1)), Adm (g a)
  refine h.adm (f := Fin.cons u g) (Fin.cases hu ha) fun c hc => ?_
  --> c : Fin (n + 1 + 1) → ℝ;  hc : c ≠ 0  ⊢ qq ρ (comb c (Fin.cons u g)) (comb c (Fin.cons u g)) < 0
  set w := comb (Fin.tail c) g with hw'
  have hw : Adm w := Adm.comb ha _
  have e : comb c (Fin.cons u g) = comb ![c 0, 1] ![u, w] := by
    ext x; simp only [comb]; rw [Fin.sum_univ_succ]; /-> x : E6  ⊢ c 0 * Fin.cons u g 0 x + ∑ i, c i.succ * Fin.cons u g i.succ x = ∑ a, ![c 0, 1] a * ![u, w] a x -/ simp [w, comb, Fin.tail]
  have h3 := ip_nonneg (comb ![c 0, c 0 * (lam - ρ), E - ρ] ![r, u, w])
  --> h3 : 0 ≤ ip (comb ![c 0, c 0 * (lam - ρ), E - ρ] ![r, u, w]) (comb ![c 0, c 0 * (lam - ρ), E - ρ] ![r, u, w])
  have hl : ∀ a, L2 (![r, u, w] a) := fun a => by fin_cases a; /-> ⊢ L2 (![r, u, w] ((fun i => i) ⟨0, ⋯⟩)) -/ exacts [hr, hu.l2, hw.l2]
  rw [ip_comb2 hl hl] at h3
  --> h3 : 0 ≤ ∑ a, ∑ b, ![c 0, c 0 * (lam - ρ), E - ρ] a * ![c 0, c 0 * (lam - ρ), E - ρ] b * ip (![r, u, w] a) (![r, u, w] b)
  rw [e, qq_comb2 (fun a => by fin_cases a; /-> ⊢ Adm (![u, w] ((fun i => i) ⟨0, ⋯⟩)) -/ exacts [hu, hw])]
  --> ⊢ ∑ a, ∑ b, ![c 0, 1] a * ![c 0, 1] b * qq ρ (![u, w] a) (![u, w] b) < 0
  simp only [Fin.sum_univ_three, Fin.sum_univ_two, Matrix.cons_val] at h3 ⊢
  --> h3 : 0 ≤ c 0 * c 0 * ip r r + c 0 * (c 0 * (lam - ρ)) * ip r u + c 0 * (E - ρ) * ip r w + (c 0 * (lam - ρ) * c 0 * ip u r + c 0 * (lam - ρ) * (c 0 * (lam - ρ)) * ip u u + c 0 * (lam - ρ) * (E - ρ) * ip u w) + ((E - ρ) * c 0 * ip w r + (E - ρ) * (c 0 * (lam - ρ)) * ip w u + (E - ρ) * (E - ρ) * ip w w)
  --> ⊢ c 0 * c 0 * qq ρ u u + c 0 * 1 * qq ρ u w + (1 * c 0 * qq ρ w u + 1 * 1 * qq ρ w w) < 0
  rw [qq_comm ρ w u, qq_shift hu hu ρ lam, qq_shift hu hw ρ lam, qq_shift hw hw ρ E, hq u hu, hq w hw]
  --> ⊢ c 0 * c 0 * (ip r u + (lam - ρ) * ip u u) + c 0 * 1 * (ip r w + (lam - ρ) * ip u w) + (1 * c 0 * (ip r w + (lam - ρ) * ip u w) + 1 * 1 * (qq E w w + (E - ρ) * ip w w)) < 0
  rw [ip_comm u r, ip_comm w r, ip_comm w u] at h3
  --> h3 : 0 ≤ … + (c 0 * (lam - ρ) * c 0 * ip r u + … + c 0 * (lam - ρ) * (E - ρ) * ip u w) + ((E - ρ) * c 0 * ip r w + (E - ρ) * (c 0 * (lam - ρ)) * ip u w + (E - ρ) * (E - ρ) * ip w w)
  rw [hq u hu] at hT
  --> hT : ip r r + (2 * lam - ρ - E) * ip r u + (lam - ρ) * (lam - E) * ip u u < 0
  have hp := sub_pos.2 hE
  --> hp : 0 < ρ - E
  have key : c 0 ^ 2 * (ip r r + (2 * lam - ρ - E) * ip r u + (lam - ρ) * (lam - E) * ip u u) + (ρ - E) * qq E w w < 0 := by
    by_cases h0 : Fin.tail c = 0
    --> h0 : Fin.tail c = 0
    · have : c 0 ≠ 0 := fun h1 => hc (funext (Fin.cases h1 (congrFun h0)))
      rw [hw', qq_comb2 ha, h0]
      --> ⊢ … + (ρ - E) * ∑ a, ∑ b, 0 a * 0 b * qq E (g a) (g b) < 0
      simpa using mul_neg_of_pos_of_neg (by positivity : 0 < c 0 ^ 2) hT
    --> h0 : ¬Fin.tail c = 0
    · exact add_neg_of_nonpos_of_neg (mul_nonpos_of_nonneg_of_nonpos (sq_nonneg _) hT.le) (mul_neg_of_pos_of_neg hp (hn _ h0))
  refine neg_of_mul_neg_right (a := ρ - E) ?_ hp.le
  --> ⊢ (ρ - E) * (… + …) < 0
  linarith

end Mu
end

/-! ## Integrals of rotation invariant functions, in spheroidal coordinates -/
noncomputable section
open MeasureTheory Filter Topology Set Real
open scoped ContDiff ENNReal
namespace Mu

abbrev P3 := ℝ × ℝ × ℝ
def Invar {α : Type} (F : E6 → α) : Prop := ∀ (R : Space ≃ₗᵢ[ℝ] Space) x, F (R ∘ x) = F x
lemma ee_apply (k l) : ee k l = if l = k then 1 else 0 := by simp [ee]
lemma norm_sq3 (y : Space) : ‖y‖ ^ 2 = y 0 ^ 2 + y 1 ^ 2 + y 2 ^ 2 := by
  simp [EuclideanSpace.norm_sq_eq, Fin.sum_univ_three]
def rot (i j : Fin 3) (φ : ℝ) (y : Space) : Space :=
  y + ((cos φ - 1) * y i - sin φ * y j) • ee i + (sin φ * y i + (cos φ - 1) * y j) • ee j
lemma exists_rot {i j : Fin 3} (h : i ≠ j) (φ : ℝ) : ∃ R : Space ≃ₗᵢ[ℝ] Space, ⇑R = rot i j φ := by
  let L : Space →ₗᵢ[ℝ] Space :=
    { toFun := rot i j φ
      map_add' := fun x y => by simp only [rot, PiLp.add_apply]; /-> x y : Space  ⊢ x + y + ((cos φ - 1) * (x.ofLp i + y.ofLp i) - sin φ * (x.ofLp j + y.ofLp j)) • ee i + (sin φ * (x.ofLp i + y.ofLp i) + (cos φ - 1) * (x.ofLp j + y.ofLp j)) • ee j = x + ((cos φ - 1) * x.ofLp i - sin φ * x.ofLp j) • ee i + (sin φ * x.ofLp i + (cos φ - 1) * x.ofLp j) • ee j + (y + ((cos φ - 1) * y.ofLp i - sin φ * y.ofLp j) • ee i + (sin φ * y.ofLp i + (cos φ - 1) * y.ofLp j) • ee j) -/ module
      map_smul' := fun x y => by simp only [rot, PiLp.smul_apply, smul_eq_mul, RingHom.id_apply]; /-> x : ℝ;  y : Space  ⊢ x • y + ((cos φ - 1) * (x * y.ofLp i) - sin φ * (x * y.ofLp j)) • ee i + (sin φ * (x * y.ofLp i) + (cos φ - 1) * (x * y.ofLp j)) • ee j = x • (y + ((cos φ - 1) * y.ofLp i - sin φ * y.ofLp j) • ee i + (sin φ * y.ofLp i + (cos φ - 1) * y.ofLp j) • ee j) -/ module
      norm_map' := fun y => by
        --> y : Space  ⊢ ‖{ toFun := rot i j φ, map_add' := ⋯, map_smul' := ⋯ } y‖ = ‖y‖
        rw [← sq_eq_sq₀ (norm_nonneg _) (norm_nonneg _), norm_sq3, norm_sq3]
        --> ⊢ (… y).ofLp 0 ^ 2 + ({ toFun := rot i j φ, map_add' := ⋯, map_smul' := ⋯ } y).ofLp 1 ^ 2 + ({ toFun := rot i j φ, map_add' := ⋯, map_smul' := ⋯ } y).ofLp 2 ^ 2 = y.ofLp 0 ^ 2 + y.ofLp 1 ^ 2 + y.ofLp 2 ^ 2
        have e : (y i ^ 2 + y j ^ 2) * (sin φ * sin φ + cos φ * cos φ) = y i ^ 2 + y j ^ 2 := by simp [← sq]
        fin_cases i <;> fin_cases j <;> first | exact absurd rfl h | (simp [rot, ee_apply]; simp only [Fin.zero_eta, Fin.mk_one, Fin.reduceFinMk] at e; linarith) }
  exact ⟨L.toLinearIsometryEquiv rfl, rfl⟩

/-- The three components of a vector contribute equally. -/
lemma average {F : Fin 3 → E6 → ℝ} (hi : Integrable (F 2))
    (h : ∀ (R : Space ≃ₗᵢ[ℝ] Space) k, (∀ y, R y 2 = y k) → ∀ x, F 2 (R ∘ x) = F k x) :
    ∫ x, ∑ k, F k x = 3 * ∫ x, F 2 x := by
  have key : ∀ k, Integrable (F k) ∧ ∫ x, F k x = ∫ x, F 2 x := by
    intro k
    --> k : Fin 3
    by_cases hk : k = 2
    --> hk : k = 2
    · subst hk; /-> ⊢ Integrable (F 2) volume ∧ ∫ (x : E6), F 2 x = ∫ (x : E6), F 2 x -/ exact ⟨hi, rfl⟩
    --> hk : ¬k = 2
    obtain ⟨R, hR⟩ := exists_rot hk (π / 2)
    --> R : Space ≃ₗᵢ[ℝ] Space;  hR : ⇑R = rot k 2 (π / 2)
    have h1 := funext (h R k fun y => by simp [hR, rot, ee_apply, Ne.symm hk])
    --> h1 : (fun x => F 2 (⇑R ∘ x)) = F k
    have h2 : MeasurePreserving (fun x : E6 => R ∘ x) := volume_preserving_pi fun _ => R.measurePreserving
    rw [← h1]
    --> ⊢ Integrable (fun x => F 2 (⇑R ∘ x)) volume ∧ ∫ (x : E6), (fun x => F 2 (⇑R ∘ x)) x = ∫ (x : E6), F 2 x
    exact ⟨h2.integrable_comp_of_integrable hi, h2.integral_comp
      (Homeomorph.piCongrRight fun _ : Fin 2 => R.toHomeomorph).measurableEmbedding _⟩
  rw [integral_finsetSum _ fun k _ => (key k).1, Finset.sum_congr rfl fun k _ => (key k).2]; /-> ⊢ ∑ k, ∫ (x : E6), F 2 x = 3 * ∫ (x : E6), F 2 x -/ simp

lemma radial : ∃ K : ℝ≥0∞, K ≠ 0 ∧ K ≠ ⊤ ∧ ∀ g : ℝ → ℝ≥0∞, Measurable g →
    ∫⁻ y : Space, g ‖y‖ = K * ∫⁻ r in Ioi 0, .ofReal (r ^ 2) * g r := by
  refine ⟨(volume : Measure Space).toSphere univ, ?_, measure_ne_top _ _, fun g hg => ?_⟩
  --> ⊢ volume.toSphere univ ≠ 0
  · rw [Measure.toSphere_apply_univ]
    --> ⊢ ↑(Module.finrank ℝ Space) * volume (Metric.ball 0 1) ≠ 0
    exact mul_ne_zero (by simp) (Metric.measure_ball_pos _ _ one_pos).ne'
  --> g : ℝ → ℝ≥0∞;  hg : Measurable g
  --> ⊢ ∫⁻ (y : Space), g ‖y‖ = volume.toSphere univ * ∫⁻ (r : ℝ) in Ioi 0, ENNReal.ofReal (r ^ 2) * g r
  calc ∫⁻ y : Space, g ‖y‖ = ∫⁻ x : ({(0)}ᶜ : Set Space), g (‖x.1‖) ∂((volume : Measure Space).comap Subtype.val) := by
        rw [lintegral_subtype_comap (measurableSet_singleton _).compl fun x : Space ↦ g (‖x‖),
          restrict_compl_singleton]
    _ = ∫⁻ x, g x.2 ∂(volume : Measure Space).toSphere.prod (.volumeIoiPow 2) := by
        simpa using (volume : Measure Space).measurePreserving_homeomorphUnitSphereProd.lintegral_comp_emb
          (Homeomorph.measurableEmbedding _) (g ∘ Subtype.val ∘ Prod.snd)
    _ = _ := by
        rw [lintegral_prod _ (by fun_prop)]
        --> ⊢ ∫⁻ (x : ↑(Metric.sphere 0 1)), ∫⁻ (y : ↑(Ioi 0)), g ↑(x, y).2 ∂Measure.volumeIoiPow 2 ∂volume.toSphere = …
        simp only [lintegral_const, Measure.volumeIoiPow]
        --> ⊢ (∫⁻ (y : ↑(Ioi 0)), g ↑y ∂(Measure.comap Subtype.val volume).withDensity fun r => ENNReal.ofReal (↑r ^ 2)) * volume.toSphere univ = …
        rw [lintegral_withDensity_eq_lintegral_mul _ (by fun_prop) (by fun_prop), mul_comm,
          ← lintegral_subtype_comap measurableSet_Ioi]
        --> ⊢ volume.toSphere univ * ∫⁻ (a : ↑(Ioi 0)), ((fun r => ENNReal.ofReal (↑r ^ 2)) * fun y => g ↑y) a ∂Measure.comap Subtype.val volume = volume.toSphere univ * ∫⁻ (x : ↑(Ioi 0)), ENNReal.ofReal (↑x ^ 2) * g ↑x ∂Measure.comap Subtype.val volume
        rfl

lemma cylinder {G : Space → ℝ≥0∞} (hG : Measurable G) (h : ∀ φ y, G (rot 0 1 φ y) = G y) :
    ∫⁻ y, G y = .ofReal (2 * π) * ∫⁻ z : ℝ, ∫⁻ r in Ioi (0:ℝ), .ofReal r * G (r • ee 0 + z • ee 2) := by
  have h1 : MeasurePreserving fun p : P3 => p.2.1 • ee 0 + p.2.2 • ee 1 + p.1 • ee 2 := by
    convert (PiLp.volume_preserving_toLp (Fin 3)).comp ((volume_preserving_piFinSuccAbove (fun _ : Fin 3 => ℝ) 2).symm.comp
      ((MeasurePreserving.id volume).prod (volume_preserving_finTwoArrow ℝ).symm)) using 1
    --> ⊢ … = WithLp.toLp 2 ∘ ⇑(MeasurableEquiv.piFinSuccAbove (fun x => ℝ) 2).symm ∘ Prod.map id ⇑MeasurableEquiv.finTwoArrow.symm
    · ext p k
      --> p : P3;  k : Fin 3
      --> ⊢ (p.2.1 • ee 0 + p.2.2 • ee 1 + p.1 • ee 2).ofLp k = ((WithLp.toLp 2 ∘ …) p).ofLp k
      fin_cases k <;> simp [ee_apply] <;> rfl
    --> ⊢ volume = volume.prod volume
    · rfl
  rw [← h1.lintegral_comp hG, Measure.volume_eq_prod, lintegral_prod _ (by fun_prop), ← lintegral_const_mul' _ _ ENNReal.ofReal_ne_top]
  --> ⊢ ∫⁻ (x : ℝ) (y : ℝ × ℝ), G ((x, y).2.1 • ee 0 + (x, y).2.2 • ee 1 + (x, y).1 • ee 2) = ∫⁻ (a : ℝ), ENNReal.ofReal (2 * π) * ∫⁻ (r : ℝ) in Ioi 0, ENNReal.ofReal r * G (r • ee 0 + a • ee 2)
  congr 1; ext z
  --> z : ℝ
  --> ⊢ ∫⁻ (y : ℝ × ℝ), G ((z, y).2.1 • ee 0 + (z, y).2.2 • ee 1 + (z, y).1 • ee 2) = ENNReal.ofReal (2 * π) * ∫⁻ (r : ℝ) in Ioi 0, ENNReal.ofReal r * G (r • ee 0 + z • ee 2)
  rw [← lintegral_comp_polarCoord_symm]
  --> ⊢ ∫⁻ (p : ℝ × ℝ) in polarCoord.target, ENNReal.ofReal p.1 • G ((z, ↑polarCoord.symm p).2.1 • ee 0 + (z, ↑polarCoord.symm p).2.2 • ee 1 + (z, ↑polarCoord.symm p).1 • ee 2) = …
  have : ∀ p : ℝ × ℝ, G ((polarCoord.symm p).1 • ee 0 + (polarCoord.symm p).2 • ee 1 + z • ee 2) = G (p.1 • ee 0 + z • ee 2) := by
    intro p; rw [← h p.2 (p.1 • ee 0 + z • ee 2)]; congr 1
    --> p : ℝ × ℝ
    --> ⊢ (↑polarCoord.symm p).1 • ee 0 + (↑polarCoord.symm p).2 • ee 1 + z • ee 2 = rot 0 1 p.2 (p.1 • ee 0 + z • ee 2)
    simp [rot, ee_apply]; /-> ⊢ (p.1 * cos p.2) • ee 0 + (p.1 * sin p.2) • ee 1 + z • ee 2 = p.1 • ee 0 + z • ee 2 + ((cos p.2 - 1) * p.1) • ee 0 + (sin p.2 * p.1) • ee 1 -/ module
  simp only [this]
  --> ⊢ ∫⁻ (p : ℝ × ℝ) in polarCoord.target, ENNReal.ofReal p.1 • G (p.1 • ee 0 + z • ee 2) = …
  rw [polarCoord_target, Measure.volume_eq_prod, setLIntegral_prod _ (by simp only [smul_eq_mul]; /-> ⊢ AEMeasurable (fun p => ENNReal.ofReal p.1 * G (p.1 • ee 0 + z • ee 2)) ((volume.prod volume).restrict (Ioi 0 ×ˢ Ioo (-π) π)) -/ fun_prop),
    ← lintegral_const_mul' _ _ ENNReal.ofReal_ne_top]
  --> ⊢ ∫⁻ (x : ℝ) in Ioi 0, ∫⁻ (y : ℝ) in Ioo (-π) π, ENNReal.ofReal (x, y).1 • G ((x, y).1 • ee 0 + z • ee 2) = ∫⁻ (a : ℝ) in Ioi 0, ENNReal.ofReal (2 * π) * (ENNReal.ofReal a * G (a • ee 0 + z • ee 2))
  congr 1; ext r
  --> r : ℝ
  --> ⊢ ∫⁻ (y : ℝ) in Ioo (-π) π, ENNReal.ofReal (r, y).1 • G ((r, y).1 • ee 0 + z • ee 2) = ENNReal.ofReal (2 * π) * (ENNReal.ofReal r * G (r • ee 0 + z • ee 2))
  simp only [setLIntegral_const, volume_Ioo, smul_eq_mul, sub_neg_eq_add, two_mul]; /-> ⊢ ENNReal.ofReal r * G (r • ee 0 + z • ee 2) * ENNReal.ofReal (π + π) = ENNReal.ofReal (π + π) * … -/ ring

lemma cov2 {A B C D : Set ℝ} (hA : MeasurableSet A) (hB : MeasurableSet B) (f g f1 f2 g1 g2 w : ℝ → ℝ → ℝ)
    (hd : ∀ a ∈ A, ∀ b ∈ B, DifferentiableAt ℝ (fun p : ℝ × ℝ => (f p.1 p.2, g p.1 p.2)) (a, b) ∧
      HasDerivAt (f · b) (f1 a b) a ∧ HasDerivAt (f a) (f2 a b) b ∧ HasDerivAt (g · b) (g1 a b) a ∧
      HasDerivAt (g a) (g2 a b) b ∧ |f1 a b * g2 a b - f2 a b * g1 a b| = w a b)
    (hb : BijOn (fun p : ℝ × ℝ => (f p.1 p.2, g p.1 p.2)) (A ×ˢ B) (C ×ˢ D))
    (G : ℝ → ℝ → ℝ≥0∞) (hG : Measurable fun p : ℝ × ℝ => G p.1 p.2)
    (hG2 : Measurable fun p : ℝ × ℝ => .ofReal (w p.1 p.2) * G (f p.1 p.2) (g p.1 p.2)) :
    ∫⁻ c in C, ∫⁻ d in D, G c d = ∫⁻ a in A, ∫⁻ b in B, .ofReal (w a b) * G (f a b) (g a b) := by
  rw [← setLIntegral_prod _ hG.aemeasurable, ← setLIntegral_prod _ hG2.aemeasurable, ← hb.image_eq,
    lintegral_image_eq_lintegral_abs_det_fderiv_mul _ (hA.prod hB)
      (fun p hp => (hd _ hp.1 _ hp.2).1.hasFDerivAt.hasFDerivWithinAt) hb.injOn]
  --> ⊢ ∫⁻ (x : ℝ × ℝ) in A ×ˢ B, ENNReal.ofReal |(fderiv ℝ (fun p => (f p.1 p.2, g p.1 p.2)) (x.1, x.2)).det| * G (f x.1 x.2, g x.1 x.2).1 (f x.1 x.2, g x.1 x.2).2 ∂volume.prod volume = ∫⁻ (z : ℝ × ℝ) in A ×ˢ B, ENNReal.ofReal (w z.1 z.2) * G (f z.1 z.2) (g z.1 z.2) ∂volume.prod volume
  refine setLIntegral_congr_fun (hA.prod hB) fun ⟨a, b⟩ hp => ?_
  --> x✝ : ℝ × ℝ;  a b : ℝ;  hp : (a, b) ∈ A ×ˢ B
  --> ⊢ ENNReal.ofReal |(fderiv ℝ (fun p => (f p.1 p.2, g p.1 p.2)) ((a, b).1, (a, b).2)).det| * G (f (a, b).1 (a, b).2, g (a, b).1 (a, b).2).1 (f (a, b).1 (a, b).2, g (a, b).1 (a, b).2).2 = ENNReal.ofReal (w (a, b).1 (a, b).2) * G (f (a, b).1 (a, b).2) (g (a, b).1 (a, b).2)
  obtain ⟨h0, h1, h2, h3, h4, h5⟩ := hd a hp.1 b hp.2
  --> h0 : DifferentiableAt ℝ (fun p => (f p.1 p.2, g p.1 p.2)) (a, b)
  --> h1 : HasDerivAt (fun x => f x b) (f1 a b) a;  h2 : HasDerivAt (f a) (f2 a b) b
  --> h3 : HasDerivAt (fun x => g x b) (g1 a b) a;  h4 : HasDerivAt (g a) (g2 a b) b
  --> h5 : |f1 a b * g2 a b - f2 a b * g1 a b| = w a b
  have e1 := (h0.hasFDerivAt.comp_hasDerivAt a ((hasDerivAt_id' a).prodMk (hasDerivAt_const a b))).unique (h1.prodMk h3)
  --> e1 : (fderiv ℝ (fun p => (f p.1 p.2, g p.1 p.2)) (a, b)) (1, 0) = (f1 a b, g1 a b)
  have e2 := (h0.hasFDerivAt.comp_hasDerivAt b ((hasDerivAt_const b a).prodMk (hasDerivAt_id' b))).unique (h2.prodMk h4)
  --> e2 : (fderiv ℝ (fun p => (f p.1 p.2, g p.1 p.2)) (a, b)) (0, 1) = (f2 a b, g2 a b)
  simp only [← h5, ContinuousLinearMap.det]
  --> ⊢ ENNReal.ofReal |LinearMap.det ↑(fderiv ℝ (fun p => (f p.1 p.2, g p.1 p.2)) (a, b))| * G (f a b) (g a b) = ENNReal.ofReal |f1 a b * g2 a b - f2 a b * g1 a b| * G (f a b) (g a b)
  rw [← LinearMap.det_toMatrix (Module.Basis.finTwoProd ℝ), Matrix.det_fin_two]
  simp [LinearMap.toMatrix_apply, e1, e2]

def jac (w y : Space) : E6 := fun i => y + (![1 / 2, -1 / 2] i : ℝ) • w
def pos (R r z : ℝ) : E6 := jac (R • ee 2) (r • ee 0 + z • ee 2)
def cfg (R θ s : ℝ) : E6 := pos R (s * √(s ^ 2 + R) * sin θ) ((s ^ 2 + R / 2) * cos θ)
lemma jac_rot (R : Space ≃ₗᵢ[ℝ] Space) (w y) : R ∘ jac w y = jac (R w) (R y) := by
  funext i; /-> i : Fin 2  ⊢ (⇑R ∘ jac w y) i = jac (R w) (R y) i -/ simp [jac]
lemma dist_sq {R : ℝ} (hR : 0 ≤ R) (θ s : ℝ) :
    √((s * √(s ^ 2 + R) * sin θ) ^ 2 + ((s ^ 2 + R / 2) * cos θ + R / 2) ^ 2) = s ^ 2 + R / 2 + R * cos θ / 2 ∧
    √((s * √(s ^ 2 + R) * sin θ) ^ 2 + ((s ^ 2 + R / 2) * cos θ - R / 2) ^ 2) = s ^ 2 + R / 2 - R * cos θ / 2 := by
  constructor <;> rw [sqrt_eq_iff_eq_sq (by positivity) (by nlinarith [cos_le_one θ, neg_one_le_cos θ, sq_nonneg s])] <;>
    rw [mul_pow, mul_pow, sq_sqrt (by positivity), sin_sq] <;> ring
lemma rr_cfg {R : ℝ} (hR : 0 ≤ R) (θ s) : rr 0 (cfg R θ s) = s ^ 2 + R / 2 + R * cos θ / 2 ∧
    rr 1 (cfg R θ s) = s ^ 2 + R / 2 - R * cos θ / 2 ∧ rr 2 (cfg R θ s) = R := by
  refine ⟨.trans ?_ (dist_sq hR θ s).1, .trans ?_ (dist_sq hR θ s).2, .trans ?_ (sqrt_sq hR)⟩ <;>
    rw [rr, ← sqrt_sq (norm_nonneg _), norm_sq3] <;> congr 1 <;> simp [yy, cfg, pos, jac, ee_apply] <;> ring

lemma spheroidal_bij {R : ℝ} (hR : 0 < R) :
    BijOn (fun p : ℝ × ℝ => ((p.2 ^ 2 + R / 2) * cos p.1, p.2 * √(p.2 ^ 2 + R) * sin p.1))
      (Ioo 0 π ×ˢ Ioi 0) (univ ×ˢ Ioi 0) := by
  refine ⟨fun ⟨θ, s⟩ ⟨h1, (h2 : 0 < s)⟩ => ⟨trivial, ?_⟩, ?_, ?_⟩
  --> x✝¹ : ℝ × ℝ;  θ s : ℝ;  x✝ : (θ, s) ∈ Ioo 0 π ×ˢ Ioi 0;  h1 : (θ, s).1 ∈ Ioo 0 π;  h2 : 0 < s
  --> ⊢ ((fun p => ((p.2 ^ 2 + R / 2) * cos p.1, p.2 * √(p.2 ^ 2 + R) * sin p.1)) (θ, s)).2 ∈ Ioi 0
  · have : 0 < sin θ := sin_pos_of_mem_Ioo h1
    simp only [mem_Ioi]; /-> ⊢ 0 < s * √(s ^ 2 + R) * sin θ -/ positivity
  --> ⊢ InjOn (fun p => ((p.2 ^ 2 + R / 2) * cos p.1, p.2 * √(p.2 ^ 2 + R) * sin p.1)) (Ioo 0 π ×ˢ Ioi 0)
  · rintro ⟨θ, s⟩ ⟨h1, (h2 : 0 < s)⟩ ⟨θ', s'⟩ ⟨h3, (h4 : 0 < s')⟩ h
    --> θ s : ℝ;  h1 : (θ, s).1 ∈ Ioo 0 π;  h2 : 0 < s;  θ' s' : ℝ;  h3 : (θ', s').1 ∈ Ioo 0 π;  h4 : 0 < s'
    --> h : (fun p => ((p.2 ^ 2 + R / 2) * cos p.1, p.2 * √(p.2 ^ 2 + R) * sin p.1)) (θ, s) = (fun p => ((p.2 ^ 2 + R / 2) * cos p.1, p.2 * √(p.2 ^ 2 + R) * sin p.1)) (θ', s')
    --> ⊢ (θ, s) = (θ', s')
    simp only [Prod.mk.injEq] at h ⊢
    --> h : (s ^ 2 + R / 2) * cos θ = (s' ^ 2 + R / 2) * cos θ' ∧ s * √(s ^ 2 + R) * sin θ = s' * √(s' ^ 2 + R) * sin θ'
    --> ⊢ θ = θ' ∧ s = s'
    obtain ⟨a, b⟩ := dist_sq hR.le θ s
    --> a : √((s * √(s ^ 2 + R) * sin θ) ^ 2 + ((s ^ 2 + R / 2) * cos θ + R / 2) ^ 2) = s ^ 2 + R / 2 + R * cos θ / 2
    --> b : √((s * √(s ^ 2 + R) * sin θ) ^ 2 + ((s ^ 2 + R / 2) * cos θ - R / 2) ^ 2) = s ^ 2 + R / 2 - R * cos θ / 2
    obtain ⟨c, d⟩ := dist_sq hR.le θ' s'
    --> c : √((s' * √(s' ^ 2 + R) * sin θ') ^ 2 + ((s' ^ 2 + R / 2) * cos θ' + R / 2) ^ 2) = s' ^ 2 + R / 2 + R * cos θ' / 2
    --> d : √((s' * √(s' ^ 2 + R) * sin θ') ^ 2 + ((s' ^ 2 + R / 2) * cos θ' - R / 2) ^ 2) = s' ^ 2 + R / 2 - R * cos θ' / 2
    rw [h.1, h.2] at a b
    --> a : √((s' * √(s' ^ 2 + R) * sin θ') ^ 2 + ((s' ^ 2 + R / 2) * cos θ' + R / 2) ^ 2) = s ^ 2 + R / 2 + R * cos θ / 2
    --> b : √((s' * √(s' ^ 2 + R) * sin θ') ^ 2 + ((s' ^ 2 + R / 2) * cos θ' - R / 2) ^ 2) = s ^ 2 + R / 2 - R * cos θ / 2
    exact ⟨injOn_cos (Ioo_subset_Icc_self h1) (Ioo_subset_Icc_self h3) (mul_left_cancel₀ hR.ne' (by linarith)),
      (sq_eq_sq₀ h2.le h4.le).1 (by linarith)⟩
  --> ⊢ SurjOn … (Ioo 0 π ×ˢ Ioi 0) (univ ×ˢ Ioi 0)
  · rintro ⟨z, r⟩ ⟨-, (hr : 0 < r)⟩
    --> z r : ℝ;  hr : 0 < r
    --> ⊢ (z, r) ∈ (fun p => ((p.2 ^ 2 + R / 2) * cos p.1, p.2 * √(p.2 ^ 2 + R) * sin p.1)) '' Ioo 0 π ×ˢ Ioi 0
    obtain ⟨t, ht, e⟩ : ∃ t > 0, t ^ 2 + (R ^ 2 / 4 - r ^ 2 - z ^ 2) * t = r ^ 2 * R ^ 2 / 4 := by
      generalize R ^ 2 / 4 - r ^ 2 - z ^ 2 = b
      --> b : ℝ  ⊢ ∃ t > 0, t ^ 2 + b * t = r ^ 2 * R ^ 2 / 4
      have h1 : b < √(b ^ 2 + r ^ 2 * R ^ 2) := lt_sqrt_of_sq_lt (lt_add_of_pos_right _ (by positivity))
      have h2 := sq_sqrt (by positivity : 0 ≤ b ^ 2 + r ^ 2 * R ^ 2)
      --> h2 : √(b ^ 2 + r ^ 2 * R ^ 2) ^ 2 = b ^ 2 + r ^ 2 * R ^ 2
      exact ⟨(√(b ^ 2 + r ^ 2 * R ^ 2) - b) / 2, by linarith, by linarith⟩
    obtain ⟨s, hs, rfl⟩ : ∃ s > 0, t = s ^ 2 * (s ^ 2 + R) := by
      have h1 : R / 2 < √(t + (R / 2) ^ 2) := lt_sqrt_of_sq_lt (by linarith)
      have h2 := sq_sqrt (by positivity : 0 ≤ t + (R / 2) ^ 2)
      --> h2 : √(t + (R / 2) ^ 2) ^ 2 = t + (R / 2) ^ 2
      refine ⟨√(√(t + (R / 2) ^ 2) - R / 2), sqrt_pos.2 (by linarith), ?_⟩
      --> ⊢ t = √(√(t + (R / 2) ^ 2) - R / 2) ^ 2 * (√(√(t + (R / 2) ^ 2) - R / 2) ^ 2 + R)
      rw [sq_sqrt (by linarith)]; /-> ⊢ t = (√(t + (R / 2) ^ 2) - R / 2) * (√(t + (R / 2) ^ 2) - R / 2 + R) -/ linarith
    have h1 : 1 - (z / (s ^ 2 + R / 2)) ^ 2 = (r / (s * √(s ^ 2 + R))) ^ 2 := by
      rw [div_pow r, mul_pow, sq_sqrt (by positivity)]; field_simp; /-> ⊢ s ^ 2 * ((s ^ 2 * 2 + R) ^ 2 - z ^ 2 * 2 ^ 2) * (s ^ 2 + R) = (s ^ 2 * 2 + R) ^ 2 * r ^ 2 -/ linarith
    have h2 := abs_lt.1 ((sq_lt_one_iff_abs_lt_one _).1 (sub_pos.1 (h1 ▸ (by positivity : 0 < (r / (s * √(s ^ 2 + R))) ^ 2))))
    --> h2 : -1 < z / (s ^ 2 + R / 2) ∧ z / (s ^ 2 + R / 2) < 1
    refine ⟨(arccos (z / (s ^ 2 + R / 2)), s), ⟨⟨arccos_pos.2 h2.2, arccos_lt_pi.2 h2.1⟩, hs⟩, ?_⟩
    --> ⊢ … (arccos (z / (s ^ 2 + R / 2)), s) = (z, r)
    simp only [cos_arccos h2.1.le h2.2.le, sin_arccos, h1, Prod.mk.injEq]
    --> ⊢ (s ^ 2 + R / 2) * (z / (s ^ 2 + R / 2)) = z ∧ s * √(s ^ 2 + R) * √((r / (s * √(s ^ 2 + R))) ^ 2) = r
    rw [sqrt_sq (by positivity)]
    --> ⊢ (s ^ 2 + R / 2) * (z / (s ^ 2 + R / 2)) = z ∧ s * √(s ^ 2 + R) * (r / (s * √(s ^ 2 + R))) = r
    have : 0 < √(s ^ 2 + R) := by positivity
    constructor <;> field_simp

def wgt (R θ s : ℝ) : ℝ := s * sin θ * (R ^ 2 * (s ^ 2 * (s ^ 2 + R) + R ^ 2 * sin θ ^ 2 / 4))
def Chart (A B C : Set ℝ) (w : ℝ → ℝ → ℝ → ℝ) (c : ℝ → ℝ → ℝ → E6) : Prop :=
  ∃ K : ℝ≥0∞, K ≠ 0 ∧ K ≠ ⊤ ∧ ∀ F : E6 → ℝ≥0∞, Measurable F → Invar F →
    ∫⁻ x, F x = K * ∫⁻ a in A, ∫⁻ b in B, ∫⁻ d in C, .ofReal (w a b d) * F (c a b d)

lemma chart1 : Chart (Ioi 0) (Ioo 0 π) (Ioi 0) wgt cfg := by
  obtain ⟨K, k0, k1, hK⟩ := radial
  --> K : ℝ≥0∞;  k0 : K ≠ 0;  k1 : K ≠ ∞
  --> hK : ∀ (g : ℝ → ℝ≥0∞), Measurable g → ∫⁻ (y : Space), g ‖y‖ = K * ∫⁻ (r : ℝ) in Ioi 0, ENNReal.ofReal (r ^ 2) * g r
  refine ⟨K * .ofReal (4 * π), mul_ne_zero k0 (by simp [pi_pos]), by finiteness, fun F hF hI => ?_⟩
  --> F : E6 → ℝ≥0∞;  hF : Measurable F;  hI : Invar F
  --> ⊢ ∫⁻ (x : E6), F x = K * ENNReal.ofReal (4 * π) * ∫⁻ (a : ℝ) in Ioi 0, ∫⁻ (b : ℝ) in Ioo 0 π, ∫⁻ (d : ℝ) in Ioi 0, ENNReal.ofReal (wgt a b d) * F (cfg a b d)
  have h1 : ∫⁻ x, F x = ∫⁻ w, ∫⁻ y, F (jac w y) := by
    have h := (volume_preserving_finTwoArrow Space).symm.comp (measurePreserving_add_prod (volume : Measure Space) volume)
    --> h : MeasurePreserving (⇑MeasurableEquiv.finTwoArrow.symm ∘ fun z => (z.1 + z.2, z.2)) (volume.prod volume) volume
    rw [← h.lintegral_comp hF, lintegral_prod _ (by exact (hF.comp h.measurable).aemeasurable)]
    --> ⊢ ∫⁻ (x : Space) (y : Space), F ((⇑MeasurableEquiv.finTwoArrow.symm ∘ fun z => (z.1 + z.2, z.2)) (x, y)) = …
    congr 1; ext w
    --> w : Space  ⊢ ∫⁻ (y : Space), F (… (w, y)) = ∫⁻ (y : Space), F (jac w y)
    rw [← lintegral_add_right_eq_self _ ((-1 / 2 : ℝ) • w)]
    --> ⊢ ∫⁻ (x : Space), F (… (w, x + (-1 / 2) • w)) ∂volume = ∫⁻ (y : Space), F (jac w y)
    congr 1; ext y; congr 1; funext i
    --> y : Space;  i : Fin 2
    --> ⊢ (⇑MeasurableEquiv.finTwoArrow.symm ∘ fun z => (z.1 + z.2, z.2)) (w, y + (-1 / 2) • w) i = jac w y i
    fin_cases i <;> simp [jac]; /-> ⊢ w + (y + (-1 / 2) • w) = y + 2⁻¹ • w -/ module
  have h2 : ∀ w, ∫⁻ y, F (jac w y) = ∫⁻ y, F (jac (‖w‖ • ee 2) y) := by
    intro w
    --> w : Space
    obtain ⟨R, hR⟩ : ∃ R : Space ≃ₗᵢ[ℝ] Space, R w = ‖w‖ • ee 2 := ⟨_, Submodule.reflection_sub (by simp [norm_smul, ee])⟩
    rw [← R.measurePreserving.lintegral_comp (f := fun y => F (jac (‖w‖ • ee 2) y)) (by unfold jac; /-> ⊢ Measurable fun y => F fun i => y + ![1 / 2, -1 / 2] i • ‖w‖ • ee 2 -/ fun_prop)]
    --> ⊢ ∫⁻ (y : Space), F (jac w y) = ∫⁻ (a : Space), F (jac (‖w‖ • ee 2) (R a)) ∂volume
    simp only [← hR, ← jac_rot, hI R]
  rw [h1, funext h2, hK (fun R => ∫⁻ y, F (jac (R • ee 2) y)) (Measurable.lintegral_prod_right (by unfold jac; /-> ⊢ Measurable (Function.uncurry fun R y => F fun i => y + ![1 / 2, -1 / 2] i • R • ee 2) -/ fun_prop)),
    mul_assoc, ← lintegral_const_mul' (.ofReal _) _ ENNReal.ofReal_ne_top]
  --> ⊢ K * ∫⁻ (r : ℝ) in Ioi 0, ENNReal.ofReal (r ^ 2) * ∫⁻ (y : Space), F (jac (r • ee 2) y) = K * ∫⁻ (a : ℝ) in Ioi 0, ENNReal.ofReal (4 * π) * …
  congr 1
  --> ⊢ ∫⁻ (r : ℝ) in Ioi 0, ENNReal.ofReal (r ^ 2) * ∫⁻ (y : Space), F (jac (r • ee 2) y) = ∫⁻ (a : ℝ) in Ioi 0, ENNReal.ofReal (4 * π) * ∫⁻ (b : ℝ) in Ioo 0 π, ∫⁻ (d : ℝ) in Ioi 0, ENNReal.ofReal (wgt a b d) * F (cfg a b d)
  refine setLIntegral_congr_fun measurableSet_Ioi fun R (hR : 0 < R) => ?_
  --> R : ℝ;  hR : 0 < R
  --> ⊢ ENNReal.ofReal (R ^ 2) * ∫⁻ (y : Space), F (jac (R • ee 2) y) = ENNReal.ofReal (4 * π) * ∫⁻ (b : ℝ) in Ioo 0 π, ∫⁻ (d : ℝ) in Ioi 0, ENNReal.ofReal (wgt R b d) * F (cfg R b d)
  rw [cylinder (by unfold jac; fun_prop), ← setLIntegral_univ,
    cov2 measurableSet_Ioo measurableSet_Ioi (fun θ s => (s ^ 2 + R / 2) * cos θ) (fun θ s => s * √(s ^ 2 + R) * sin θ)
      (fun θ s => (s ^ 2 + R / 2) * -sin θ) (fun θ s => 2 * s * cos θ) (fun θ s => s * √(s ^ 2 + R) * cos θ)
      (fun θ s => (1 * √(s ^ 2 + R) + s * (2 * s / (2 * √(s ^ 2 + R)))) * sin θ)
      (fun θ s => 2 * (s ^ 2 * (s ^ 2 + R) + R ^ 2 * sin θ ^ 2 / 4) / √(s ^ 2 + R)) _ (spheroidal_bij hR) _
      (by unfold jac; fun_prop) (by unfold jac; /-> ⊢ Measurable fun p => ENNReal.ofReal (2 * (p.2 ^ 2 * (p.2 ^ 2 + R) + R ^ 2 * sin p.1 ^ 2 / 4) / √(p.2 ^ 2 + R)) * (ENNReal.ofReal (p.2 * √(p.2 ^ 2 + R) * sin p.1) * F fun i => (p.2 * √(p.2 ^ 2 + R) * sin p.1) • ee 0 + ((p.2 ^ 2 + R / 2) * cos p.1) • ee 2 + ![1 / 2, -1 / 2] i • R • ee 2) -/ fun_prop)]
  --> ⊢ ENNReal.ofReal (R ^ 2) * (ENNReal.ofReal (2 * π) * ∫⁻ (a : ℝ) in Ioo 0 π, ∫⁻ (b : ℝ) in Ioi 0, ENNReal.ofReal (2 * (b ^ 2 * (b ^ 2 + R) + R ^ 2 * sin a ^ 2 / 4) / √(b ^ 2 + R)) * (ENNReal.ofReal (b * √(b ^ 2 + R) * sin a) * F (jac (R • ee 2) ((b * √(b ^ 2 + R) * sin a) • ee 0 + ((b ^ 2 + R / 2) * cos a) • ee 2)))) = …
  · simp only [← lintegral_const_mul' (.ofReal _) _ ENNReal.ofReal_ne_top]
    congr 1; ext θ; congr 1; ext s
    --> θ s : ℝ
    --> ⊢ ENNReal.ofReal (R ^ 2) * (ENNReal.ofReal (2 * π) * (ENNReal.ofReal (2 * (s ^ 2 * (s ^ 2 + R) + R ^ 2 * sin θ ^ 2 / 4) / √(s ^ 2 + R)) * (ENNReal.ofReal (s * √(s ^ 2 + R) * sin θ) * F (jac (R • ee 2) ((s * √(s ^ 2 + R) * sin θ) • ee 0 + ((s ^ 2 + R / 2) * cos θ) • ee 2))))) = ENNReal.ofReal (4 * π) * (ENNReal.ofReal (wgt R θ s) * F (cfg R θ s))
    have : 0 < √(s ^ 2 + R) := by positivity
    simp only [← mul_assoc]
    --> ⊢ ENNReal.ofReal (R ^ 2) * ENNReal.ofReal (2 * π) * … * … * … = ENNReal.ofReal (4 * π) * ENNReal.ofReal (wgt R θ s) * F (cfg R θ s)
    rw [← ENNReal.ofReal_mul (by positivity), ← ENNReal.ofReal_mul (by positivity), ← ENNReal.ofReal_mul (by positivity),
      ← ENNReal.ofReal_mul (by positivity)]
    --> ⊢ ENNReal.ofReal (R ^ 2 * (2 * π) * … * (s * √(s ^ 2 + R) * sin θ)) * … = ENNReal.ofReal (4 * π * wgt R θ s) * F (cfg R θ s)
    congr 2; unfold wgt; field_simp; /-> ⊢ 2 ^ 2 * s * sin θ * (s ^ 2 * (s ^ 2 + R) * 4 + R ^ 2 * sin θ ^ 2) = s * sin θ * 4 * (s ^ 2 * (s ^ 2 + R) * 4 + R ^ 2 * sin θ ^ 2) -/ ring
  · intro θ _ s _
    --> θ : ℝ;  a✝¹ : θ ∈ Ioo 0 π;  s : ℝ;  a✝ : s ∈ Ioi 0  ⊢ (long)
    have h0 : 0 < s ^ 2 + R := by positivity
    have hs : HasDerivAt (fun s : ℝ => s ^ 2) (2 * s) s := by simpa using hasDerivAt_pow 2 s
    refine ⟨by fun_prop (disch := exact h0.ne'), (hasDerivAt_cos θ).const_mul _, (hs.add_const _).mul_const _,
      (hasDerivAt_sin θ).const_mul _, ((hasDerivAt_id' s).mul ((hs.add_const R).sqrt h0.ne')).mul_const _, ?_⟩
    --> ⊢ |(s ^ 2 + R / 2) * -sin θ * ((1 * √(s ^ 2 + R) + s * (2 * s / (2 * √(s ^ 2 + R)))) * sin θ) - 2 * s * cos θ * (s * √(s ^ 2 + R) * cos θ)| = 2 * (s ^ 2 * (s ^ 2 + R) + R ^ 2 * sin θ ^ 2 / 4) / √(s ^ 2 + R)
    rw [abs_eq (by positivity)]; right
    --> ⊢ … = -(… / √(s ^ 2 + R))
    have := sqrt_pos.2 h0
    --> this : 0 < √(s ^ 2 + R)
    field_simp; rw [sq_sqrt h0.le, cos_sq']; /-> ⊢ (-((s ^ 2 * 2 + R) * sin θ ^ 2 * (s ^ 2 + R + s ^ 2)) - s ^ 2 * 2 ^ 2 * (s ^ 2 + R) * (1 - sin θ ^ 2)) * 4 = -(2 ^ 2 * (s ^ 2 * (s ^ 2 + R) * 4 + R ^ 2 * sin θ ^ 2)) -/ ring
  --> ⊢ ∀ (φ : ℝ) (y : Space), F (jac (R • ee 2) (rot 0 1 φ y)) = F (jac (R • ee 2) y)
  · intro φ y
    --> φ : ℝ;  y : Space
    obtain ⟨Q, hQ⟩ := exists_rot (by decide : (0 : Fin 3) ≠ 1) φ
    --> Q : Space ≃ₗᵢ[ℝ] Space;  hQ : ⇑Q = rot 0 1 φ
    rw [← hI Q (jac _ y), jac_rot, hQ]; congr 2
    --> ⊢ R • ee 2 = rot 0 1 φ (R • ee 2)
    simp [rot, ee_apply]

lemma chart2 {k : ℝ} (hk : 0 < k) : Chart (Ioi 0) (Ioo 0 π) (Ioo 0 1)
    (fun S θ w => k * √S * wgt (S * (1 - w ^ 2)) θ (k * √S * w)) (fun S θ w => cfg (S * (1 - w ^ 2)) θ (k * √S * w)) := by
  obtain ⟨K, k0, k1, hK⟩ := chart1
  --> K : ℝ≥0∞;  k0 : K ≠ 0;  k1 : K ≠ ∞
  --> hK : ∀ (F : E6 → ℝ≥0∞), Measurable F → Invar F → ∫⁻ (x : E6), F x = K * ∫⁻ (a : ℝ) in Ioi 0, ∫⁻ (b : ℝ) in Ioo 0 π, ∫⁻ (d : ℝ) in Ioi 0, ENNReal.ofReal (wgt a b d) * F (cfg a b d)
  refine ⟨K, k0, k1, fun F hF hI => ?_⟩
  --> F : E6 → ℝ≥0∞;  hF : Measurable F;  hI : Invar F
  --> ⊢ ∫⁻ (x : E6), F x = K * ∫⁻ (a : ℝ) in Ioi 0, ∫⁻ (b : ℝ) in Ioo 0 π, ∫⁻ (d : ℝ) in Ioo 0 1, ENNReal.ofReal (… a b d) * F ((fun S θ w => …) a b d)
  rw [hK F hF hI]; congr 1
  --> ⊢ ∫⁻ (a : ℝ) in Ioi 0, ∫⁻ (b : ℝ) in Ioo 0 π, ∫⁻ (d : ℝ) in Ioi 0, ENNReal.ofReal (wgt a b d) * F (cfg a b d) = …
  rw [lintegral_lintegral_swap, eq_comm, lintegral_lintegral_swap, eq_comm]
  rotate_left
  --> ⊢ AEMeasurable (Function.uncurry fun a b => …) ((volume.restrict (Ioi 0)).prod (volume.restrict (Ioo 0 π)))
  iterate 2 exact (Measurable.lintegral_prod_right (by unfold wgt cfg pos jac; fun_prop)).aemeasurable
  --> ⊢ ∫⁻ (y : ℝ) in Ioo 0 π, ∫⁻ (x : ℝ) (d : ℝ) in Ioi 0, ENNReal.ofReal (wgt x y d) * F (cfg x y d) = ∫⁻ (y : ℝ) in Ioo 0 π, ∫⁻ (x : ℝ) in Ioi 0, ∫⁻ (d : ℝ) in Ioo 0 1, ENNReal.ofReal (… x y d) * F (… x y d)
  congr 1; ext θ
  --> θ : ℝ
  --> ⊢ ∫⁻ (x : ℝ) (d : ℝ) in Ioi 0, ENNReal.ofReal (wgt x θ d) * F (cfg x θ d) = ∫⁻ (x : ℝ) in Ioi 0, ∫⁻ (d : ℝ) in Ioo 0 1, ENNReal.ofReal (… x θ d) * F (… x θ d)
  rw [cov2 (A := Ioi 0) (B := Ioo 0 1) measurableSet_Ioi measurableSet_Ioo (fun S w => S * (1 - w ^ 2)) (fun S w => k * √S * w)
    (fun S w => 1 * (1 - w ^ 2)) (fun S w => S * -(2 * w)) (fun S w => k * (1 / (2 * √S)) * w) (fun S w => k * √S * 1)
    (fun S w => k * √S) _ _ _ (by unfold wgt cfg pos jac; fun_prop) (by unfold wgt cfg pos jac; fun_prop)]
  --> ⊢ ∫⁻ (a : ℝ) in Ioi 0, ∫⁻ (b : ℝ) in Ioo 0 1, ENNReal.ofReal (k * √a) * (ENNReal.ofReal (wgt (a * (1 - b ^ 2)) θ (k * √a * b)) * F (cfg (a * (1 - b ^ 2)) θ (k * √a * b))) = …
  · congr 1; ext S; congr 1; ext w
    --> S w : ℝ
    --> ⊢ ENNReal.ofReal (k * √S) * (ENNReal.ofReal (wgt (S * (1 - w ^ 2)) θ (k * √S * w)) * F (cfg (S * (1 - w ^ 2)) θ (k * √S * w))) = ENNReal.ofReal (… S θ w) * F (… S θ w)
    rw [← mul_assoc, ← ENNReal.ofReal_mul (by positivity)]
  --> ⊢ ∀ a ∈ Ioi 0, ∀ b ∈ Ioo 0 1, DifferentiableAt ℝ (fun p => (p.1 * (1 - p.2 ^ 2), k * √p.1 * p.2)) (a, b) ∧ HasDerivAt (fun x => x * (1 - b ^ 2)) (1 * (1 - b ^ 2)) a ∧ HasDerivAt (fun w => a * (1 - w ^ 2)) (a * -(2 * b)) b ∧ HasDerivAt (fun x => k * √x * b) (k * (1 / (2 * √a)) * b) a ∧ HasDerivAt (fun w => k * √a * w) (k * √a * 1) b ∧ |1 * (1 - b ^ 2) * (k * √a * 1) - a * -(2 * b) * (k * (1 / (2 * √a)) * b)| = k * √a
  · intro S (hS : 0 < S) w _
    --> S : ℝ;  hS : 0 < S;  w : ℝ;  a✝ : w ∈ Ioo 0 1
    --> ⊢ DifferentiableAt ℝ … (S, w) ∧ HasDerivAt (fun x => x * (1 - w ^ 2)) (1 * (1 - w ^ 2)) S ∧ HasDerivAt (fun w => S * (1 - w ^ 2)) (S * -(2 * w)) w ∧ HasDerivAt (fun x => k * √x * w) (k * (1 / (2 * √S)) * w) S ∧ HasDerivAt (fun w => k * √S * w) (k * √S * 1) w ∧ |1 * (1 - w ^ 2) * (k * √S * 1) - S * -(2 * w) * (k * (1 / (2 * √S)) * w)| = k * √S
    have hs : HasDerivAt (fun s : ℝ => s ^ 2) (2 * w) w := by simpa using hasDerivAt_pow 2 w
    refine ⟨by fun_prop (disch := exact hS.ne'), (hasDerivAt_id' S).mul_const _, (hs.const_sub 1).const_mul _,
      ((hasDerivAt_sqrt hS.ne').const_mul k).mul_const w, (hasDerivAt_id' w).const_mul _, ?_⟩
    --> ⊢ |1 * (1 - w ^ 2) * (k * √S * 1) - S * -(2 * w) * (k * (1 / (2 * √S)) * w)| = k * √S
    rw [abs_eq (by positivity)]; left
    --> ⊢ 1 * (1 - w ^ 2) * (k * √S * 1) - S * -(2 * w) * (k * (1 / (2 * √S)) * w) = k * √S
    have := sqrt_pos.2 hS
    --> this : 0 < √S
    field_simp; rw [sq_sqrt hS.le]; /-> ⊢ (1 - w ^ 2) * S - -(w ^ 2 * S) = S -/ ring
  --> ⊢ BijOn (fun p => (p.1 * (1 - p.2 ^ 2), k * √p.1 * p.2)) (Ioi 0 ×ˢ Ioo 0 1) (Ioi 0 ×ˢ Ioi 0)
  · refine ⟨?_, ?_, ?_⟩
    --> ⊢ MapsTo (fun p => (p.1 * (1 - p.2 ^ 2), k * √p.1 * p.2)) (Ioi 0 ×ˢ Ioo 0 1) (Ioi 0 ×ˢ Ioi 0)
    · rintro ⟨S, w⟩ ⟨(h1 : 0 < S), (h2 : 0 < w), (h3 : w < 1)⟩
      --> S w : ℝ;  h1 : 0 < S;  h2 : 0 < w;  h3 : w < 1
      --> ⊢ (fun p => (p.1 * (1 - p.2 ^ 2), k * √p.1 * p.2)) (S, w) ∈ Ioi 0 ×ˢ Ioi 0
      exact ⟨mul_pos h1 (by nlinarith), by simp only [mem_Ioi]; /-> ⊢ 0 < k * √S * w -/ positivity⟩
    --> ⊢ InjOn (fun p => (p.1 * (1 - p.2 ^ 2), k * √p.1 * p.2)) (Ioi 0 ×ˢ Ioo 0 1)
    · rintro ⟨S, w⟩ ⟨(h1 : 0 < S), -⟩ ⟨S', w'⟩ ⟨(h2 : 0 < S'), -⟩ h
      --> S w : ℝ;  h1 : 0 < S;  S' w' : ℝ;  h2 : 0 < S'
      --> h : (fun p => (p.1 * (1 - p.2 ^ 2), k * √p.1 * p.2)) (S, w) = (fun p => (p.1 * (1 - p.2 ^ 2), k * √p.1 * p.2)) (S', w')
      --> ⊢ (S, w) = (S', w')
      simp only [Prod.mk.injEq, mul_assoc, mul_right_inj' hk.ne'] at h ⊢
      --> h : S * (1 - w ^ 2) = S' * (1 - w' ^ 2) ∧ √S * w = √S' * w'  ⊢ S = S' ∧ w = w'
      have h3 := congrArg (· ^ 2) h.2
      --> h3 : (√S * w) ^ 2 = (√S' * w') ^ 2
      simp only [mul_pow, sq_sqrt h1.le, sq_sqrt h2.le] at h3
      --> h3 : S * w ^ 2 = S' * w' ^ 2
      obtain rfl : S = S' := by linarith [h.1]
      --> ⊢ S = S ∧ w = w'
      exact ⟨rfl, mul_left_cancel₀ (by positivity) h.2⟩
    --> ⊢ SurjOn (fun p => (p.1 * (1 - p.2 ^ 2), k * √p.1 * p.2)) (Ioi 0 ×ˢ Ioo 0 1) (Ioi 0 ×ˢ Ioi 0)
    · rintro ⟨R, s⟩ ⟨(h1 : 0 < R), (h2 : 0 < s)⟩
      --> R s : ℝ;  h1 : 0 < R;  h2 : 0 < s
      --> ⊢ (R, s) ∈ (fun p => (p.1 * (1 - p.2 ^ 2), k * √p.1 * p.2)) '' Ioi 0 ×ˢ Ioo 0 1
      have h0 : 0 < R + (s / k) ^ 2 := by positivity
      have h3 := sqrt_pos.2 h0
      --> h3 : 0 < √(R + (s / k) ^ 2)
      refine ⟨(R + (s / k) ^ 2, s / k / √(R + (s / k) ^ 2)), ⟨h0, by positivity,
        (div_lt_one h3).2 (lt_sqrt_of_sq_lt (by linarith))⟩, ?_⟩
      --> ⊢ (fun p => (p.1 * (1 - p.2 ^ 2), k * √p.1 * p.2)) (R + (s / k) ^ 2, s / k / √(R + (s / k) ^ 2)) = (R, s)
      simp only [Prod.mk.injEq]
      --> ⊢ (R + (s / k) ^ 2) * (1 - (s / k / √(R + (s / k) ^ 2)) ^ 2) = R ∧ k * √(R + (s / k) ^ 2) * (s / k / √(R + (s / k) ^ 2)) = s
      rw [div_pow (s / k), sq_sqrt h0.le]
      --> ⊢ (R + (s / k) ^ 2) * (1 - (s / k) ^ 2 / (R + (s / k) ^ 2)) = R ∧ …
      generalize √(R + (s / k) ^ 2) = t at *
      --> t : ℝ;  h3 : 0 < t
      --> ⊢ (R + (s / k) ^ 2) * (1 - (s / k) ^ 2 / (R + (s / k) ^ 2)) = R ∧ k * t * (s / k / t) = s
      constructor <;> field_simp; /-> ⊢ R * k ^ 2 + s ^ 2 - s ^ 2 = R * k ^ 2 -/ ring

lemma Chart.real {A B C w c} (h : Chart A B C w c) (hS : MeasurableSet (A ×ˢ B ×ˢ C))
    (hw : Measurable fun p : P3 => w p.1 p.2.1 p.2.2) (hc : Measurable fun p : P3 => c p.1 p.2.1 p.2.2)
    (h0 : ∀ p ∈ A ×ˢ B ×ˢ C, 0 ≤ w p.1 p.2.1 p.2.2) :
    ∃ K : ℝ, 0 < K ∧ ∀ F : E6 → ℝ, Measurable F → Invar F →
      ∫ x, F x = K * ∫ p in A ×ˢ B ×ˢ C, w p.1 p.2.1 p.2.2 * F (c p.1 p.2.1 p.2.2) := by
  obtain ⟨K, k0, k1, hK⟩ := h
  --> K : ℝ≥0∞;  k0 : K ≠ 0;  k1 : K ≠ ∞
  --> hK : ∀ (F : E6 → ℝ≥0∞), Measurable F → Invar F → ∫⁻ (x : E6), F x = K * ∫⁻ (a : ℝ) in A, ∫⁻ (b : ℝ) in B, ∫⁻ (d : ℝ) in C, ENNReal.ofReal (w a b d) * F (c a b d)
  refine ⟨K.toReal, ENNReal.toReal_pos k0 k1, fun F hF hI => ?_⟩
  --> F : E6 → ℝ;  hF : Measurable F;  hI : Invar F
  --> ⊢ ∫ (x : E6), F x = K.toReal * ∫ (p : ℝ × ℝ × ℝ) in A ×ˢ B ×ˢ C, w p.1 p.2.1 p.2.2 * F (c p.1 p.2.1 p.2.2)
  have hFc : Measurable fun p : P3 => F (c p.1 p.2.1 p.2.2) := hF.comp hc
  have e : Measure.map F volume = K • Measure.map (fun p : P3 => F (c p.1 p.2.1 p.2.2))
      ((volume.restrict (A ×ˢ B ×ˢ C)).withDensity fun p => .ofReal (w p.1 p.2.1 p.2.2)) := by
    refine Measure.ext_of_lintegral _ fun g hg => ?_
    --> g : ℝ → ℝ≥0∞;  hg : Measurable g  ⊢ ∫⁻ (a : ℝ), g a ∂Measure.map F volume = ∫⁻ (a : ℝ), g a ∂…
    have hm : Measurable fun p : P3 => .ofReal (w p.1 p.2.1 p.2.2) * g (F (c p.1 p.2.1 p.2.2)) :=
      hw.ennreal_ofReal.mul (hg.comp hFc)
    rw [lintegral_map hg hF, hK (fun x => g (F x)) (hg.comp hF) (fun R x => congrArg g (hI R x)), lintegral_smul_measure,
      lintegral_map hg hFc, lintegral_withDensity_eq_lintegral_mul _ hw.ennreal_ofReal (by exact hg.comp hFc)]
    --> ⊢ K * ∫⁻ (a : ℝ) in A, ∫⁻ (b : ℝ) in B, ∫⁻ (d : ℝ) in C, ENNReal.ofReal (w a b d) * g (F (c a b d)) = K • ∫⁻ (a : P3) in A ×ˢ B ×ˢ C, ((fun x => ENNReal.ofReal (w x.1 x.2.1 x.2.2)) * fun a => g (F (c a.1 a.2.1 a.2.2))) a ∂volume
    simp only [Pi.mul_apply, smul_eq_mul]
    --> ⊢ … = K * ∫⁻ (a : P3) in A ×ˢ B ×ˢ C, ENNReal.ofReal (w a.1 a.2.1 a.2.2) * g (F (c a.1 a.2.1 a.2.2)) ∂volume
    rw [Measure.volume_eq_prod, setLIntegral_prod _ hm.aemeasurable]
    --> ⊢ … = K * ∫⁻ (x : ℝ) in A, ∫⁻ (y : ℝ × ℝ) in B ×ˢ C, ENNReal.ofReal (w (x, y).1 (x, y).2.1 (x, y).2.2) * g (F (c (x, y).1 (x, y).2.1 (x, y).2.2)) ∂volume ∂volume
    congr 2; ext a
    --> a : ℝ
    --> ⊢ … = ∫⁻ (y : ℝ × ℝ) in B ×ˢ C, ENNReal.ofReal (w (a, y).1 (a, y).2.1 (a, y).2.2) * g (F (c (a, y).1 (a, y).2.1 (a, y).2.2)) ∂volume
    exact (setLIntegral_prod _ (hm.comp (measurable_prodMk_left (x := a))).aemeasurable).symm
  have := congrArg (fun μ => ∫ t : ℝ, t ∂μ) e
  --> this : ∫ (t : ℝ), t ∂Measure.map F volume = ∫ (t : ℝ), t ∂K • Measure.map (fun p => F (c p.1 p.2.1 p.2.2)) ((volume.restrict (A ×ˢ B ×ˢ C)).withDensity fun p => ENNReal.ofReal (w p.1 p.2.1 p.2.2))
  simp only [integral_smul_measure] at this
  --> this : ∫ (t : ℝ), t ∂Measure.map F volume = K.toReal • ∫ (t : ℝ), t ∂…
  rw [integral_map hF.aemeasurable (by fun_prop), integral_map hFc.aemeasurable (by fun_prop),
    integral_withDensity_eq_integral_toReal_smul hw.ennreal_ofReal (by simp)] at this
  --> this : ∫ (x : E6), F x ∂volume = K.toReal • ∫ (x : P3) in A ×ˢ B ×ˢ C, (ENNReal.ofReal (w x.1 x.2.1 x.2.2)).toReal • F (c x.1 x.2.1 x.2.2) ∂volume
  rw [this, smul_eq_mul]; congr 1
  --> ⊢ ∫ (x : P3) in A ×ˢ B ×ˢ C, (ENNReal.ofReal (w x.1 x.2.1 x.2.2)).toReal • F (c x.1 x.2.1 x.2.2) ∂volume = …
  exact setIntegral_congr_fun hS fun p hp => by simp [h0 p hp]

end Mu
end

/-! ## Hardy and Poincaré inequalities, and a separable model with `n` negative directions -/
noncomputable section
open MeasureTheory Filter Topology Set Real intervalIntegral
namespace Mu

lemma hardy {l r : ℝ} (hlr : l ≤ r) {G G' P P' y y' p q : ℝ → ℝ}
    (hd : ∀ x ∈ Icc l r, HasDerivAt G (G' x) x ∧ HasDerivAt P (P' x) x ∧ HasDerivAt y (y' x) x)
    (hn : ∀ x ∈ Icc l r, y x = 0 → G x = 0 ∧ y' x ≠ 0)
    (hi : ∀ x ∈ Ioo l r, 0 < p x ∧ p x * (P' x * y x - P x * y' x + q x * y x ^ 2) + P x ^ 2 ≤ 0)
    (hc : ContinuousOn (fun x => p x * G' x ^ 2 - q x * G x ^ 2) (Icc l r)) :
    P r * G r ^ 2 / y r - P l * G l ^ 2 / y l ≤ ∫ x in l..r, (p x * G' x ^ 2 - q x * G x ^ 2) := by
  have key : ∀ x ∈ Icc l r, ∃ d, HasDerivAt (fun x => P x * G x ^ 2 / y x) d x ∧ (x ∈ Ioo l r → d ≤ p x * G' x ^ 2 - q x * G x ^ 2) := by
    intro x hx
    --> x : ℝ;  hx : x ∈ Icc l r
    obtain ⟨h1, h2, h3⟩ := hd x hx
    --> h1 : HasDerivAt G (G' x) x;  h2 : HasDerivAt P (P' x) x;  h3 : HasDerivAt y (y' x) x
    by_cases h0 : y x = 0
    --> h0 : y x = 0
    · obtain ⟨g0, y0⟩ := hn x hx h0
      --> g0 : G x = 0;  y0 : y' x ≠ 0
      refine ⟨P x * G' x ^ 2 / y' x, ?_, fun h => ?_⟩
      --> ⊢ HasDerivAt (fun x => P x * G x ^ 2 / y x) (P x * G' x ^ 2 / y' x) x
      · refine hasDerivAt_iff_tendsto_slope.2 ((((h2.continuousAt.tendsto.mono_left nhdsWithin_le_nhds).mul
          (h1.tendsto_slope.pow 2)).div h3.tendsto_slope y0).congr' ?_)
        --> ⊢ (fun x_1 => P x_1 * slope G x x_1 ^ 2) / slope y x =ᶠ[𝓝[≠] x] slope (fun x => P x * G x ^ 2 / y x) x
        filter_upwards [self_mem_nhdsWithin] with t ht
        --> t : ℝ;  ht : t ∈ {x}ᶜ
        --> ⊢ ((fun x_1 => P x_1 * slope G x x_1 ^ 2) / slope y x) t = slope (fun x => P x * G x ^ 2 / y x) x t
        have : t - x ≠ 0 := sub_ne_zero.2 ht
        simp only [Pi.div_apply, slope_def_field, g0, h0, sub_zero, div_zero]
        --> ⊢ P t * (G t / (t - x)) ^ 2 / (y t / (t - x)) = P t * G t ^ 2 / y t / (t - x)
        by_cases e : y t = 0
        --> e : y t = 0
        · simp [e]
        --> e : ¬y t = 0
        · field_simp
      --> h : x ∈ Ioo l r  ⊢ P x * G' x ^ 2 / y' x ≤ p x * G' x ^ 2 - q x * G x ^ 2
      · obtain ⟨p0, e⟩ := hi x h
        --> p0 : 0 < p x;  e : p x * (P' x * y x - P x * y' x + q x * y x ^ 2) + P x ^ 2 ≤ 0
        rw [h0, ← div_mul_cancel₀ (P x) y0] at e
        --> e : p x * (P' x * 0 - P x / y' x * y' x * y' x + q x * 0 ^ 2) + (P x / y' x * y' x) ^ 2 ≤ 0
        rw [g0, mul_div_right_comm]
        --> ⊢ P x / y' x * G' x ^ 2 ≤ p x * G' x ^ 2 - q x * 0 ^ 2
        generalize P x / y' x = m at *
        --> m : ℝ;  e : p x * (P' x * 0 - m * y' x * y' x + q x * 0 ^ 2) + (m * y' x) ^ 2 ≤ 0
        --> ⊢ m * G' x ^ 2 ≤ p x * G' x ^ 2 - q x * 0 ^ 2
        have y2 : 0 < y' x ^ 2 := by positivity
        have : m ≤ p x := le_of_not_gt fun k => by nlinarith [mul_pos y2 (mul_pos (p0.trans k) (sub_pos.2 k))]
        nlinarith [sq_nonneg (G' x)]
    --> h0 : ¬y x = 0
    · refine ⟨_, (h2.fun_mul (h1.fun_pow 2)).fun_div h3 h0, fun h => ?_⟩
      --> h : x ∈ Ioo l r
      --> ⊢ ((P' x * G x ^ 2 + P x * (↑2 * G x ^ (2 - 1) * G' x)) * y x - P x * G x ^ 2 * y' x) / y x ^ 2 ≤ p x * G' x ^ 2 - q x * G x ^ 2
      obtain ⟨p0, e⟩ := hi x h
      --> p0 : 0 < p x;  e : p x * (P' x * y x - P x * y' x + q x * y x ^ 2) + P x ^ 2 ≤ 0
      rw [div_le_iff₀ (by positivity)]
      --> ⊢ … - P x * G x ^ 2 * y' x ≤ (p x * G' x ^ 2 - q x * G x ^ 2) * y x ^ 2
      refine le_of_mul_le_mul_left ?_ p0
      --> ⊢ p x * (… - P x * G x ^ 2 * y' x) ≤ p x * ((p x * G' x ^ 2 - q x * G x ^ 2) * y x ^ 2)
      simp only [Nat.reduceSub, pow_one, Nat.cast_ofNat]
      --> ⊢ p x * ((P' x * G x ^ 2 + P x * (2 * G x * G' x)) * y x - P x * G x ^ 2 * y' x) ≤ …
      nlinarith [mul_nonneg (sq_nonneg (G x)) (neg_nonneg.2 e), sq_nonneg (p x * G' x * y x - P x * G x)]
  choose! d h1 h2 using key
  --> d : ℝ → ℝ;  h1 : ∀ x ∈ Icc l r, HasDerivAt (fun x => P x * G x ^ 2 / y x) (d x) x
  --> h2 : ∀ x ∈ Icc l r, x ∈ Ioo l r → d x ≤ p x * G' x ^ 2 - q x * G x ^ 2
  exact sub_le_integral_of_hasDeriv_right_of_le hlr (fun x hx => (h1 x hx).continuousAt.continuousWithinAt)
    (fun x hx => (h1 x (Ioo_subset_Icc_self hx)).hasDerivWithinAt) hc.integrableOn_Icc fun x hx => h2 x (Ioo_subset_Icc_self hx) hx

section
variable {f g w : ℝ → ℝ} {a b : ℝ}
lemma iadd (hf : Continuous f) (hg : Continuous g) : ∫ x in a..b, (f x + g x) = (∫ x in a..b, f x) + ∫ x in a..b, g x :=
  integral_add (hf.intervalIntegrable _ _) (hg.intervalIntegrable _ _)
lemma isub (hf : Continuous f) (hg : Continuous g) : ∫ x in a..b, (f x - g x) = (∫ x in a..b, f x) - ∫ x in a..b, g x :=
  integral_sub (hf.intervalIntegrable _ _) (hg.intervalIntegrable _ _)
lemma imono (hab : a ≤ b) (hf : Continuous f) (hg : Continuous g) (h : ∀ x ∈ Ioo a b, f x ≤ g x) :
    ∫ x in a..b, f x ≤ ∫ x in a..b, g x :=
  integral_mono_on_of_le_Ioo hab (hf.intervalIntegrable _ _) (hg.intervalIntegrable _ _) h
lemma variance (hw : Continuous w) (hg : Continuous g) (hf : Continuous f) {m Z : ℝ} (hZ : ∫ x in a..b, w x = Z) (h0 : 0 < Z)
    (h : 0 ≤ ∫ x in a..b, (f x - w x * (g x - m) ^ 2)) :
    ∫ x in a..b, w x * g x ^ 2 ≤ (∫ x in a..b, f x) + (∫ x in a..b, w x * g x) ^ 2 / Z := by
  have e : ∀ x, f x - w x * (g x - m) ^ 2 = f x - w x * g x ^ 2 + 2 * m * (w x * g x) - m ^ 2 * w x := fun x => by ring
  simp only [e] at h
  --> h : 0 ≤ ∫ (x : ℝ) in a..b, f x - w x * g x ^ 2 + 2 * m * (w x * g x) - m ^ 2 * w x
  rw [isub, iadd, isub, intervalIntegral.integral_const_mul, intervalIntegral.integral_const_mul, hZ] at h <;> try fun_prop
  --> h : 0 ≤ (((∫ (x : ℝ) in a..b, f x) - ∫ (x : ℝ) in a..b, w x * g x ^ 2) + 2 * m * ∫ (x : ℝ) in a..b, w x * g x) - m ^ 2 * Z
  generalize ∫ x in a..b, w x * g x = F at *
  --> F : ℝ;  h : 0 ≤ ((∫ (x : ℝ) in a..b, f x) - ∫ (x : ℝ) in a..b, w x * g x ^ 2) + 2 * m * F - m ^ 2 * Z
  --> ⊢ ∫ (x : ℝ) in a..b, w x * g x ^ 2 ≤ (∫ (x : ℝ) in a..b, f x) + F ^ 2 / Z
  have : 2 * m * F - m ^ 2 * Z ≤ F ^ 2 / Z := by rw [le_div_iff₀ h0]; /-> ⊢ (2 * m * F - m ^ 2 * Z) * Z ≤ F ^ 2 -/ nlinarith [sq_nonneg (F - m * Z)]
  linarith
lemma schwarz {u v : ℝ → ℝ} (hab : a ≤ b) (hw : Continuous w) (hg : Continuous g) (hu : Continuous u) (hv : Continuous v) {Z : ℝ}
    (hZ : ∫ x in a..b, w x * v x ≤ Z) (h0 : 0 < Z) (h : ∀ x ∈ Ioo a b, 0 ≤ w x ∧ 0 < u x ∧ 1 ≤ u x * v x) :
    (∫ x in a..b, w x * g x) ^ 2 / Z ≤ ∫ x in a..b, w x * u x * g x ^ 2 := by
  obtain ⟨t, ht⟩ : ∃ t, ∫ x in a..b, w x * g x = t * Z := ⟨_, (div_mul_cancel₀ _ h0.ne').symm⟩
  refine le_trans ?_ (imono (f := fun x => 2 * t * (w x * g x) - t ^ 2 * (w x * v x)) hab (by fun_prop) (by fun_prop) fun x hx => ?_)
  --> ⊢ (∫ (x : ℝ) in a..b, w x * g x) ^ 2 / Z ≤ ∫ (x : ℝ) in a..b, 2 * t * (w x * g x) - t ^ 2 * (w x * v x)
  · rw [isub (by fun_prop) (by fun_prop), intervalIntegral.integral_const_mul, intervalIntegral.integral_const_mul, ht, div_le_iff₀ h0]
    --> ⊢ (t * Z) ^ 2 ≤ (2 * t * (t * Z) - t ^ 2 * ∫ (x : ℝ) in a..b, w x * v x) * Z
    nlinarith [mul_nonneg (mul_nonneg (sq_nonneg t) h0.le) (sub_nonneg.2 hZ)]
  --> x : ℝ;  hx : x ∈ Ioo a b  ⊢ 2 * t * (w x * g x) - t ^ 2 * (w x * v x) ≤ w x * u x * g x ^ 2
  · obtain ⟨h1, h2, h3⟩ := h x hx
    --> h1 : 0 ≤ w x;  h2 : 0 < u x;  h3 : 1 ≤ u x * v x
    refine le_of_mul_le_mul_left ?_ h2
    --> ⊢ u x * (2 * t * (w x * g x) - t ^ 2 * (w x * v x)) ≤ u x * (w x * u x * g x ^ 2)
    nlinarith [mul_nonneg h1 (sq_nonneg (u x * g x - t)), mul_nonneg (mul_nonneg (sq_nonneg t) h1) (sub_nonneg.2 h3)]
end
lemma pderiv {f f' : ℝ → ℝ → ℝ} (hf : Continuous f.uncurry) (hf' : Continuous f'.uncurry)
    (h : ∀ x t, HasDerivAt (f · t) (f' x t) x) (a b x : ℝ) :
    HasDerivAt (fun x => ∫ t in a..b, f x t) (∫ t in a..b, f' x t) x := …  -- left out, as it's proved elsewhere

lemma poincare_theta {g g' : ℝ → ℝ} (hd : ∀ x, HasDerivAt g (g' x) x) (hc : Continuous g') :
    ∫ x in 0..π / 2, sin x * g x ^ 2 ≤ (∫ x in 0..π / 2, sin x / 6 * g' x ^ 2) + (∫ x in 0..π / 2, sin x * g x) ^ 2 / 1 := by
  have hg : Continuous g := continuous_iff_continuousAt.2 fun x => (hd x).continuousAt
  refine variance (m := g (arccos √(1 / 3))) continuous_sin hg (by fun_prop) (by simp) one_pos (le_trans (by simp)
    (hardy (P := fun x => -(sin x ^ 2 * cos x)) (y := fun x => 3 * cos x ^ 2 - 1) (by positivity)
      (fun x _ => ⟨(hd x).sub_const _, (((hasDerivAt_sin x).fun_pow 2).fun_mul (hasDerivAt_cos x)).fun_neg,
        (((hasDerivAt_cos x).fun_pow 2).const_mul 3).sub_const 1⟩) (fun x hx h => ?_) (fun x hx => ?_) (by fun_prop)))
  --> x : ℝ;  hx : x ∈ Icc 0 (π / 2);  h : 3 * cos x ^ 2 - 1 = 0
  --> ⊢ g x - g (arccos √(1 / 3)) = 0 ∧ 3 * (↑2 * cos x ^ (2 - 1) * -sin x) ≠ 0
  · have : 1 / 3 = cos x ^ 2 := by linarith
    rw [this, sqrt_sq (cos_nonneg_of_mem_Icc ⟨by linarith [hx.1, pi_pos], hx.2⟩), arccos_cos hx.1 (by linarith [hx.2, pi_pos])]
    --> ⊢ g x - g x = 0 ∧ 3 * (↑2 * cos x ^ (2 - 1) * -sin x) ≠ 0
    have h1 : cos x ≠ 0 := fun e => by simp [e] at h
    have h2 : sin x ≠ 0 := fun e => by rw [cos_sq', e] at h; /-> h : 3 * (1 - 0 ^ 2) - 1 = 0;  e : sin x = 0  ⊢ False -/ norm_num at h
    simp [h1, h2]
  --> x : ℝ;  hx : x ∈ Ioo 0 (π / 2)
  --> ⊢ 0 < sin x / 6 ∧ sin x / 6 * (-(↑2 * sin x ^ (2 - 1) * cos x * cos x + sin x ^ 2 * -sin x) * (3 * cos x ^ 2 - 1) - -(sin x ^ 2 * cos x) * (3 * (↑2 * cos x ^ (2 - 1) * -sin x)) + sin x * (3 * cos x ^ 2 - 1) ^ 2) + (-(sin x ^ 2 * cos x)) ^ 2 ≤ 0
  · refine ⟨div_pos (sin_pos_of_pos_of_lt_pi hx.1 (by linarith [hx.2, pi_pos])) (by norm_num), le_of_eq ?_⟩
    --> ⊢ sin x / 6 * (-(↑2 * sin x ^ (2 - 1) * cos x * cos x + sin x ^ 2 * -sin x) * (3 * cos x ^ 2 - 1) - -(sin x ^ 2 * cos x) * (3 * (↑2 * cos x ^ (2 - 1) * -sin x)) + sin x * (3 * cos x ^ 2 - 1) ^ 2) + (-(sin x ^ 2 * cos x)) ^ 2 = 0
    have := sin_sq_add_cos_sq x
    --> this : sin x ^ 2 + cos x ^ 2 = 1
    simp only [Nat.reduceSub, pow_one, Nat.cast_ofNat]; /-> ⊢ sin x / 6 * (-(2 * sin x * cos x * cos x + sin x ^ 2 * -sin x) * (3 * cos x ^ 2 - 1) - -(sin x ^ 2 * cos x) * (3 * (2 * cos x * -sin x)) + sin x * (3 * cos x ^ 2 - 1) ^ 2) + (-(sin x ^ 2 * cos x)) ^ 2 = 0 -/ grind

def I3 (A X : ℝ) (f : ℝ × ℝ × ℝ → ℝ) : ℝ := ∫ R in A..X, ∫ θ in 0..π / 2, ∫ s in 0..X, f (R, θ, s)
lemma I3_add {f g} (hf : Continuous f) (hg : Continuous g) (A X) : I3 A X (fun p => f p + g p) = I3 A X f + I3 A X g := by
  unfold I3
  --> ⊢ ∫ (R : ℝ) in A..X, ∫ (θ : ℝ) in 0..π / 2, ∫ (s : ℝ) in 0..X, (fun p => f p + g p) (R, θ, s) = (∫ (R : ℝ) in A..X, ∫ (θ : ℝ) in 0..π / 2, ∫ (s : ℝ) in 0..X, f (R, θ, s)) + ∫ (R : ℝ) in A..X, ∫ (θ : ℝ) in 0..π / 2, ∫ (s : ℝ) in 0..X, g (R, θ, s)
  rw [← iadd (by fun_prop) (by fun_prop)]; congr 1; ext R
  --> R : ℝ  ⊢ … = (∫ (θ : ℝ) in 0..π / 2, ∫ (s : ℝ) in 0..X, f (R, θ, s)) + …
  rw [← iadd (by fun_prop) (by fun_prop)]; congr 1; ext θ
  --> θ : ℝ  ⊢ … = (∫ (s : ℝ) in 0..X, f (R, θ, s)) + ∫ (s : ℝ) in 0..X, g (R, θ, s)
  rw [← iadd (by fun_prop) (by fun_prop)]
def avg (X : ℝ) (w : ℝ → ℝ) (g : ℝ × ℝ × ℝ → ℝ) (R : ℝ) : ℝ := ∫ θ in 0..π / 2, sin θ * ∫ s in 0..X, w s * g (R, θ, s)

/-- What the model needs from its weight in the variable `s`. -/
structure SW (X Z : ℝ) (w t u : ℝ → ℝ) : Prop where
  cw : Continuous w
  ct : Continuous t
  cu : Continuous u
  pos : 0 < Z
  poi : ∀ g g' : ℝ → ℝ, (∀ x, HasDerivAt g (g' x) x) → Continuous g' →
    ∫ x in 0..X, w x * g x ^ 2 ≤ (∫ x in 0..X, w x * t x / 4 * g' x ^ 2) + (∫ x in 0..X, w x * g x) ^ 2 / Z
  cs1 : ∀ g : ℝ → ℝ, Continuous g → (∫ x in 0..X, w x * g x) ^ 2 / Z ≤ ∫ x in 0..X, w x * 1 * g x ^ 2
  cs2 : ∀ g : ℝ → ℝ, Continuous g → (∫ x in 0..X, w x * g x) ^ 2 / Z ≤ ∫ x in 0..X, w x * u x * g x ^ 2

lemma make_SW {X z0 : ℝ} {W l t u Y Y' B B' : ℝ → ℝ} (hX : 0 < X) (hz : 0 < z0 ∧ z0 ≤ X ^ 2)
    (hd : ∀ s, HasDerivAt W (W s * (2 * s * l s)) s ∧ HasDerivAt Y (Y' s * (2 * s)) s ∧ HasDerivAt B (B' s * (2 * s)) s)
    (cl : Continuous l) (ct : Continuous t) (cu : Continuous u) (cB' : Continuous B')
    (hp : ∀ s, 0 < W s ∧ 0 < t s ∧ 0 < u s ∧ 0 ≤ Y s ∧ 0 ≤ B s)
    (ric : ∀ s, t s * ((s ^ 2 - z0) * (Y s + s ^ 2 * (Y' s + Y s * l s) + (s ^ 2 - z0)) - s ^ 2 * Y s) + s ^ 2 * Y s * Y s ≤ 0)
    (mean : ∀ s, 1 ≤ u s * (1 - B s - s ^ 2 * (B' s + B s * l s))) : ∃ Z, SW X Z (fun s => s * W s) t u := by
  have cW : Continuous W := continuous_iff_continuousAt.2 fun x => (hd x).1.continuousAt
  have cB : Continuous B := continuous_iff_continuousAt.2 fun x => (hd x).2.2.continuousAt
  have cw : Continuous fun s => s * W s := by fun_prop
  have hs : ∀ s, HasDerivAt (fun s : ℝ => s ^ 2) (2 * s) s := fun s => by simpa using hasDerivAt_pow 2 s
  have Z0 : 0 < ∫ s in 0..X, s * W s := intervalIntegral_pos_of_pos_on (cw.intervalIntegrable _ _) (fun s h => mul_pos h.1 (hp s).1) hX
  refine ⟨_, cw, ct, cu, Z0, fun g g' dg cg' => ?_, fun g cg => ?_, fun g cg => ?_⟩
  --> g g' : ℝ → ℝ;  dg : ∀ (x : ℝ), HasDerivAt g (g' x) x;  cg' : Continuous g'
  --> ⊢ ∫ (x : ℝ) in 0..X, x * W x * g x ^ 2 ≤ (∫ (x : ℝ) in 0..X, x * W x * t x / 4 * g' x ^ 2) + (∫ (x : ℝ) in 0..X, x * W x * g x) ^ 2 / ∫ (s : ℝ) in 0..X, s * W s
  · have cg : Continuous g := continuous_iff_continuousAt.2 fun x => (dg x).continuousAt
    refine variance (m := g √z0) cw cg (by fun_prop) rfl Z0 (le_trans ?_
      (hardy (P := fun s => W s * s ^ 2 * Y s / 2) (y := fun s => s ^ 2 - z0) hX.le
        (fun s _ => ⟨(dg s).sub_const _, (((hd s).1.fun_mul (hs s)).fun_mul (hd s).2.1).div_const 2, (hs s).sub_const _⟩)
        (fun s h e => ?_) (fun s h => ?_) (by fun_prop)))
    --> ⊢ 0 ≤ W X * X ^ 2 * Y X / 2 * (g X - g √z0) ^ 2 / (X ^ 2 - z0) - W 0 * 0 ^ 2 * Y 0 / 2 * (g 0 - g √z0) ^ 2 / (0 ^ 2 - z0)
    · obtain ⟨_, _, _, _, _⟩ := hp X
      --> left✝³ : 0 < W X;  left✝² : 0 < t X;  left✝¹ : 0 < u X;  left✝ : 0 ≤ Y X;  right✝ : 0 ≤ B X
      have := sub_nonneg.2 hz.2
      --> this : 0 ≤ X ^ 2 - z0
      simp; /-> ⊢ 0 ≤ W X * X ^ 2 * Y X / 2 * (g X - g √z0) ^ 2 / (X ^ 2 - z0) -/ positivity
    --> s : ℝ;  h : s ∈ Icc 0 X;  e : s ^ 2 - z0 = 0  ⊢ g s - g √z0 = 0 ∧ 2 * s ≠ 0
    · obtain rfl := sub_eq_zero.1 e
      --> hz : 0 < s ^ 2 ∧ s ^ 2 ≤ X ^ 2
      --> ric : ∀ (s_1 : ℝ), t s_1 * ((s_1 ^ 2 - s ^ 2) * (Y s_1 + s_1 ^ 2 * (Y' s_1 + Y s_1 * l s_1) + (s_1 ^ 2 - s ^ 2)) - s_1 ^ 2 * Y s_1) + s_1 ^ 2 * Y s_1 * Y s_1 ≤ 0
      --> e : s ^ 2 - s ^ 2 = 0  ⊢ g s - g √(s ^ 2) = 0 ∧ 2 * s ≠ 0
      rw [sqrt_sq h.1]; /-> ⊢ g s - g s = 0 ∧ 2 * s ≠ 0 -/ exact ⟨sub_self _, fun k => by nlinarith [hz.1]⟩
    --> s : ℝ;  h : s ∈ Ioo 0 X
    --> ⊢ 0 < s * W s * t s / 4 ∧ s * W s * t s / 4 * (((W s * (2 * s * l s) * s ^ 2 + W s * (2 * s)) * Y s + W s * s ^ 2 * (Y' s * (2 * s))) / 2 * (s ^ 2 - z0) - W s * s ^ 2 * Y s / 2 * (2 * s) + s * W s * (s ^ 2 - z0) ^ 2) + (W s * s ^ 2 * Y s / 2) ^ 2 ≤ 0
    · obtain ⟨_, _, _, _, _⟩ := hp s
      --> left✝³ : 0 < W s;  left✝² : 0 < t s;  left✝¹ : 0 < u s;  left✝ : 0 ≤ Y s;  right✝ : 0 ≤ B s
      have := h.1
      --> this : 0 < s
      exact ⟨by positivity, by nlinarith [mul_nonpos_of_nonneg_of_nonpos (sq_nonneg (s * W s)) (ric s)]⟩
  --> g : ℝ → ℝ;  cg : Continuous g
  --> ⊢ (∫ (x : ℝ) in 0..X, x * W x * g x) ^ 2 / ∫ (s : ℝ) in 0..X, s * W s ≤ ∫ (x : ℝ) in 0..X, x * W x * 1 * g x ^ 2
  · exact schwarz (v := fun _ => 1) hX.le cw cg continuous_const continuous_const (by simp) Z0
      fun s h => ⟨(mul_pos h.1 (hp s).1).le, by simp⟩
  --> g : ℝ → ℝ;  cg : Continuous g
  --> ⊢ (∫ (x : ℝ) in 0..X, x * W x * g x) ^ 2 / ∫ (s : ℝ) in 0..X, s * W s ≤ ∫ (x : ℝ) in 0..X, x * W x * u x * g x ^ 2
  · refine schwarz hX.le cw cg cu (by fun_prop) ?_ Z0 fun s h => ⟨(mul_pos h.1 (hp s).1).le, (hp s).2.2.1, mean s⟩
    --> ⊢ ∫ (x : ℝ) in 0..X, x * W x * (1 - B x - x ^ 2 * (B' x + B x * l x)) ≤ ∫ (s : ℝ) in 0..X, s * W s
    rw [← sub_nonneg, ← isub cw (by fun_prop), integral_eq_sub_of_hasDerivAt
      (fun s _ => ((((hd s).1.fun_mul (hs s)).fun_mul (hd s).2.2).div_const 2).congr_deriv (by ring))
      (Continuous.intervalIntegrable (by fun_prop) _ _)]
    --> ⊢ 0 ≤ W X * X ^ 2 * B X / 2 - W 0 * 0 ^ 2 * B 0 / 2
    obtain ⟨_, _, _, _, _⟩ := hp X
    --> left✝³ : 0 < W X;  left✝² : 0 < t X;  left✝¹ : 0 < u X;  left✝ : 0 ≤ Y X;  right✝ : 0 ≤ B X
    simp; /-> ⊢ 0 ≤ W X * X ^ 2 * B X / 2 -/ positivity

lemma fibre {X Z e : ℝ} {w t u} (h : SW X Z w t u) (hX : 0 ≤ X) (he : 0 < e) {g g0 g1 g2 D : ℝ × ℝ × ℝ → ℝ} (R : ℝ)
    (c : Continuous g) (c0 : Continuous g0) (c1 : Continuous g1) (c2 : Continuous g2) (cD : Continuous D)
    (h1 : ∀ θ s, HasDerivAt (fun θ => g (R, θ, s)) (g1 (R, θ, s)) θ) (h2 : ∀ θ s, HasDerivAt (fun s => g (R, θ, s)) (g2 (R, θ, s)) s)
    (hD : ∀ θ ∈ Ioo 0 (π / 2), ∀ s ∈ Ioo 0 X, sin θ * w s * (g0 (R, θ, s) ^ 2 / e +
      e * (u s / 6 * g1 (R, θ, s) ^ 2 + t s / 4 * g2 (R, θ, s) ^ 2 - g (R, θ, s) ^ 2)) ≤ D (R, θ, s)) :
    (1 / e * avg X w g0 R ^ 2 - e * avg X w g R ^ 2) / Z ≤ ∫ θ in 0..π / 2, ∫ s in 0..X, D (R, θ, s) := by
  obtain ⟨cw, ct, cu, Z0, poi, cs1, cs2⟩ := h
  --> cw : Continuous w;  ct : Continuous t;  cu : Continuous u;  Z0 : 0 < Z
  --> poi : ∀ (g g' : ℝ → ℝ), (∀ (x : ℝ), HasDerivAt g (g' x) x) → Continuous g' → ∫ (x : ℝ) in 0..X, w x * g x ^ 2 ≤ (∫ (x : ℝ) in 0..X, w x * t x / 4 * g' x ^ 2) + (∫ (x : ℝ) in 0..X, w x * g x) ^ 2 / Z
  --> cs1 : ∀ (g : ℝ → ℝ), Continuous g → (∫ (x : ℝ) in 0..X, w x * g x) ^ 2 / Z ≤ ∫ (x : ℝ) in 0..X, w x * 1 * g x ^ 2
  --> cs2 : ∀ (g : ℝ → ℝ), Continuous g → (∫ (x : ℝ) in 0..X, w x * g x) ^ 2 / Z ≤ ∫ (x : ℝ) in 0..X, w x * u x * g x ^ 2
  have a1 := poincare_theta (pderiv (f := fun θ s => w s * g (R, θ, s)) (f' := fun θ s => w s * g1 (R, θ, s)) (by fun_prop) (by fun_prop)
    (fun θ s => (h1 θ s).const_mul _) 0 X) (by fun_prop)
  --> a1 : ∫ (x : ℝ) in 0..π / 2, sin x * (∫ (t : ℝ) in 0..X, w t * g (R, x, t)) ^ 2 ≤ (∫ (x : ℝ) in 0..π / 2, sin x / 6 * (∫ (t : ℝ) in 0..X, w t * g1 (R, x, t)) ^ 2) + (∫ (x : ℝ) in 0..π / 2, sin x * ∫ (t : ℝ) in 0..X, w t * g (R, x, t)) ^ 2 / 1
  have a2 := schwarz (a := 0) (b := π / 2) (g := fun θ => ∫ s in 0..X, w s * g0 (R, θ, s)) (u := fun _ => 1) (v := fun _ => 1) (by positivity)
    continuous_sin (by fun_prop) continuous_const continuous_const (by simp) one_pos
    fun x hx => ⟨sin_nonneg_of_nonneg_of_le_pi hx.1.le (by linarith [hx.2, pi_pos]), by simp⟩
  --> a2 : (∫ (x : ℝ) in 0..π / 2, sin x * ∫ (s : ℝ) in 0..X, w s * g0 (R, x, s)) ^ 2 / 1 ≤ ∫ (x : ℝ) in 0..π / 2, sin x * 1 * (∫ (s : ℝ) in 0..X, w s * g0 (R, x, s)) ^ 2
  refine le_trans ?_ (imono (f := fun θ => (1 / e * (sin θ * 1 * (∫ s in 0..X, w s * g0 (R, θ, s)) ^ 2) +
    e * (sin θ / 6 * (∫ s in 0..X, w s * g1 (R, θ, s)) ^ 2 - sin θ * (∫ s in 0..X, w s * g (R, θ, s)) ^ 2)) / Z)
    (by positivity) (by fun_prop) (by fun_prop) fun θ hθ => ?_)
  --> ⊢ … ≤ ∫ (x : ℝ) in 0..π / 2, (1 / e * (sin x * 1 * (∫ (s : ℝ) in 0..X, w s * g0 (R, x, s)) ^ 2) + e * (sin x / 6 * (∫ (s : ℝ) in 0..X, w s * g1 (R, x, s)) ^ 2 - sin x * (∫ (s : ℝ) in 0..X, w s * g (R, x, s)) ^ 2)) / Z
  · rw [intervalIntegral.integral_div, iadd (by fun_prop) (by fun_prop), intervalIntegral.integral_const_mul, intervalIntegral.integral_const_mul, isub (by fun_prop) (by fun_prop)]
    --> ⊢ … ≤ ((1 / e * ∫ (x : ℝ) in 0..π / 2, sin x * 1 * …) + e * ((∫ (x : ℝ) in 0..π / 2, …) - ∫ (x : ℝ) in 0..π / 2, …)) / Z
    refine div_le_div_of_nonneg_right ?_ Z0.le
    --> ⊢ 1 / e * avg X w g0 R ^ 2 - e * avg X w g R ^ 2 ≤ … + …
    unfold avg
    --> ⊢ 1 / e * (∫ (θ : ℝ) in 0..π / 2, sin θ * ∫ (s : ℝ) in 0..X, w s * g0 (R, θ, s)) ^ 2 - e * (∫ (θ : ℝ) in 0..π / 2, sin θ * ∫ (s : ℝ) in 0..X, w s * g (R, θ, s)) ^ 2 ≤ …
    linarith [mul_le_mul_of_nonneg_left a1 he.le, mul_le_mul_of_nonneg_left a2 (one_div_pos.2 he).le]
  --> θ : ℝ;  hθ : θ ∈ Ioo 0 (π / 2)
  --> ⊢ (1 / e * (sin θ * 1 * (∫ (s : ℝ) in 0..X, w s * g0 (R, θ, s)) ^ 2) + e * (sin θ / 6 * (∫ (s : ℝ) in 0..X, w s * g1 (R, θ, s)) ^ 2 - sin θ * (∫ (s : ℝ) in 0..X, w s * g (R, θ, s)) ^ 2)) / Z ≤ ∫ (s : ℝ) in 0..X, D (R, θ, s)
  have s0 : 0 ≤ sin θ := sin_nonneg_of_nonneg_of_le_pi hθ.1.le (by linarith [hθ.2, pi_pos])
  refine le_trans ?_ (imono (f := fun s => sin θ / e * (w s * 1 * g0 (R, θ, s) ^ 2) + sin θ * e / 6 * (w s * u s * g1 (R, θ, s) ^ 2)
    + sin θ * e * (w s * t s / 4 * g2 (R, θ, s) ^ 2 - w s * g (R, θ, s) ^ 2)) hX (by fun_prop) (by fun_prop)
    fun s hs => le_trans (le_of_eq (by ring)) (hD θ hθ s hs))
  --> ⊢ … ≤ ∫ (x : ℝ) in 0..X, sin θ / e * (w x * 1 * g0 (R, θ, x) ^ 2) + sin θ * e / 6 * (w x * u x * g1 (R, θ, x) ^ 2) + sin θ * e * (w x * t x / 4 * g2 (R, θ, x) ^ 2 - w x * g (R, θ, x) ^ 2)
  rw [iadd, iadd, intervalIntegral.integral_const_mul, intervalIntegral.integral_const_mul, intervalIntegral.integral_const_mul, isub] <;> try fun_prop
  --> ⊢ … ≤ ((sin θ / e * ∫ (x : ℝ) in 0..X, w x * 1 * g0 (R, θ, x) ^ 2) + sin θ * e / 6 * ∫ (x : ℝ) in 0..X, w x * u x * g1 (R, θ, x) ^ 2) + sin θ * e * ((∫ (x : ℝ) in 0..X, w x * t x / 4 * g2 (R, θ, x) ^ 2) - ∫ (x : ℝ) in 0..X, w x * g (R, θ, x) ^ 2)
  have b0 := mul_le_mul_of_nonneg_left (cs1 (fun s => g0 (R, θ, s)) (by fun_prop)) (by positivity : 0 ≤ sin θ / e)
  --> b0 : sin θ / e * ((∫ (x : ℝ) in 0..X, w x * g0 (R, θ, x)) ^ 2 / Z) ≤ sin θ / e * ∫ (x : ℝ) in 0..X, w x * 1 * g0 (R, θ, x) ^ 2
  have b1 := mul_le_mul_of_nonneg_left (cs2 (fun s => g1 (R, θ, s)) (by fun_prop)) (by positivity : 0 ≤ sin θ * e / 6)
  --> b1 : sin θ * e / 6 * ((∫ (x : ℝ) in 0..X, w x * g1 (R, θ, x)) ^ 2 / Z) ≤ sin θ * e / 6 * ∫ (x : ℝ) in 0..X, w x * u x * g1 (R, θ, x) ^ 2
  have b2 := mul_le_mul_of_nonneg_left (poi _ _ (h2 θ) (by fun_prop)) (by positivity : 0 ≤ sin θ * e)
  --> b2 : sin θ * e * ∫ (x : ℝ) in 0..X, w x * g (R, θ, x) ^ 2 ≤ sin θ * e * ((∫ (x : ℝ) in 0..X, w x * t x / 4 * g2 (R, θ, x) ^ 2) + (∫ (x : ℝ) in 0..X, w x * g (R, θ, x)) ^ 2 / Z)
  linear_combination b0 + b1 + b2

lemma wirtinger {n : ℕ} {A X : ℝ} {e Φ Φ' F F' : ℝ → ℝ} (hA : 0 < A) (hX : A ≤ X)
    (h : ∀ R > 0, HasDerivAt Φ (Φ' R) R ∧ ContinuousAt e R ∧ 0 < e R ∧ e R ≤ Φ' R ∧ 0 < Φ R ∧ Φ R < (n + 1) * π)
    (hF : ∀ R, HasDerivAt F (F' R) R) (cF' : Continuous F') (e0 : F A = 0) (e1 : F X = 0)
    (hn : ∀ j : Fin n, F (Function.invFunOn Φ (Ioi 0) ((j + 1) * π)) = 0) :
    ContinuousOn (fun R => 1 / e R * F' R ^ 2 - e R * F R ^ 2) (Icc A X) ∧ 0 ≤ ∫ R in A..X, (1 / e R * F' R ^ 2 - e R * F R ^ 2) := by
  have cF : Continuous F := continuous_iff_continuousAt.2 fun x => (hF x).continuousAt
  have hc : ContinuousOn (fun R => 1 / e R * F' R ^ 2 - e R * F R ^ 2) (Icc A X) := fun R hR => by
    --> R : ℝ;  hR : R ∈ Icc A X
    --> ⊢ ContinuousWithinAt (fun R => 1 / e R * F' R ^ 2 - e R * F R ^ 2) (Icc A X) R
    obtain ⟨-, h1, h2, -⟩ := h R (hA.trans_le hR.1)
    --> h1 : ContinuousAt e R;  h2 : 0 < e R
    exact ContinuousAt.continuousWithinAt (by fun_prop (disch := exact h2.ne'))
  have mono : StrictMonoOn Φ (Ioi 0) := strictMonoOn_of_deriv_pos (convex_Ioi 0) (fun R hR => (h R hR).1.continuousAt.continuousWithinAt)
    fun R hR => by obtain ⟨h1, -, h2, h3, -⟩ := h R (interior_subset hR); rw [h1.deriv]; /-> R : ℝ;  hR : R ∈ interior (Ioi 0);  h1 : HasDerivAt Φ (Φ' R) R;  h2 : 0 < e R;  h3 : e R ≤ Φ' R  ⊢ 0 < Φ' R -/ linarith
  refine ⟨hc, le_trans (by simp [e0, e1]) (hardy (P := fun R => cos (Φ R)) (y := fun R => sin (Φ R)) hX
    (fun R hR => ⟨hF R, (h R (hA.trans_le hR.1)).1.cos, (h R (hA.trans_le hR.1)).1.sin⟩) (fun R hR s0 => ?_) (fun R hR => ?_) hc)⟩
  --> R : ℝ;  hR : R ∈ Icc A X;  s0 : sin (Φ R) = 0  ⊢ F R = 0 ∧ cos (Φ R) * Φ' R ≠ 0
  · obtain ⟨-, -, h2, h3, h4, h5⟩ := h R (hA.trans_le hR.1)
    --> h2 : 0 < e R;  h3 : e R ≤ Φ' R;  h4 : 0 < Φ R;  h5 : Φ R < (↑n + 1) * π
    refine ⟨?_, mul_ne_zero (fun c0 => by simpa [s0, c0] using sin_sq_add_cos_sq (Φ R)) (h2.trans_le h3).ne'⟩
    --> ⊢ F R = 0
    obtain ⟨k, hk⟩ := sin_eq_zero_iff.1 s0
    --> k : ℤ;  hk : ↑k * π = Φ R
    have k0 : 0 < k := by exact_mod_cast (by nlinarith [pi_pos] : (0:ℝ) < k)
    have k1 : k < n + 1 := by exact_mod_cast (by nlinarith [pi_pos] : (k:ℝ) < n + 1)
    obtain ⟨j, rfl⟩ := Int.eq_succ_of_zero_lt k0
    --> j : ℕ;  hk : ↑(↑j + 1) * π = Φ R;  k0 : 0 < ↑j + 1;  k1 : ↑j + 1 < ↑n + 1
    have := hn ⟨j, by omega⟩
    --> this : F (Function.invFunOn Φ (Ioi 0) ((↑↑⟨j, ⋯⟩ + 1) * π)) = 0
    push_cast at hk
    --> hk : (↑j + 1) * π = Φ R
    rwa [hk, mono.injOn.leftInvOn_invFunOn (hA.trans_le hR.1)] at this
  --> R : ℝ;  hR : R ∈ Ioo A X
  --> ⊢ 0 < 1 / e R ∧ 1 / e R * (-sin (Φ R) * Φ' R * sin (Φ R) - cos (Φ R) * (cos (Φ R) * Φ' R) + e R * sin (Φ R) ^ 2) + cos (Φ R) ^ 2 ≤ 0
  · obtain ⟨-, -, h2, h3, -⟩ := h R (hA.trans hR.1)
    --> h2 : 0 < e R;  h3 : e R ≤ Φ' R
    refine ⟨by positivity, le_trans (le_of_eq ?_) (div_nonpos_of_nonpos_of_nonneg (sub_nonpos.2 h3) h2.le)⟩
    --> ⊢ … = (e R - Φ' R) / e R
    field_simp; rw [cos_sq']; /-> ⊢ Φ' R * (-sin (Φ R) ^ 2 - (1 - sin (Φ R) ^ 2)) + e R * sin (Φ R) ^ 2 + e R * (1 - sin (Φ R) ^ 2) = e R - Φ' R -/ ring

end Mu
end

/-! ## The pointwise certificate -/
noncomputable section
open Filter Topology Set Real
open scoped ContDiff
namespace Mu

notation "Fn" => ℝ × ℝ × ℝ → ℝ
def d0 (f : Fn) : Fn := fun p => deriv (fun t => f (t, p.2.1, p.2.2)) p.1
def d1 (f : Fn) : Fn := fun p => deriv (fun t => f (p.1, t, p.2.2)) p.2.1
def d2 (f : Fn) : Fn := fun p => deriv (fun t => f (p.1, p.2.1, t)) p.2.2
def dd (c : Fin 3) : Fn → Fn := ![d0, d1, d2] c
def bas (c : Fin 3) : P3 := ![(1, 0, 0), (0, 1, 0), (0, 0, 1)] c
lemma dd_eq {f : Fn} {p} (h : DifferentiableAt ℝ f p) (c) : dd c f p = fderiv ℝ f p (bas c) := by
  obtain ⟨x, y, z⟩ := p
  --> x y z : ℝ;  h : DifferentiableAt ℝ f (x, y, z)  ⊢ dd c f (x, y, z) = (fderiv ℝ f (x, y, z)) (bas c)
  fin_cases c
  --> ⊢ dd ((fun i => i) ⟨0, ⋯⟩) f (x, y, z) = (fderiv ℝ f (x, y, z)) (bas ((fun i => i) ⟨0, ⋯⟩))
  · exact (h.hasFDerivAt.comp_hasDerivAt x ((hasDerivAt_id' x).prodMk ((hasDerivAt_const x y).prodMk (hasDerivAt_const x z)))).deriv
  --> ⊢ dd ((fun i => i) ⟨1, ⋯⟩) f (x, y, z) = (fderiv ℝ f (x, y, z)) (bas ((fun i => i) ⟨1, ⋯⟩))
  · exact (h.hasFDerivAt.comp_hasDerivAt y ((hasDerivAt_const y x).prodMk ((hasDerivAt_id' y).prodMk (hasDerivAt_const y z)))).deriv
  --> ⊢ dd ((fun i => i) ⟨2, ⋯⟩) f (x, y, z) = (fderiv ℝ f (x, y, z)) (bas ((fun i => i) ⟨2, ⋯⟩))
  · exact (h.hasFDerivAt.comp_hasDerivAt z ((hasDerivAt_const z x).prodMk ((hasDerivAt_const z y).prodMk (hasDerivAt_id' z)))).deriv
lemma chain {f : Fn} {a b c : ℝ → ℝ} {a' b' c' t} (h : ContDiffAt ℝ ∞ f (a t, b t, c t)) (ha : HasDerivAt a a' t)
    (hb : HasDerivAt b b' t) (hc : HasDerivAt c c' t) : HasDerivAt (fun t => f (a t, b t, c t))
      (a' * d0 f (a t, b t, c t) + b' * d1 f (a t, b t, c t) + c' * d2 f (a t, b t, c t)) t := by
  have h := h.differentiableAt (by simp)
  --> h : DifferentiableAt ℝ f (a t, b t, c t)
  refine (h.hasFDerivAt.comp_hasDerivAt t (ha.prodMk (hb.prodMk hc))).congr_deriv ?_
  --> ⊢ (fderiv ℝ f (a t, b t, c t)) (a', b', c') = … + c' * d2 f (a t, b t, c t)
  have : (a', b', c') = a' • bas 0 + b' • bas 1 + c' • bas 2 := by simp [bas]
  simp only [this, map_add, map_smul, ← dd_eq h]; /-> ⊢ a' • dd 0 f (a t, b t, c t) + b' • dd 1 f (a t, b t, c t) + c' • dd 2 f (a t, b t, c t) = … -/ rfl
lemma dd_smooth {f : Fn} {p} (h : ContDiffAt ℝ ∞ f p) (c) : ContDiffAt ℝ ∞ (dd c f) p := by
  refine ((h.fderiv_right (m := ∞) (by simp)).clm_apply (contDiffAt_const (c := bas c))).congr_of_eventuallyEq ?_
  --> ⊢ dd c f =ᶠ[𝓝 p] fun x => (fderiv ℝ f x) (bas c)
  filter_upwards [(h.of_le (m := 1) (by simp)).eventually (by simp)] with q hq using dd_eq (hq.differentiableAt (by simp)) c

def cst (a : ℝ) : Fn := fun _ => a
def vR : Fn := fun p => p.1
def vN : Fn := fun p => p.2.1
def vZ : Fn := fun p => p.2.2
def ofR (f : ℝ → ℝ) : Fn := fun p => f p.1
def ofZ (f : ℝ → ℝ) : Fn := fun p => f p.2.2
def Rec (f : Fn) : Fn := fun p => (f p)⁻¹
structure Cert where
  S : Fn
  (H e Ph l tau io Y B : ℝ → ℝ)
  (rho z0 eps k0 top : ℝ)
def kap : ℝ := (2 + iM) / 4

-- BEGIN FORMULAS. The variables are R, sin² θ and z = (r₁ + r₂ - R) / 2.
def R2 : Fn := vR * vR
def pii : Fn := vZ * (vZ + vR) + cst (1 / 4) * (R2 * vN)
def Jf : Fn := R2 * pii
def sgf : Fn := vZ + cst (1 / 2) * vR
def wf : Fn := cst (2) * (vZ + vR) - vR * vN
def nn : Fn := vN * (cst (1) - vN)
def Dv (a b c : Fn) : Fn := d0 (a) + (cst (2) - cst (3) * vN) * b + cst (2) * (nn * d1 (b) + c + vZ * d2 (c))
def Cert.FR (C : Cert) : Fn := cst (iM) * (Jf * d0 (C.S) + cst (1 / 2) * R2 * vR * nn * d1 (C.S) - cst (1 / 4) * R2 * vZ * wf * d2 (C.S))
def Cert.FN (C : Cert) : Fn := cst (iM / 4) * R2 * (vR * d0 (C.S) + vZ * d2 (C.S)) + (R2 + cst (iM) * (R2 - R2 * vN + cst (2) * pii)) * d1 (C.S)
def Cert.FZ (C : Cert) : Fn := cst (iM / 4) * R2 * (nn * d1 (C.S) + cst (1 / 2) * wf * (d2 (C.S) - d0 (C.S))) + cst (1 / 4) * R2 * (vZ + vR) * d2 (C.S)
def Cert.GS (C : Cert) : Fn := C.FR * d0 (C.S) + cst (2) * (nn * C.FN * d1 (C.S) + vZ * C.FZ * d2 (C.S))
def Cert.W0 (C : Cert) : Fn := vR * pii - cst (2) * sgf * R2 - cst (C.rho) * Jf - Dv (C.FR) (C.FN) (C.FZ) - C.GS
def Cert.H2 (C : Cert) : Fn := ofR (C.H) * ofR (C.H)
def Cert.q (C : Cert) : Fn := C.H2 * (ofR (C.e) * ofR (C.e))
def Cert.gR (C : Cert) : Fn := vR * pii * (d0 (ofR (C.H)) + cst (1 / 2) * ofR (C.H) * d0 (ofR (C.e)) * Rec (ofR (C.e))) + ofR (C.H) * (pii + cst (1 / 2) * vR * vZ + cst (1 / 4) * (R2 * vN))
def Cert.gZ (C : Cert) : Fn := sgf - cst (1 / 2) * pii * ofZ (C.l)
def Cert.MR (C : Cert) : Fn := Jf * C.H2 * d0 (C.S) + vR * ofR (C.H) * C.gR
def Cert.MN (C : Cert) : Fn := cst (1 / 3) * R2 * C.q * (ofZ (C.io) * (pii * d1 (C.S) + cst (1 / 8) * R2))
def Cert.MZ (C : Cert) : Fn := cst (1 / 2) * R2 * C.q * (ofZ (C.tau) * (pii * d2 (C.S) + C.gZ))
def Cert.In (C : Cert) : Fn := cst (2 / iM) * R2 + cst (1 / kap) * (sgf * sgf - cst (1 / 4) * (R2 * vN)) + cst (1 / C.eps) * (sgf * sgf) * (cst (1) - vN)
def Cert.M1 (C : Cert) : Fn := C.H2 * (d0 (C.S) * d0 (C.S)) + C.q * (cst (1) + ofZ (C.tau) * vZ * (d2 (C.S) * d2 (C.S)) + cst (2 / 3) * ofZ (C.io) * nn * (d1 (C.S) * d1 (C.S)))
def Cert.M2 (C : Cert) : Fn := C.gR * C.gR + R2 * C.q * (ofZ (C.tau) * vZ * (C.gZ * C.gZ) + cst (1 / 96) * ofZ (C.io) * nn * (R2 * R2))
def Cert.Wa (C : Cert) : Fn := C.W0 + Jf * C.M1 + Dv (C.MR) (C.MN) (C.MZ) + (cst (4) * Jf * Rec (C.In) - C.M2 * Rec (pii))
def Cert.Wb (C : Cert) : Fn := vZ * (vZ + vR) * vN * C.W0 + cst (kap - C.eps) * Jf
def Cert.Kp (C : Cert) : Fn := cst (kap - C.k0 * iM / (4 * (1 - C.k0)))
def Cert.Wk (C : Cert) : Fn := cst (C.k0 * iM) - C.H2
def Cert.Wt (C : Cert) : Fn := C.Kp - cst (1 / 6) * C.q * ofZ (C.io) * pii
def Cert.Ws (C : Cert) : Fn := C.Kp * (vZ + vR) - C.q * ofZ (C.tau) * pii
def Cert.Ric (C : Cert) : Fn := ofZ (C.tau) * (vZ * ofZ (C.Y) - (vZ - cst (C.z0)) * (ofZ (C.Y) + vZ * (d2 (ofZ (C.Y)) + ofZ (C.Y) * ofZ (C.l)) + (vZ - cst (C.z0)))) - vZ * ofZ (C.Y) * ofZ (C.Y)
def Cert.Mean (C : Cert) : Fn := ofZ (C.io) * (cst (1) - ofZ (C.B) - vZ * (d2 (ofZ (C.B)) + ofZ (C.B) * ofZ (C.l))) - cst (1)
def Cert.Pt (C : Cert) : Fn := ofZ (C.tau) * (vZ + cst (1)) - cst (1 / 10000)
def Cert.Pi (C : Cert) : Fn := ofZ (C.io) * ((vZ + cst (1)) * (vZ + cst (1))) - cst (1 / 10000)
def Cert.PY (C : Cert) : Fn := ofZ (C.Y)
def Cert.PB (C : Cert) : Fn := ofZ (C.B)
def Cert.P0 (C : Cert) : Fn := ofR (C.Ph) - cst (1 / 10000)
def Cert.P1 (C : Cert) : Fn := cst (C.top) - ofR (C.Ph)
def Cert.P2 (C : Cert) : Fn := d0 (ofR (C.Ph)) - ofR (C.e)
-- END FORMULAS

def Dom : Set P3 := {p | 0 < p.1 ∧ 0 ≤ p.2.1 ∧ p.2.1 ≤ 1 ∧ 0 ≤ p.2.2 ∧ 0 < pii p}
def Sm (f : Fn) : Prop := ∀ p ∈ Dom, ContDiffAt ℝ ∞ f p
def Pos (f : Fn) : Prop := ∀ p ∈ Dom, p.2.1 < 1 → 0 ≤ f p
structure Cert.Valid (C : Cert) (n : ℕ) : Prop where
  num : 0 < C.z0 ∧ 0 < C.eps ∧ 0 < C.k0 ∧ C.k0 < 1 ∧ C.top < (n + 1) * π
  epos : ∀ R > 0, 0 < C.e R
  flux : Sm C.FR ∧ Sm C.FN ∧ Sm C.FZ ∧ Sm C.MR ∧ Sm C.MN ∧ Sm C.MZ
  smR : Sm (ofR C.H) ∧ Sm (ofR C.e) ∧ Sm (ofR C.Ph)
  smZ : Sm (ofZ C.l) ∧ Sm (ofZ C.tau) ∧ Sm (ofZ C.io) ∧ Sm (ofZ C.Y) ∧ Sm (ofZ C.B)
  pos3 : Pos C.Wa ∧ Pos C.Wb ∧ Pos C.Wk ∧ Pos C.Wt ∧ Pos C.Ws
  posZ : Pos C.Ric ∧ Pos C.Mean ∧ Pos C.Pt ∧ Pos C.Pi ∧ Pos C.PY ∧ Pos C.PB
  posR : Pos C.P0 ∧ Pos C.P1 ∧ Pos C.P2

macro "fn_eval" loc:(Lean.Parser.Tactic.location)? : tactic =>
  `(tactic| simp only [Pi.add_apply, Pi.sub_apply, Pi.mul_apply, cst, vR, vN, vZ, Rec, R2, Jf, sgf, wf, nn,
    show ∀ f p, ofR f p = f p.1 from fun _ _ => rfl, show ∀ f p, ofZ f p = f p.2.2 from fun _ _ => rfl] $[$loc]?)

/-- A point, with `w = √(s² + R)`, `S = sin θ` and `c = cos θ`. -/
structure Geo where
  (R s w S c : ℝ)
  (hR : 0 < R) (hs : 0 < s) (hw : 0 < w) (hS : 0 < S) (hc : 0 < c)
  ew : w ^ 2 = s ^ 2 + R
  ec : c ^ 2 = 1 - S ^ 2
namespace Geo
variable (g : Geo)
abbrev p : P3 := (g.R, g.S ^ 2, g.s ^ 2)
def r : ℝ := g.s * g.w * g.S
def z : ℝ := (g.s ^ 2 + g.R / 2) * g.c
def cR (A P Q : ℝ) : ℝ := A + g.s * g.S / (2 * g.w) * P + g.c / 2 * Q
def cT (P Q : ℝ) : ℝ := g.s * g.w * g.c * P - (g.s ^ 2 + g.R / 2) * g.S * Q
def cS (P Q : ℝ) : ℝ := (2 * g.s ^ 2 + g.R) * g.S / g.w * P + 2 * g.s * g.c * Q
def G (A P Q A' P' Q' : ℝ) : ℝ :=
  iM * (A * A' + (g.r * Q - g.z * P) / g.R * ((g.r * Q' - g.z * P') / g.R)) + kap * (P * P' + Q * Q')
def fl (a b c : Fn) (x y z : ℝ) : ℝ := a g.p * x + b g.p * (g.S * g.c) * y + c g.p * g.s * z
lemma pii_eq : pii g.p = g.s ^ 2 * (g.s ^ 2 + g.R) + 1 / 4 * (g.R * g.R * g.S ^ 2) := rfl
lemma mem : g.p ∈ Dom ∧ g.p.2.1 < 1 := by
  have := g.hR; have := g.hs
  --> this✝ : 0 < g.R;  this : 0 < g.s
  have h : g.S ^ 2 < 1 := by linarith [g.ec, pow_pos g.hc 2]
  exact ⟨⟨g.hR, sq_nonneg _, h.le, sq_nonneg _, by rw [pii_eq]; positivity⟩, h⟩

set_option maxHeartbeats 1000000 in
lemma gradient (C : Cert) : ∃ A P Q, g.cR A P Q = d0 C.S g.p ∧ g.cT P Q = 2 * g.S * g.c * d1 C.S g.p ∧ g.cS P Q = 2 * g.s * d2 C.S g.p ∧
    ∀ A' P' Q', g.fl C.FR C.FN C.FZ (g.cR A' P' Q') (g.cT P' Q') (g.cS P' Q') = Jf g.p * g.G A P Q A' P' Q' := by
  have hp := g.mem.1.2.2.2.2; have ep := g.pii_eq
  --> hp : 0 < pii g.p;  ep : pii g.p = g.s ^ 2 * (g.s ^ 2 + g.R) + 1 / 4 * (g.R * g.R * g.S ^ 2)
  have := g.hR; have := g.hw; have ew := g.ew; have ec := g.ec
  --> this✝ : 0 < g.R;  this : 0 < g.w;  ew : g.w ^ 2 = g.s ^ 2 + g.R;  ec : g.c ^ 2 = 1 - g.S ^ 2
  simp only [fl, Cert.FR, Cert.FN, Cert.FZ]; fn_eval
  generalize d0 C.S g.p = x, d1 C.S g.p = y, d2 C.S g.p = v, pii g.p = k at *
  --> x y v k : ℝ;  hp : 0 < k;  ep : k = g.s ^ 2 * (g.s ^ 2 + g.R) + 1 / 4 * (g.R * g.R * g.S ^ 2)
  --> ⊢ (long)
  let P := g.r * (2 * (1 - g.S ^ 2) * y + (g.s ^ 2 + g.R / 2) * v) / k
  let Q := g.c * (g.s ^ 2 * (g.s ^ 2 + g.R) * v - (2 * g.s ^ 2 + g.R) * g.S ^ 2 * y) / k
  have c3 : g.c ^ 3 = g.c * (1 - g.S ^ 2) := by rw [← ec]; /-> ⊢ g.c ^ 3 = g.c * g.c ^ 2 -/ ring
  have c4 : g.c ^ 4 = (1 - g.S ^ 2) ^ 2 := by rw [← ec]; /-> ⊢ g.c ^ 4 = (g.c ^ 2) ^ 2 -/ ring
  have eR : g.R = g.w ^ 2 - g.s ^ 2 := by linarith
  refine ⟨x - g.cR 0 P Q, P, Q, by simp only [cR]; ring, ?_, ?_, fun A' P' Q' => ?_⟩ <;>
    simp only [cR, cT, cS, G, P, Q, r, z, kap] <;> field_simp <;> rw [ep, eR, ← sub_eq_zero] <;> ring_nf <;> simp only [ec, c3, c4] <;> ring

lemma model_le {k0 k k1 k2 : ℝ} (h0 : 0 < k0) (h1 : k0 < 1) (hk : k ≤ k0 * iM)
    (ht : k1 * pii g.p ≤ kap - k0 * iM / (4 * (1 - k0))) (hs : 4 * k2 * pii g.p ≤ (kap - k0 * iM / (4 * (1 - k0))) * (g.s ^ 2 + g.R)) (A P Q) :
    k * g.cR A P Q ^ 2 + k1 * g.cT P Q ^ 2 + k2 * g.cS P Q ^ 2 ≤ iM * A ^ 2 + kap * (P ^ 2 + Q ^ 2) := by
  have hp := g.mem.1.2.2.2.2; have hR := g.hR; have hw := g.hw; have hM := iM_pos
  --> hp : 0 < pii g.p;  hR : 0 < g.R;  hw : 0 < g.w;  hM : 0 < iM
  have e1 : g.cT P Q ^ 2 + (g.s ^ 2 + g.R) * g.cS P Q ^ 2 / 4 = pii g.p * (P ^ 2 + Q ^ 2) := by
    have eR : g.R = g.w ^ 2 - g.s ^ 2 := by linarith [g.ew]
    rw [pii_eq, cT, cS, eR]; field_simp; ring_nf; simp only [g.ec]; ring
  have e2 : k1 * g.cT P Q ^ 2 + k2 * g.cS P Q ^ 2 ≤ (kap - k0 * iM / (4 * (1 - k0))) * (P ^ 2 + Q ^ 2) := by
    refine le_of_mul_le_mul_left ?_ hp
    --> ⊢ pii g.p * (k1 * g.cT P Q ^ 2 + k2 * g.cS P Q ^ 2) ≤ pii g.p * ((kap - k0 * iM / (4 * (1 - k0))) * (P ^ 2 + Q ^ 2))
    rw [mul_left_comm, ← e1]
    --> ⊢ … ≤ (kap - k0 * iM / (4 * (1 - k0))) * (g.cT P Q ^ 2 + (g.s ^ 2 + g.R) * g.cS P Q ^ 2 / 4)
    linarith [mul_le_mul_of_nonneg_right ht (sq_nonneg (g.cT P Q)), mul_le_mul_of_nonneg_right hs (sq_nonneg (g.cS P Q))]
  have e3 : (g.s * g.S / (2 * g.w)) ^ 2 + (g.c / 2) ^ 2 ≤ 1 / 4 := by
    have : (g.s * g.S / (2 * g.w)) ^ 2 ≤ g.S ^ 2 / 4 := by
      rw [div_pow, div_le_iff₀ (by positivity), mul_pow 2, g.ew]; /-> ⊢ (g.s * g.S) ^ 2 ≤ g.S ^ 2 / 4 * (2 ^ 2 * (g.s ^ 2 + g.R)) -/ nlinarith [mul_nonneg hR.le (sq_nonneg g.S)]
    linarith [g.ec]
  have e4 : (g.cR A P Q - A) ^ 2 ≤ (P ^ 2 + Q ^ 2) / 4 := by
    rw [cR]; generalize g.s * g.S / (2 * g.w) = a, g.c / 2 = b at e3 ⊢
    --> a b : ℝ;  e3 : a ^ 2 + b ^ 2 ≤ 1 / 4  ⊢ (A + a * P + b * Q - A) ^ 2 ≤ (P ^ 2 + Q ^ 2) / 4
    linarith [sq_nonneg (a * Q - b * P), mul_le_mul_of_nonneg_right e3 (by positivity : 0 ≤ P ^ 2 + Q ^ 2)]
  generalize g.cR A P Q = x at *
  --> x : ℝ;  e4 : (x - A) ^ 2 ≤ (P ^ 2 + Q ^ 2) / 4
  --> ⊢ k * x ^ 2 + k1 * g.cT P Q ^ 2 + k2 * g.cS P Q ^ 2 ≤ iM * A ^ 2 + kap * (P ^ 2 + Q ^ 2)
  have h2 := sub_pos.2 h1
  --> h2 : 0 < 1 - k0
  have e5 : k0 * x ^ 2 - A ^ 2 ≤ k0 * (P ^ 2 + Q ^ 2) / (4 * (1 - k0)) := by
    rw [le_div_iff₀ (by positivity)]; /-> ⊢ (k0 * x ^ 2 - A ^ 2) * (4 * (1 - k0)) ≤ k0 * (P ^ 2 + Q ^ 2) -/ linarith [sq_nonneg (A - k0 * x), mul_le_mul_of_nonneg_left e4 h0.le]
  linear_combination e2 + mul_le_mul_of_nonneg_left e5 hM.le + mul_le_mul_of_nonneg_right hk (sq_nonneg x)

lemma centrifugal (C : Cert) (he : 0 < C.eps) {a β u v P Q : ℝ} (h1 : g.R * u + g.z * β = a) (h2 : g.R * v + g.z * P - g.r * Q = a) :
    4 * (C.In g.p)⁻¹ * a ^ 2 ≤ iM * (u ^ 2 + v ^ 2) + C.eps * β ^ 2 + kap * (P ^ 2 + Q ^ 2) := by
  have hR := g.hR; have hM := iM_pos
  --> hR : 0 < g.R;  hM : 0 < iM
  have hk : 0 < kap := by unfold kap; /-> ⊢ 0 < (2 + iM) / 4 -/ positivity
  have e : C.In g.p = 2 * g.R ^ 2 / iM + (g.z ^ 2 + g.r ^ 2) / kap + g.z ^ 2 / C.eps := by
    simp only [Cert.In, r, z, mul_pow, g.ew, g.ec]; fn_eval; /-> ⊢ 2 / iM * (g.R * g.R) + 1 / kap * ((g.s ^ 2 + 1 / 2 * g.R) * (g.s ^ 2 + 1 / 2 * g.R) - 1 / 4 * (g.R * g.R * g.S ^ 2)) + 1 / C.eps * ((g.s ^ 2 + 1 / 2 * g.R) * (g.s ^ 2 + 1 / 2 * g.R)) * (1 - g.S ^ 2) = 2 * g.R ^ 2 / iM + ((g.s ^ 2 + g.R / 2) ^ 2 * (1 - g.S ^ 2) + g.s ^ 2 * (g.s ^ 2 + g.R) * g.S ^ 2) / kap + (g.s ^ 2 + g.R / 2) ^ 2 * (1 - g.S ^ 2) / C.eps -/ ring
  have h0 : 0 < C.In g.p := by rw [e]; /-> ⊢ 0 < 2 * g.R ^ 2 / iM + (g.z ^ 2 + g.r ^ 2) / kap + g.z ^ 2 / C.eps -/ positivity
  obtain ⟨t, ht⟩ : ∃ t, 4 * (C.In g.p)⁻¹ * a ^ 2 = 4 * t * a - t ^ 2 * C.In g.p := ⟨2 * a / C.In g.p, by field_simp; /-> ⊢ 4 * a ^ 2 = a ^ 2 * 2 * (4 - 2) -/ ring⟩
  have am : ∀ m > 0, ∀ k x : ℝ, 2 * t * k * x - m * x ^ 2 ≤ t ^ 2 * k ^ 2 / m := fun m hm k x => by
    --> m : ℝ;  hm : m > 0;  k x : ℝ  ⊢ 2 * t * k * x - m * x ^ 2 ≤ t ^ 2 * k ^ 2 / m
    rw [le_div_iff₀ hm]; /-> ⊢ (2 * t * k * x - m * x ^ 2) * m ≤ t ^ 2 * k ^ 2 -/ linarith [sq_nonneg (t * k - m * x)]
  rw [ht, e]
  --> ⊢ 4 * t * a - t ^ 2 * (2 * g.R ^ 2 / iM + (g.z ^ 2 + g.r ^ 2) / kap + g.z ^ 2 / C.eps) ≤ …
  linear_combination am _ hM g.R u + am _ hM g.R v + am _ he g.z β + am _ hk g.z P + am _ hk (-g.r) Q - 2 * t * h1 - 2 * t * h2

def dv (F0 F1 F2 : Fn) (a x y z : ℝ) : ℝ := 2 * a * g.fl F0 F1 F2 x y z + Dv F0 F1 F2 g.p * a ^ 2
def model (C : Cert) (a x y z : ℝ) : ℝ :=
  Jf g.p * ((C.H g.R * x + C.gR g.p / (g.R * pii g.p) * a) ^ 2 + C.q g.p *
    (C.io (g.s ^ 2) / 6 * (y + g.S * g.c * g.R ^ 2 / (4 * pii g.p) * a) ^ 2 + C.tau (g.s ^ 2) / 4 * (z + 2 * g.s * C.gZ g.p / pii g.p * a) ^ 2 - a ^ 2))

set_option maxHeartbeats 1000000 in
theorem pointwise {C : Cert} {n} (hC : C.Valid n) {a b A P Q A' P' Q' ua ub u β : ℝ} (h0 : g.r * β = b) (h1 : g.R * u + g.z * β = a)
    (h2 : g.R * ub + g.z * P' - g.r * Q' = a) (h3 : g.R * ua + g.z * P - g.r * Q = -b) :
    g.model C a (g.cR A P Q) (g.cT P Q) (g.cS P Q) + g.dv C.FR C.FN C.FZ a (g.cR A P Q) (g.cT P Q) (g.cS P Q)
      + g.dv C.FR C.FN C.FZ b (g.cR A' P' Q') (g.cT P' Q') (g.cS P' Q') - g.dv C.MR C.MN C.MZ a (g.cR A P Q) (g.cT P Q) (g.cS P Q) ≤
    Jf g.p * (iM * (A ^ 2 + A' ^ 2 + ua ^ 2 + ub ^ 2 + u ^ 2) + kap * (P ^ 2 + Q ^ 2 + P' ^ 2 + Q' ^ 2 + β ^ 2))
      + (g.R * pii g.p - (2 * g.s ^ 2 + g.R) * g.R ^ 2 - C.rho * Jf g.p) * (a ^ 2 + b ^ 2) := by
  obtain ⟨-, he, k0, k1, -⟩ := hC.num
  --> he : 0 < C.eps;  k0 : 0 < C.k0;  k1 : C.k0 < 1
  obtain ⟨wa, wb, wk, wt, ws⟩ := hC.pos3
  --> wa : Pos C.Wa;  wb : Pos C.Wb;  wk : Pos C.Wk;  wt : Pos C.Wt;  ws : Pos C.Ws
  obtain ⟨m1, m2⟩ := g.mem
  --> m1 : g.p ∈ Dom;  m2 : g.p.2.1 < 1
  replace wa := wa _ m1 m2; replace wb := wb _ m1 m2; replace wk := wk _ m1 m2; replace wt := wt _ m1 m2; replace ws := ws _ m1 m2
  --> wa : 0 ≤ C.Wa g.p;  wb : 0 ≤ C.Wb g.p;  wk : 0 ≤ C.Wk g.p;  wt : 0 ≤ C.Wt g.p;  ws : 0 ≤ C.Ws g.p
  have hp := m1.2.2.2.2; have hR := g.hR; have hM := iM_pos
  --> hp : 0 < pii g.p;  hR : 0 < g.R;  hM : 0 < iM
  have hJ : 0 ≤ Jf g.p := by fn_eval; /-> ⊢ 0 ≤ g.R * g.R * pii g.p -/ positivity
  obtain ⟨x, y, z, c0, c1, c2, hf⟩ := g.gradient C
  --> x y z : ℝ;  c0 : g.cR x y z = d0 C.S g.p;  c1 : g.cT y z = 2 * g.S * g.c * d1 C.S g.p
  --> c2 : g.cS y z = 2 * g.s * d2 C.S g.p
  --> hf : ∀ (A' P' Q' : ℝ), g.fl C.FR C.FN C.FZ (g.cR A' P' Q') (g.cT P' Q') (g.cS P' Q') = Jf g.p * g.G x y z A' P' Q'
  simp only [Cert.Wk, Cert.Wt, Cert.Ws, Cert.Kp] at wk wt ws; fn_eval at wk wt ws
  --> wk : 0 ≤ C.k0 * iM - C.H2 g.p
  --> wt : 0 ≤ kap - C.k0 * iM / (4 * (1 - C.k0)) - 1 / 6 * C.q g.p * C.io (g.s ^ 2) * pii g.p
  --> ws : 0 ≤ (kap - C.k0 * iM / (4 * (1 - C.k0))) * (g.s ^ 2 + g.R) - C.q g.p * C.tau (g.s ^ 2) * pii g.p
  have i1 := g.model_le (k := C.H2 g.p) (k1 := C.q g.p * C.io (g.s ^ 2) / 6) (k2 := C.q g.p * C.tau (g.s ^ 2) / 4) k0 k1
    (by linarith) (by linarith) (by linarith) (A - a * x) (P - a * y) (Q - a * z)
  --> i1 : C.H2 g.p * g.cR (A - a * x) (P - a * y) (Q - a * z) ^ 2 + C.q g.p * C.io (g.s ^ 2) / 6 * g.cT (P - a * y) (Q - a * z) ^ 2 + C.q g.p * C.tau (g.s ^ 2) / 4 * g.cS (P - a * y) (Q - a * z) ^ 2 ≤ iM * (A - a * x) ^ 2 + kap * ((P - a * y) ^ 2 + (Q - a * z) ^ 2)
  have e0 : g.cR (A - a * x) (P - a * y) (Q - a * z) = g.cR A P Q - a * d0 C.S g.p := by rw [← c0]; unfold cR; /-> ⊢ A - a * x + g.s * g.S / (2 * g.w) * (P - a * y) + g.c / 2 * (Q - a * z) = A + g.s * g.S / (2 * g.w) * P + g.c / 2 * Q - a * (x + g.s * g.S / (2 * g.w) * y + g.c / 2 * z) -/ ring
  have e1 : g.cT (P - a * y) (Q - a * z) = g.cT P Q - a * (2 * g.S * g.c * d1 C.S g.p) := by rw [← c1]; unfold cT; /-> ⊢ g.s * g.w * g.c * (P - a * y) - (g.s ^ 2 + g.R / 2) * g.S * (Q - a * z) = g.s * g.w * g.c * P - (g.s ^ 2 + g.R / 2) * g.S * Q - a * (g.s * g.w * g.c * y - (g.s ^ 2 + g.R / 2) * g.S * z) -/ ring
  have e2 : g.cS (P - a * y) (Q - a * z) = g.cS P Q - a * (2 * g.s * d2 C.S g.p) := by rw [← c2]; unfold cS; /-> ⊢ (2 * g.s ^ 2 + g.R) * g.S / g.w * (P - a * y) + 2 * g.s * g.c * (Q - a * z) = (2 * g.s ^ 2 + g.R) * g.S / g.w * P + 2 * g.s * g.c * Q - a * ((2 * g.s ^ 2 + g.R) * g.S / g.w * y + 2 * g.s * g.c * z) -/ ring
  rw [e0, e1, e2] at i1
  --> i1 : C.H2 g.p * (g.cR A P Q - a * d0 C.S g.p) ^ 2 + C.q g.p * C.io (g.s ^ 2) / 6 * (g.cT P Q - a * (2 * g.S * g.c * d1 C.S g.p)) ^ 2 + C.q g.p * C.tau (g.s ^ 2) / 4 * (g.cS P Q - a * (2 * g.s * d2 C.S g.p)) ^ 2 ≤ …
  have i2 := g.centrifugal C he (v := ub - b * ((g.r * z - g.z * y) / g.R)) (P := P' - b * y) (Q := Q' - b * z) h1 (by rw [← h2]; field_simp; /-> ⊢ g.R * ub - b * (g.r * z - g.z * y) + g.z * (P' - b * y) - g.r * (Q' - b * z) = g.R * ub + g.z * P' - g.r * Q' -/ ring)
  --> i2 : 4 * (C.In g.p)⁻¹ * a ^ 2 ≤ iM * (u ^ 2 + (ub - b * ((g.r * z - g.z * y) / g.R)) ^ 2) + C.eps * β ^ 2 + kap * ((P' - b * y) ^ 2 + (Q' - b * z) ^ 2)
  have e3 : C.GS g.p = Jf g.p * g.G x y z x y z := by
    rw [← hf, c0, c1, c2, fl, Cert.GS]; fn_eval; rw [← g.ec]; /-> ⊢ C.FR g.p * d0 C.S g.p + 2 * (g.S ^ 2 * g.c ^ 2 * C.FN g.p * d1 C.S g.p + g.s ^ 2 * C.FZ g.p * d2 C.S g.p) = C.FR g.p * d0 C.S g.p + C.FN g.p * (g.S * g.c) * (2 * g.S * g.c * d1 C.S g.p) + C.FZ g.p * g.s * (2 * g.s * d2 C.S g.p) -/ ring
  have e4 : ∀ X Y Z, g.model C a X Y Z = Jf g.p * (C.H2 g.p * (X - a * d0 C.S g.p) ^ 2 + C.q g.p * C.io (g.s ^ 2) / 6 * (Y - a * (2 * g.S * g.c * d1 C.S g.p)) ^ 2
      + C.q g.p * C.tau (g.s ^ 2) / 4 * (Z - a * (2 * g.s * d2 C.S g.p)) ^ 2) + 2 * a * g.fl C.MR C.MN C.MZ X Y Z
      - a ^ 2 * (Jf g.p * C.M1 g.p - C.M2 g.p * (pii g.p)⁻¹) := fun X Y Z => by
    --> X Y Z : ℝ
    --> ⊢ g.model C a X Y Z = Jf g.p * (C.H2 g.p * (X - a * d0 C.S g.p) ^ 2 + C.q g.p * C.io (g.s ^ 2) / 6 * (Y - a * (2 * g.S * g.c * d1 C.S g.p)) ^ 2 + C.q g.p * C.tau (g.s ^ 2) / 4 * (Z - a * (2 * g.s * d2 C.S g.p)) ^ 2) + 2 * a * g.fl C.MR C.MN C.MZ X Y Z - a ^ 2 * (Jf g.p * C.M1 g.p - C.M2 g.p * (pii g.p)⁻¹)
    simp only [model, fl, Cert.MR, Cert.MN, Cert.MZ, Cert.M1, Cert.M2, Cert.H2]; fn_eval; rw [← g.ec]; field_simp; ring
  have e5 : C.W0 g.p = g.R * pii g.p - (2 * g.s ^ 2 + g.R) * g.R ^ 2 - C.rho * Jf g.p - Dv C.FR C.FN C.FZ g.p - Jf g.p * g.G x y z x y z := by
    rw [← e3, Cert.W0]; fn_eval; /-> ⊢ g.R * pii g.p - 2 * (g.s ^ 2 + 1 / 2 * g.R) * (g.R * g.R) - C.rho * (g.R * g.R * pii g.p) - Dv C.FR C.FN C.FZ g.p - C.GS g.p = … - C.rho * (g.R * g.R * pii g.p) - Dv C.FR C.FN C.FZ g.p - C.GS g.p -/ ring
  have wa' : 0 ≤ (C.W0 g.p + Jf g.p * C.M1 g.p + Dv C.MR C.MN C.MZ g.p + (4 * Jf g.p * (C.In g.p)⁻¹ - C.M2 g.p * (pii g.p)⁻¹)) * a ^ 2 :=
    mul_nonneg wa (sq_nonneg a)
  have wb' : 0 ≤ C.W0 g.p * b ^ 2 + (kap - C.eps) * Jf g.p * β ^ 2 := by
    refine (mul_nonneg wb (sq_nonneg β)).trans_eq ?_
    --> ⊢ C.Wb g.p * β ^ 2 = C.W0 g.p * b ^ 2 + (kap - C.eps) * Jf g.p * β ^ 2
    simp only [Cert.Wb, ← h0, r, mul_pow, g.ew]; fn_eval; /-> ⊢ (g.s ^ 2 * (g.s ^ 2 + g.R) * g.S ^ 2 * C.W0 g.p + (kap - C.eps) * (g.R * g.R * pii g.p)) * β ^ 2 = C.W0 g.p * (g.s ^ 2 * (g.s ^ 2 + g.R) * g.S ^ 2 * β ^ 2) + (kap - C.eps) * (g.R * g.R * pii g.p) * β ^ 2 -/ ring
  have e6 : (g.r * Q - g.z * P) / g.R = ua + b / g.R := by field_simp; /-> ⊢ g.r * Q - g.z * P = g.R * ua + b -/ linarith
  have e7 : (g.r * Q' - g.z * P') / g.R = ub - a / g.R := by field_simp; /-> ⊢ g.r * Q' - g.z * P' = g.R * ub - a -/ linarith
  simp only [e5, G] at wa' wb'
  --> wa' : 0 ≤ (g.R * pii g.p - (2 * g.s ^ 2 + g.R) * g.R ^ 2 - C.rho * Jf g.p - Dv C.FR C.FN C.FZ g.p - Jf g.p * (iM * (x * x + (g.r * z - g.z * y) / g.R * ((g.r * z - g.z * y) / g.R)) + kap * (y * y + z * z)) + Jf g.p * C.M1 g.p + Dv C.MR C.MN C.MZ g.p + …) * a ^ 2
  --> wb' : 0 ≤ (g.R * pii g.p - (2 * g.s ^ 2 + g.R) * g.R ^ 2 - C.rho * Jf g.p - Dv C.FR C.FN C.FZ g.p - Jf g.p * (iM * (x * x + (g.r * z - g.z * y) / g.R * ((g.r * z - g.z * y) / g.R)) + kap * (y * y + z * z))) * b ^ 2 + (kap - C.eps) * Jf g.p * β ^ 2
  simp only [dv, e4, hf, G, e6, e7]
  generalize (g.r * z - g.z * y) / g.R = d at *
  --> d : ℝ;  i2 : 4 * (C.In g.p)⁻¹ * a ^ 2 ≤ iM * (u ^ 2 + (ub - b * d) ^ 2) + C.eps * β ^ 2 + …
  --> wa' : 0 ≤ (… - Jf g.p * (iM * (x * x + d * d) + kap * (y * y + z * z)) + Jf g.p * C.M1 g.p + Dv C.MR C.MN C.MZ g.p + …) * a ^ 2
  --> wb' : 0 ≤ (… - Jf g.p * (iM * (x * x + d * d) + kap * (y * y + z * z))) * b ^ 2 + (kap - C.eps) * Jf g.p * β ^ 2
  --> ⊢ (long)
  linear_combination wa' + wb' + mul_le_mul_of_nonneg_left i1 hJ + mul_le_mul_of_nonneg_left i2 hJ
    + (by positivity : 0 ≤ Jf g.p * iM * ((ua - a * d) ^ 2 + (A' - b * x) ^ 2))
end Geo

end Mu
end

/-! ## A valid certificate bounds the number of levels -/
noncomputable section
open Filter Topology Set Real
open scoped ContDiff
namespace Mu

structure VF (v : E6 → Space) (A X : ℝ) : Prop where
  sm : ContDiff ℝ ∞ v
  rot : ∀ (R : Space ≃ₗᵢ[ℝ] Space) x, v (R ∘ x) = R (v x)
  swap : ∀ x, v (x ∘ Equiv.swap 0 1) = -v x
  supp : ∀ x, v x ≠ 0 → ∀ a, A < rr a x ∧ rr a x < X
lemma make_VF {f : E6 → ℝ} {A X} (hs : ContDiff ℝ ∞ f) (ho : IsOddVector f) (h : ∀ x, f x ≠ 0 → ∀ a, A < rr a x ∧ rr a x < X) :
    ∃ v, VF v A X ∧ f = (v · 2) := by
  obtain ⟨h1, v, h2, h3⟩ := ho
  --> h1 : ∀ (x : Fin 2 → Space), f (x ∘ ⇑(Equiv.swap 0 1)) = -f x;  v : (Fin 2 → Space) → Space
  --> h2 : ∀ (x : Fin 2 → Space), f x = (v x).ofLp 2
  --> h3 : ∀ (R : Space ≃ₗᵢ[ℝ] Space) (x : Fin 2 → Space), v (⇑R ∘ x) = R (v x)
  have key : ∀ k, ∃ R : Space ≃ₗᵢ[ℝ] Space, ∀ x, v x k = f (R ∘ x) := fun k => by
    --> k : Fin 3  ⊢ ∃ R, ∀ (x : Fin 2 → Space), (v x).ofLp k = f (⇑R ∘ x)
    by_cases hk : k = 2
    --> hk : k = 2
    · exact ⟨1, fun x => hk ▸ (h2 x).symm⟩
    --> hk : ¬k = 2
    obtain ⟨R, hR⟩ := exists_rot hk (π / 2)
    --> R : Space ≃ₗᵢ[ℝ] Space;  hR : ⇑R = rot k 2 (π / 2)
    exact ⟨R, fun x => by rw [h2, h3]; /-> x : Fin 2 → Space  ⊢ (v x).ofLp k = (R (v x)).ofLp 2 -/ simp [hR, rot, ee_apply, Ne.symm hk]⟩
  choose R hR using key
  --> R : Fin 3 → Space ≃ₗᵢ[ℝ] Space;  hR : ∀ (k : Fin 3) (x : Fin 2 → Space), (v x).ofLp k = f (⇑(R k) ∘ x)
  refine ⟨v, ⟨contDiff_euclidean.2 fun k => ?_, h3, fun x => ?_, fun x hx a => ?_⟩, funext h2⟩
  --> k : Fin 3  ⊢ ContDiff ℝ ∞ fun x => (v x).ofLp k
  · simp only [hR]; /-> ⊢ ContDiff ℝ ∞ fun x => f (⇑(R k) ∘ x) -/ exact hs.comp (contDiff_pi.2 fun i => (R k).contDiff.comp (contDiff_apply ℝ Space i))
  --> x : Fin 2 → Space  ⊢ v (x ∘ ⇑(Equiv.swap 0 1)) = -v x
  · ext k; simp only [PiLp.neg_apply, hR]; /-> k : Fin 3  ⊢ f (⇑(R k) ∘ x ∘ ⇑(Equiv.swap 0 1)) = -f (⇑(R k) ∘ x) -/ exact h1 (R k ∘ x)
  --> x : E6;  hx : v x ≠ 0;  a : Fin 3  ⊢ A < rr a x ∧ rr a x < X
  · obtain ⟨k, hk⟩ : ∃ k, v x k ≠ 0 := by contrapose! hx; ext k; /-> hx : ∀ (k : Fin 3), (v x).ofLp k = 0;  k : Fin 3  ⊢ (v x).ofLp k = WithLp.ofLp 0 k -/ exact hx k
    simpa only [rr_rot] using h (R k ∘ x) (hR k x ▸ hk) a

lemma frob (R : Space ≃ₗᵢ[ℝ] Space) (l : Space →L[ℝ] ℝ) : ∑ k, l (R (ee k)) ^ 2 = ∑ k, l (ee k) ^ 2 := by
  obtain ⟨y, rfl⟩ := (InnerProductSpace.toDual ℝ Space).surjective l
  have : ∀ y : Space, ∑ k, inner ℝ y (ee k) ^ 2 = ‖y‖ ^ 2 := fun y => by
    simp [ee, EuclideanSpace.inner_single_right, norm_sq3, Fin.sum_univ_three]
  obtain ⟨y, rfl⟩ := R.surjective y
  simp [this]
lemma intertwine {v : E6 → Space} (h : ContDiff ℝ ∞ v) (A : E6 →L[ℝ] E6) (B : Space →L[ℝ] Space) (e : ∀ x, v (A x) = B (v x)) (x y) :
    fderiv ℝ v (A x) (A y) = B (fderiv ℝ v x y) := by
  have d := fun x => (h.differentiable (by simp) x).hasFDerivAt
  --> d : ∀ (x : E6), HasFDerivAt v (fderiv ℝ v x) x
  exact DFunLike.congr_fun (((d (A x)).comp x A.hasFDerivAt).unique ((B.hasFDerivAt.comp x (d x)).congr_of_eventuallyEq (.of_forall e))) y
def den (E : ℝ) (v : E6 → Space) (x : E6) : ℝ := ∑ m, qd E (v · m) (v · m) x
lemma lift_jac (i y) : lift i y = jac ((![1, -1, 0] i : ℝ) • y) ((![1 / 2, 1 / 2, 1] i : ℝ) • y) := by
  funext k; /-> k : Fin 2  ⊢ lift i y k = jac (![1, -1, 0] i • y) (![1 / 2, 1 / 2, 1] i • y) k -/ fin_cases i <;> fin_cases k <;> simp [lift, jac] <;> module

section
variable {v : E6 → Space} {A X : ℝ} (h : VF v A X)
include h
lemma VF.qd_eq (E m x) : qd E (v · m) (v · m) x = ∑ j, ms j * fderiv ℝ v x (dir j) m ^ 2 + (pot x - E) * v x m ^ 2 := by
  have : ∀ j, DD j (v · m) x = fderiv ℝ v x (dir j) m := fun j => DFunLike.congr_fun
    ((EuclideanSpace.proj m : Space →L[ℝ] ℝ).hasFDerivAt.comp x (h.sm.differentiable (by simp) x).hasFDerivAt).fderiv _
  simp only [qd, this, sq, mul_assoc]
lemma VF.qd_rot (R : Space ≃ₗᵢ[ℝ] Space) (E m x) :
    qd E (v · m) (v · m) (R ∘ x) = ∑ j, ms j * R (fderiv ℝ v x (dir j)) m ^ 2 + (pot x - E) * R (v x) m ^ 2 := by
  simp only [h.qd_eq, h.rot, pot, rr_rot, Fintype.sum_prod_type, ms, ← Finset.mul_sum, dir]
  --> ⊢ ∑ x_1, ![iM / 2, iM / 2, 1 / 2] x_1 * ∑ i, ((fderiv ℝ v (⇑R ∘ x)) (lift x_1 (ee i))).ofLp m ^ 2 + (1 / rr 2 x - 1 / rr 0 x - 1 / rr 1 x - E) * (R (v x)).ofLp m ^ 2 = ∑ x_1, ![iM / 2, iM / 2, 1 / 2] x_1 * ∑ i, (R ((fderiv ℝ v x) (lift x_1 (ee i)))).ofLp m ^ 2 + (1 / rr 2 x - 1 / rr 0 x - 1 / rr 1 x - E) * (R (v x)).ofLp m ^ 2
  congr 1; refine Finset.sum_congr rfl fun i _ => ?_; congr 1
  --> i : Fin 3;  x✝ : i ∈ Finset.univ
  --> ⊢ ∑ i_1, ((fderiv ℝ v (⇑R ∘ x)) (lift i (ee i_1))).ofLp m ^ 2 = ∑ i_1, (R ((fderiv ℝ v x) (lift i (ee i_1)))).ofLp m ^ 2
  obtain ⟨L, hL⟩ : ∃ L : Space →L[ℝ] E6, ∀ y, lift i y = L y :=
    ⟨.pi fun k => (![![1, 0], ![0, 1], ![1, 1]] i k : ℝ) • .id ℝ Space, fun y => by funext k; /-> y : Space;  k : Fin 2  ⊢ lift i y k = (ContinuousLinearMap.pi fun k => ![![1, 0], ![0, 1], ![1, 1]] i k • ContinuousLinearMap.id ℝ Space) y k -/ fin_cases i <;> fin_cases k <;> simp [lift]⟩
  have := frob R ((EuclideanSpace.proj m : Space →L[ℝ] ℝ) ∘L fderiv ℝ v (R ∘ x) ∘L L)
  --> this : ∑ k, (EuclideanSpace.proj m ∘SL fderiv ℝ v (⇑R ∘ x) ∘SL L) (R (ee k)) ^ 2 = ∑ k, (EuclideanSpace.proj m ∘SL fderiv ℝ v (⇑R ∘ x) ∘SL L) (ee k) ^ 2
  simp only [ContinuousLinearMap.comp_apply, ← hL] at this
  --> this : ∑ x_1, (EuclideanSpace.proj m) ((fderiv ℝ v (⇑R ∘ x)) (lift i (R (ee x_1)))) ^ 2 = ∑ x_1, (EuclideanSpace.proj m) ((fderiv ℝ v (⇑R ∘ x)) (lift i (ee x_1))) ^ 2
  refine this.symm.trans (Finset.sum_congr rfl fun k _ => ?_)
  --> k : Fin 3;  x✝ : k ∈ Finset.univ
  --> ⊢ (EuclideanSpace.proj m) ((fderiv ℝ v (⇑R ∘ x)) (lift i (R (ee k)))) ^ 2 = (R ((fderiv ℝ v x) (lift i (ee k)))).ofLp m ^ 2
  have e : lift i (R (ee k)) = R ∘ lift i (ee k) := by simp only [lift_jac, jac_rot, map_smul]
  rw [e]
  --> ⊢ (EuclideanSpace.proj m) ((fderiv ℝ v (⇑R ∘ x)) (⇑R ∘ lift i (ee k))) ^ 2 = …
  exact congrArg (· m ^ 2) (intertwine h.sm (.pi fun k => R.toLinearIsometry.toContinuousLinearMap ∘L .proj k)
    R.toLinearIsometry.toContinuousLinearMap (h.rot R) x _)
lemma VF.den_rot (E) : Invar (den E v) := fun R x => by
  --> ⊢ den E v (⇑R ∘ x) = den E v x
  have : ∀ y : Space, ∑ m, y m ^ 2 = ‖y‖ ^ 2 := fun y => by rw [norm_sq3, Fin.sum_univ_three]
  simp only [den, h.qd_rot]; simp only [h.qd_eq, Finset.sum_add_distrib]
  --> ⊢ ∑ x_1, ∑ x_2, ms x_2 * (R ((fderiv ℝ v x) (dir x_2))).ofLp x_1 ^ 2 + ∑ x_1, (pot x - E) * (R (v x)).ofLp x_1 ^ 2 = ∑ x_1, ∑ x_2, ms x_2 * ((fderiv ℝ v x) (dir x_2)).ofLp x_1 ^ 2 + ∑ x_1, (pot x - E) * (v x).ofLp x_1 ^ 2
  rw [Finset.sum_comm, eq_comm, Finset.sum_comm]
  --> ⊢ ∑ y, ∑ x_1, ms y * ((fderiv ℝ v x) (dir y)).ofLp x_1 ^ 2 + … = ∑ y, ∑ x_1, ms y * (R ((fderiv ℝ v x) (dir y))).ofLp x_1 ^ 2 + ∑ x_1, (pot x - E) * (R (v x)).ofLp x_1 ^ 2
  simp only [← Finset.mul_sum, this, R.norm_map]
lemma VF.den_mirror (E R θ s) : den E v (cfg R (π - θ) s) = den E v (cfg R θ s) := by
  obtain ⟨Q, hQ⟩ := exists_rot (by decide : (1 : Fin 3) ≠ 2) π
  --> Q : Space ≃ₗᵢ[ℝ] Space;  hQ : ⇑Q = Mu.rot 1 2 π
  have e : cfg R (π - θ) s = (Q ∘ cfg R θ s) ∘ Equiv.swap 0 1 := by
    funext i; /-> i : Fin 2  ⊢ cfg R (π - θ) s i = ((⇑Q ∘ cfg R θ s) ∘ ⇑(Equiv.swap 0 1)) i -/ fin_cases i <;> simp [hQ, Mu.rot, cfg, pos, jac, ee_apply] <;> module
  rw [e, ← h.den_rot E Q (cfg R θ s)]
  --> ⊢ den E v ((⇑Q ∘ cfg R θ s) ∘ ⇑(Equiv.swap 0 1)) = den E v (⇑Q ∘ cfg R θ s)
  generalize Q ∘ cfg R θ s = x
  --> x : Fin 2 → Space  ⊢ den E v (x ∘ ⇑(Equiv.swap 0 1)) = den E v x
  have k : ∀ i y, fderiv ℝ v (x ∘ Equiv.swap 0 1) (lift i y) = -fderiv ℝ v x (lift (![1, 0, 2] i) y) := fun i y => by
    --> i : Fin 3;  y : Space
    --> ⊢ (fderiv ℝ v (x ∘ ⇑(Equiv.swap 0 1))) (lift i y) = -(fderiv ℝ v x) (lift (![1, 0, 2] i) y)
    have : lift i y = lift (![1, 0, 2] i) y ∘ Equiv.swap 0 1 := by funext k; /-> k : Fin 2  ⊢ lift i y k = (lift (![1, 0, 2] i) y ∘ ⇑(Equiv.swap 0 1)) k -/ fin_cases i <;> fin_cases k <;> rfl
    rw [this]
    --> ⊢ … (lift (![1, 0, 2] i) y ∘ ⇑(Equiv.swap 0 1)) = …
    exact intertwine h.sm (.pi fun k => .proj (Equiv.swap 0 1 k)) (-ContinuousLinearMap.id ℝ Space) h.swap x _
  refine Finset.sum_congr rfl fun m _ => ?_
  --> m : Fin 3;  x✝ : m ∈ Finset.univ
  --> ⊢ qd E (fun x => (v x).ofLp m) (fun x => (v x).ofLp m) (x ∘ ⇑(Equiv.swap 0 1)) = qd E (fun x => (v x).ofLp m) (fun x => (v x).ofLp m) x
  simp only [h.qd_eq, dir, k, h.swap, pot, rr_swap x, Fintype.sum_prod_type, Fin.sum_univ_three, ms, Matrix.cons_val, PiLp.neg_apply]; ring

lemma VF.kinematics (R r z : ℝ) : ∃ A P : Fin 3 → Space,
    (∀ (m) (a b c : ℝ → ℝ) (a' b' c' t), HasDerivAt a a' t → HasDerivAt b b' t → HasDerivAt c c' t → a t = R → b t = r → c t = z →
      HasDerivAt (fun t => v (pos (a t) (b t) (c t)) m) (a' * A 2 m + b' * P 0 m + c' * P 2 m) t) ∧
    r * P 1 1 = v (pos R r z) 0 ∧ R * A 1 1 + z * P 1 1 = v (pos R r z) 2 ∧
    R * A 0 0 + z * P 0 0 - r * P 2 0 = v (pos R r z) 2 ∧ R * A 0 2 + z * P 0 2 - r * P 2 2 = -v (pos R r z) 0 ∧
    ∀ E, iM * (A 2 2 ^ 2 + A 2 0 ^ 2 + A 0 2 ^ 2 + A 0 0 ^ 2 + A 1 1 ^ 2) + kap * (P 0 2 ^ 2 + P 2 2 ^ 2 + P 0 0 ^ 2 + P 2 0 ^ 2 + P 1 1 ^ 2)
      + (pot (pos R r z) - E) * (v (pos R r z) 2 ^ 2 + v (pos R r z) 0 ^ 2) ≤ den E v (pos R r z) := by
  have d := (h.sm.differentiable (by simp) (pos R r z)).hasFDerivAt
  --> d : HasFDerivAt v (fderiv ℝ v (pos R r z)) (pos R r z)
  obtain ⟨A, P, hL⟩ : ∃ A P : Fin 3 → Space, ∀ w y, fderiv ℝ v (pos R r z) (jac w y) = ∑ k, (w k • A k + y k • P k) := by
    refine ⟨fun k => fderiv ℝ v (pos R r z) (jac (ee k) 0), fun k => fderiv ℝ v (pos R r z) (jac 0 (ee k)), fun w y => ?_⟩
    --> w y : Space
    --> ⊢ (fderiv ℝ v (pos R r z)) (jac w y) = ∑ k, (w.ofLp k • (fun k => (fderiv ℝ v (pos R r z)) (jac (ee k) 0)) k + y.ofLp k • (fun k => (fderiv ℝ v (pos R r z)) (jac 0 (ee k))) k)
    simp only [← map_smul, ← map_add, ← map_sum]; congr 1
    --> ⊢ jac w y = ∑ x, (w.ofLp x • jac (ee x) 0 + y.ofLp x • jac 0 (ee x))
    ext i k; /-> i : Fin 2;  k : Fin 3  ⊢ (jac w y i).ofLp k = ((∑ x, (w.ofLp x • jac (ee x) 0 + y.ofLp x • jac 0 (ee x))) i).ofLp k -/ fin_cases k <;> simp [jac, Fin.sum_univ_three, ee_apply] <;> ring
  have curve : ∀ (w y : ℝ → Space) w' y' t, HasDerivAt w w' t → HasDerivAt y y' t → pos R r z = jac (w t) (y t) →
      HasDerivAt (fun t => v (jac (w t) (y t))) (∑ k, (w' k • A k + y' k • P k)) t := fun w y w' y' t hw hy e =>
    hL w' y' ▸ d.comp_hasDerivAt_of_eq t (f := fun t => jac (w t) (y t)) (f' := jac w' y')
      (hasDerivAt_pi.2 fun i => hy.add (hw.const_smul (![1 / 2, -1 / 2] i : ℝ))) e
  have gen : ∀ i j y, HasDerivAt (fun φ => Mu.rot i j φ y) ((-y j) • ee i + y i • ee j) 0 := fun i j y =>
    (((((((hasDerivAt_cos 0).sub_const 1).mul_const _).sub ((hasDerivAt_sin 0).mul_const _)).smul_const _).const_add _).add
      ((((hasDerivAt_sin 0).mul_const _).add (((hasDerivAt_cos 0).sub_const 1).mul_const _)).smul_const _)).congr_deriv (by simp)
  have inf := fun i j (ij : i ≠ j) m => congrArg (· m) <| (curve _ _ _ _ 0 (gen i j (R • ee 2)) (gen i j (r • ee 0 + z • ee 2))
    (by simp [Mu.rot, pos])).unique ((gen i j (v (pos R r z))).congr_of_eventuallyEq (.of_forall fun φ => by
      --> i j : Fin 3;  ij : i ≠ j;  m : Fin 3;  φ : ℝ
      --> ⊢ (fun t => v (jac (Mu.rot i j t (R • ee 2)) (Mu.rot i j t (r • ee 0 + z • ee 2)))) φ = (fun φ => Mu.rot i j φ (v (pos R r z))) φ
      obtain ⟨Q, hQ⟩ := exists_rot ij φ
      --> Q : Space ≃ₗᵢ[ℝ] Space;  hQ : ⇑Q = Mu.rot i j φ
      simp only [← hQ, ← jac_rot, h.rot, pos]))
  --> inf : ∀ (i j : Fin 3), i ≠ j → ∀ (m : Fin 3), (∑ k, ((-(R • ee 2).ofLp j • ee i + (R • ee 2).ofLp i • ee j).ofLp k • A k + (-(r • ee 0 + z • ee 2).ofLp j • ee i + (r • ee 0 + z • ee 2).ofLp i • ee j).ofLp k • P k)).ofLp m = (-(v (pos R r z)).ofLp j • ee i + (v (pos R r z)).ofLp i • ee j).ofLp m
  have v1 : v (pos R r z) 1 = 0 := by
    obtain ⟨Q, hQ⟩ := exists_rot (by decide : (0 : Fin 3) ≠ 2) π
    --> Q : Space ≃ₗᵢ[ℝ] Space;  hQ : ⇑Q = Mu.rot 0 2 π
    have e : (Q.trans (.neg ℝ)) ∘ pos R r z = pos R r z := by
      rw [pos, jac_rot]; /-> ⊢ jac (… (R • ee 2)) ((Q.trans (LinearIsometryEquiv.neg ℝ)) (r • ee 0 + z • ee 2)) = jac (R • ee 2) (r • ee 0 + z • ee 2) -/ congr 1 <;> simp [hQ, Mu.rot, ee_apply] <;> module
    have := congrArg (· 1) (h.rot (Q.trans (.neg ℝ)) (pos R r z))
    --> this : (v (⇑(Q.trans (LinearIsometryEquiv.neg ℝ)) ∘ pos R r z)).ofLp 1 = ((Q.trans (LinearIsometryEquiv.neg ℝ)) (v (pos R r z))).ofLp 1
    rw [e] at this; simp [hQ, Mu.rot, ee_apply] at this; /-> this : (v (pos R r z)).ofLp 1 = -(v (pos R r z)).ofLp 1 -/ linarith
  refine ⟨A, P, fun m a b c a' b' c' t ha hb hc e0 e1 e2 => ?_, ?_, ?_, ?_, ?_, fun E => ?_⟩
  --> m : Fin 3;  a b c : ℝ → ℝ;  a' b' c' t : ℝ;  ha : HasDerivAt a a' t;  hb : HasDerivAt b b' t
  --> hc : HasDerivAt c c' t;  e0 : a t = R;  e1 : b t = r;  e2 : c t = z
  --> ⊢ HasDerivAt (fun t => (v (pos (a t) (b t) (c t))).ofLp m) (a' * (A 2).ofLp m + b' * (P 0).ofLp m + c' * (P 2).ofLp m) t
  · refine ((EuclideanSpace.proj m : Space →L[ℝ] ℝ).hasFDerivAt.comp_hasDerivAt t (curve _ _ _ _ t (ha.smul_const (ee 2))
      ((hb.smul_const (ee 0)).fun_add (hc.smul_const (ee 2))) (by rw [e0, e1, e2, pos]))).congr_deriv ?_
    --> ⊢ (EuclideanSpace.proj m) (∑ k, ((a' • ee 2).ofLp k • A k + (b' • ee 0 + c' • ee 2).ofLp k • P k)) = … + c' * (P 2).ofLp m
    simp [Fin.sum_univ_three, ee_apply]; /-> ⊢ b' * (P 0).ofLp m + (a' * (A 2).ofLp m + c' * (P 2).ofLp m) = … -/ ring
  --> ⊢ r * (P 1).ofLp 1 = (v (pos R r z)).ofLp 0
  · have := inf 0 1 (by decide) 1; simp [Fin.sum_univ_three, ee_apply] at this; /-> this : r * (P 1).ofLp 1 = (v (pos R r z)).ofLp 0 -/ linarith
  --> ⊢ R * (A 1).ofLp 1 + z * (P 1).ofLp 1 = (v (pos R r z)).ofLp 2
  · have := inf 2 1 (by decide) 1; simp [Fin.sum_univ_three, ee_apply] at this; /-> this : R * (A 1).ofLp 1 + z * (P 1).ofLp 1 = (v (pos R r z)).ofLp 2 -/ linarith
  --> ⊢ R * (A 0).ofLp 0 + z * (P 0).ofLp 0 - r * (P 2).ofLp 0 = (v (pos R r z)).ofLp 2
  · have := inf 2 0 (by decide) 0; simp [Fin.sum_univ_three, ee_apply] at this; /-> this : R * (A 0).ofLp 0 + z * (P 0).ofLp 0 + -(r * (P 2).ofLp 0) = (v (pos R r z)).ofLp 2 -/ linarith
  --> ⊢ R * (A 0).ofLp 2 + z * (P 0).ofLp 2 - r * (P 2).ofLp 2 = -(v (pos R r z)).ofLp 0
  · have := inf 2 0 (by decide) 2; simp [Fin.sum_univ_three, ee_apply] at this; /-> this : R * (A 0).ofLp 2 + z * (P 0).ofLp 2 + -(r * (P 2).ofLp 2) = -(v (pos R r z)).ofLp 0 -/ linarith
  --> E : ℝ
  have hM := iM_pos
  --> hM : 0 < iM
  have : 0 ≤ iM * (A 0 1 ^ 2 + A 2 1 ^ 2 + A 1 0 ^ 2 + A 1 2 ^ 2) + (2 + iM) / 4 * (P 0 1 ^ 2 + P 2 1 ^ 2 + P 1 0 ^ 2 + P 1 2 ^ 2) := by positivity
  simp only [den, h.qd_eq, dir, lift_jac, hL, Fintype.sum_prod_type, Fin.sum_univ_three, ms, Matrix.cons_val, PiLp.add_apply, PiLp.smul_apply,
    smul_eq_mul, ee_apply, Fin.reduceEq, if_true, if_false, v1, kap]
  linarith
end

def nz (p : P3) : P3 := (p.1, sin p.2.1 ^ 2, p.2.2 ^ 2)
lemma nz_smooth : ContDiff ℝ ∞ nz := by unfold nz; /-> ⊢ ContDiff ℝ ∞ fun p => (p.1, sin p.2.1 ^ 2, p.2.2 ^ 2) -/ fun_prop
lemma pii_nz (R θ s) : pii (nz (R, θ, s)) = s ^ 2 * (s ^ 2 + R) + 1 / 4 * (R * R * sin θ ^ 2) := rfl
lemma pii_rr {R} (hR : 0 ≤ R) (θ s) : pii (nz (R, θ, s)) = rr 0 (cfg R θ s) * rr 1 (cfg R θ s) := by
  simp only [rr_cfg hR θ s, pii_nz, sin_sq]; /-> ⊢ s ^ 2 * (s ^ 2 + R) + 1 / 4 * (R * R * (1 - cos θ ^ 2)) = (s ^ 2 + R / 2 + R * cos θ / 2) * (s ^ 2 + R / 2 - R * cos θ / 2) -/ ring
def pull (f : E6 → ℝ) : Fn := fun p => if 0 < p.1 then f (cfg p.1 p.2.1 p.2.2) else 0
structure Loc (a : Fn) (A X : ℝ) : Prop where
  sm : ∀ F : Fn, (∀ p, nz p ∈ Dom → ContDiffAt ℝ ∞ F p) → ContDiff ℝ ∞ fun p => F p * a p
  zero : ∀ R θ s, R ≤ A ∨ X ≤ R ∨ X ≤ s → a (R, θ, s) = 0
lemma cfg_cont : Continuous fun p : P3 => cfg p.1 p.2.1 p.2.2 := by unfold cfg pos jac; /-> ⊢ Continuous fun p i => (p.2.2 * √(p.2.2 ^ 2 + p.1) * sin p.2.1) • ee 0 + ((p.2.2 ^ 2 + p.1 / 2) * cos p.2.1) • ee 2 + ![1 / 2, -1 / 2] i • p.1 • ee 2 -/ fun_prop
lemma outside {R s X : ℝ} (hR : 0 ≤ R) (hX : 1 ≤ X) (θ) (h : X ≤ s) : s ≤ rr 0 (cfg R θ s) := by
  rw [(rr_cfg hR θ s).1]; /-> ⊢ s ≤ s ^ 2 + R / 2 + R * cos θ / 2 -/ nlinarith [neg_one_le_cos θ]
lemma pull_loc {f : E6 → ℝ} {A X} (hA : 0 < A) (hX : 1 ≤ X) (hs : ContDiff ℝ ∞ f) (h : ∀ x, f x ≠ 0 → ∀ a, A < rr a x ∧ rr a x < X) :
    Loc (pull f) A X := by
  have z : ∀ R θ s, R ≤ A ∨ X ≤ R ∨ X ≤ s → pull f (R, θ, s) = 0 := fun R θ s e => ite_eq_right_iff.2 fun (hR : 0 < R) => by
    --> R θ s : ℝ;  e : R ≤ A ∨ X ≤ R ∨ X ≤ s;  hR : 0 < R
    --> ⊢ f (cfg (R, θ, s).1 (R, θ, s).2.1 (R, θ, s).2.2) = 0
    by_contra k
    --> k : ¬f (cfg (R, θ, s).1 (R, θ, s).2.1 (R, θ, s).2.2) = 0  ⊢ False
    have h2 := h _ k 2; have h0 := h _ k 0
    --> h2 : A < rr 2 (cfg (R, θ, s).1 (R, θ, s).2.1 (R, θ, s).2.2) ∧ rr 2 (cfg (R, θ, s).1 (R, θ, s).2.1 (R, θ, s).2.2) < X
    --> h0 : A < rr 0 (cfg (R, θ, s).1 (R, θ, s).2.1 (R, θ, s).2.2) ∧ rr 0 (cfg (R, θ, s).1 (R, θ, s).2.1 (R, θ, s).2.2) < X
    simp only [(rr_cfg hR.le θ s).2.2] at h2 h0
    --> h0 : A < rr 0 (cfg R θ s) ∧ rr 0 (cfg R θ s) < X;  h2 : A < R ∧ R < X
    rcases e with e | e | e <;> [linarith; linarith; linarith [outside hR.le hX θ e]]
  refine ⟨fun F hF => contDiff_iff_contDiffAt.2 fun p => ?_, z⟩
  --> F : ℝ × ℝ × ℝ → ℝ;  hF : ∀ (p : P3), nz p ∈ Dom → ContDiffAt ℝ ∞ F p;  p : ℝ × ℝ × ℝ
  --> ⊢ ContDiffAt ℝ ∞ (fun p => F p * pull f p) p
  by_cases h1 : p.1 < A
  --> h1 : p.1 < A
  · refine (contDiffAt_const (c := 0)).congr_of_eventuallyEq ?_
    --> ⊢ (fun p => F p * pull f p) =ᶠ[𝓝 p] fun x => 0
    filter_upwards [continuousAt_fst.eventually_lt continuousAt_const h1] with q hq using mul_eq_zero_of_right _ (z _ _ _ (.inl hq.le))
  --> h1 : ¬p.1 < A
  by_cases h2 : ∃ a, rr a (cfg p.1 p.2.1 p.2.2) < A
  --> h2 : ∃ a, rr a (cfg p.1 p.2.1 p.2.2) < A
  · obtain ⟨a, ha⟩ := h2
    --> a : Fin 3;  ha : rr a (cfg p.1 p.2.1 p.2.2) < A
    refine (contDiffAt_const (c := 0)).congr_of_eventuallyEq ?_
    --> ⊢ (fun p => F p * pull f p) =ᶠ[𝓝 p] fun x => 0
    filter_upwards [((rr_cont a).comp cfg_cont).continuousAt.eventually_lt continuousAt_const ha] with q hq
    --> q : ℝ × ℝ × ℝ;  hq : (rr a ∘ fun p => cfg p.1 p.2.1 p.2.2) q < A  ⊢ F q * pull f q = 0
    exact mul_eq_zero_of_right _ (ite_eq_right_iff.2 fun _ => by_contra fun k => (h _ k a).1.not_gt hq)
  --> h2 : ¬∃ a, rr a (cfg p.1 p.2.1 p.2.2) < A
  simp only [not_exists, not_lt] at h1 h2
  --> h1 : A ≤ p.1;  h2 : ∀ (x : Fin 3), A ≤ rr x (cfg p.1 p.2.1 p.2.2)
  have hR := hA.trans_le h1
  --> hR : 0 < p.1
  refine (hF p ⟨hR, sq_nonneg _, sin_sq_le_one _, sq_nonneg _, ?_⟩).mul ?_
  --> ⊢ 0 < pii (nz p)
  · exact (mul_pos (hA.trans_le (h2 0)) (hA.trans_le (h2 1))).trans_eq (pii_rr hR.le _ _).symm
  --> ⊢ ContDiffAt ℝ ∞ (pull f) p
  refine (hs.contDiffAt.comp p (f := fun p : P3 => cfg p.1 p.2.1 p.2.2) ?_).congr_of_eventuallyEq ?_
  --> ⊢ ContDiffAt ℝ ∞ (fun p => cfg p.1 p.2.1 p.2.2) p
  · refine contDiffAt_pi.2 fun i => ?_
    --> i : Fin 2  ⊢ ContDiffAt ℝ ∞ (fun x => cfg x.1 x.2.1 x.2.2 i) p
    unfold cfg pos jac; /-> ⊢ ContDiffAt ℝ ∞ (fun x => (x.2.2 * √(x.2.2 ^ 2 + x.1) * sin x.2.1) • ee 0 + ((x.2.2 ^ 2 + x.1 / 2) * cos x.2.1) • ee 2 + ![1 / 2, -1 / 2] i • x.1 • ee 2) p -/ fun_prop (disch := positivity)
  --> ⊢ pull f =ᶠ[𝓝 p] f ∘ fun p => cfg p.1 p.2.1 p.2.2
  · filter_upwards [continuousAt_const.eventually_lt continuousAt_fst hR] with q hq using if_pos hq
lemma Loc.smooth {a A X} (h : Loc a A X) : ContDiff ℝ ∞ a := by simpa using h.sm (fun _ => 1) fun _ _ => contDiffAt_const
lemma partials {a : Fn} (h : ContDiff ℝ ∞ a) (R θ s) : HasDerivAt (fun t => a (t, θ, s)) (d0 a (R, θ, s)) R ∧
    HasDerivAt (fun t => a (R, t, s)) (d1 a (R, θ, s)) θ ∧ HasDerivAt (fun t => a (R, θ, t)) (d2 a (R, θ, s)) s := by
  have := h.differentiable (by simp)
  --> this : Differentiable ℝ a
  refine ⟨?_, ?_, ?_⟩ <;> exact DifferentiableAt.hasDerivAt (by fun_prop)
lemma d_cont {a : Fn} (h : ContDiff ℝ ∞ a) : Continuous a ∧ Continuous (d0 a) ∧ Continuous (d1 a) ∧ Continuous (d2 a) :=
  have k := fun c => continuous_iff_continuousAt.2 fun p => (dd_smooth (h.contDiffAt (x := p)) c).continuousAt
  ⟨h.continuous, k 0, k 1, k 2⟩
lemma sq_deriv (s : ℝ) : HasDerivAt (fun s : ℝ => s ^ 2) (2 * s) s := by simpa using hasDerivAt_pow 2 s
lemma sin_sq_deriv (θ : ℝ) : HasDerivAt (fun s : ℝ => sin s ^ 2) (2 * sin θ * cos θ) θ := by simpa using (hasDerivAt_sin θ).fun_pow 2

def geo {R θ s : ℝ} (hR : 0 < R) (hθ : θ ∈ Ioo 0 (π / 2)) (hs : 0 < s) : Geo :=
  ⟨R, s, √(s ^ 2 + R), sin θ, cos θ, hR, hs, by positivity, sin_pos_of_pos_of_lt_pi hθ.1 (by linarith [hθ.2, pi_pos]),
    cos_pos_of_mem_Ioo ⟨by linarith [hθ.1, pi_pos], hθ.2⟩, sq_sqrt (by positivity), cos_sq' θ⟩

lemma divergence {a A X F0 F1 F2} (h : Loc a A X) (h0 : Sm F0) (h1 : Sm F1) (h2 : Sm F2) :
    ∃ D : Fn, Continuous D ∧ I3 A X D = 0 ∧ ∀ {R θ s} (hR : 0 < R) (hθ : θ ∈ Ioo 0 (π / 2)) (hs : 0 < s),
      D (R, θ, s) = s * sin θ * (geo hR hθ hs).dv F0 F1 F2 (a (R, θ, s)) (d0 a (R, θ, s)) (d1 a (R, θ, s)) (d2 a (R, θ, s)) := by
  have sm : ∀ F, Sm F → ∀ k : Fn, ContDiff ℝ ∞ k → ∃ G : Fn, ContDiff ℝ ∞ G ∧ G = fun p => F (nz p) * a p * a p * k p := fun F hF k hk =>
    ⟨_, ((h.sm _ fun p hp => (hF _ hp).comp p nz_smooth.contDiffAt).mul h.smooth).mul hk, rfl⟩
  obtain ⟨G0, s0, e0⟩ := sm F0 h0 (fun p => p.2.2 * sin p.2.1) (by fun_prop)
  --> G0 : ℝ × ℝ × ℝ → ℝ;  s0 : ContDiff ℝ ∞ G0
  --> e0 : G0 = fun p => F0 (nz p) * a p * a p * (p.2.2 * sin p.2.1)
  obtain ⟨G1, s1, e1⟩ := sm F1 h1 (fun p => sin p.2.1 ^ 2 * cos p.2.1 * p.2.2) (by fun_prop)
  --> G1 : ℝ × ℝ × ℝ → ℝ;  s1 : ContDiff ℝ ∞ G1
  --> e1 : G1 = fun p => F1 (nz p) * a p * a p * (sin p.2.1 ^ 2 * cos p.2.1 * p.2.2)
  obtain ⟨G2, s2, e2⟩ := sm F2 h2 (fun p => p.2.2 ^ 2 * sin p.2.1) (by fun_prop)
  --> G2 : ℝ × ℝ × ℝ → ℝ;  s2 : ContDiff ℝ ∞ G2
  --> e2 : G2 = fun p => F2 (nz p) * a p * a p * (p.2.2 ^ 2 * sin p.2.1)
  obtain ⟨c0, k0, -⟩ := d_cont s0; obtain ⟨c1, -, k1, -⟩ := d_cont s1; obtain ⟨c2, -, -, k2⟩ := d_cont s2
  --> c0 : Continuous G0;  k0 : Continuous (d0 G0);  c1 : Continuous G1;  k1 : Continuous (d1 G1)
  --> c2 : Continuous G2;  k2 : Continuous (d2 G2)
  refine ⟨fun p => d0 G0 p + d1 G1 p + d2 G2 p, by fun_prop, ?_, fun {R θ s} hR hθ hs => ?_⟩
  --> ⊢ (I3 A X fun p => d0 G0 p + d1 G1 p + d2 G2 p) = 0
  · have i0 : I3 A X (d0 G0) = 0 := by
      rw [I3, intervalIntegral.integral_eq_sub_of_hasDerivAt (fun R _ => pderiv (f := fun R θ => ∫ s in 0..X, G0 (R, θ, s))
        (f' := fun R θ => ∫ s in 0..X, d0 G0 (R, θ, s)) (by fun_prop) (by fun_prop)
        (fun R θ => pderiv (f := fun R s => G0 (R, θ, s)) (f' := fun R s => d0 G0 (R, θ, s)) (by fun_prop) (by fun_prop)
          (fun R s => (partials s0 R θ s).1) _ _ _) _ _ _) (Continuous.intervalIntegrable (by fun_prop) _ _)]
      --> ⊢ (∫ (t : ℝ) in 0..π / 2, ∫ (s : ℝ) in 0..X, G0 (X, t, s)) - ∫ (t : ℝ) in 0..π / 2, ∫ (s : ℝ) in 0..X, G0 (A, t, s) = 0
      simp [e0, h.zero]
    have i1 : ∀ R, ∫ θ in 0..π / 2, ∫ s in 0..X, d1 G1 (R, θ, s) = 0 := fun R => by
      --> R : ℝ  ⊢ ∫ (θ : ℝ) in 0..π / 2, ∫ (s : ℝ) in 0..X, d1 G1 (R, θ, s) = 0
      rw [intervalIntegral.integral_eq_sub_of_hasDerivAt (fun θ _ => pderiv (f := fun θ s => G1 (R, θ, s)) (f' := fun θ s => d1 G1 (R, θ, s))
        (by fun_prop) (by fun_prop) (fun θ s => (partials s1 R θ s).2.1) _ _ _) (Continuous.intervalIntegrable (by fun_prop) _ _)]
      --> ⊢ (∫ (t : ℝ) in 0..X, G1 (R, π / 2, t)) - ∫ (t : ℝ) in 0..X, G1 (R, 0, t) = 0
      simp [e1]
    have i2 : ∀ R θ, ∫ s in 0..X, d2 G2 (R, θ, s) = 0 := fun R θ => by
      --> R θ : ℝ  ⊢ ∫ (s : ℝ) in 0..X, d2 G2 (R, θ, s) = 0
      rw [intervalIntegral.integral_eq_sub_of_hasDerivAt (fun s _ => (partials s2 R θ s).2.2) (Continuous.intervalIntegrable (by fun_prop) _ _)]
      --> ⊢ G2 (R, θ, X) - G2 (R, θ, 0) = 0
      simp [e2, h.zero]
    rw [I3_add (by fun_prop) k2, I3_add k0 k1, i0]; /-> ⊢ 0 + I3 A X (d1 G1) + I3 A X (d2 G2) = 0 -/ simp [I3, i1, i2]
  --> R θ s : ℝ;  hR : 0 < R;  hθ : θ ∈ Ioo 0 (π / 2);  hs : 0 < s
  --> ⊢ (fun p => d0 G0 p + d1 G1 p + d2 G2 p) (R, θ, s) = …
  have m := (geo hR hθ hs).mem.1
  --> m : (geo hR hθ hs).p ∈ Dom
  obtain ⟨a0, a1, a2⟩ := partials h.smooth R θ s
  --> a0 : HasDerivAt (fun t => a (t, θ, s)) (d0 a (R, θ, s)) R
  --> a1 : HasDerivAt (fun t => a (R, t, s)) (d1 a (R, θ, s)) θ
  --> a2 : HasDerivAt (fun t => a (R, θ, t)) (d2 a (R, θ, s)) s
  subst e0 e1 e2
  --> s0 : ContDiff ℝ ∞ fun p => F0 (nz p) * a p * a p * (p.2.2 * sin p.2.1)
  --> c0 : Continuous fun p => F0 (nz p) * a p * a p * (p.2.2 * sin p.2.1)
  --> k0 : Continuous (d0 fun p => F0 (nz p) * a p * a p * (p.2.2 * sin p.2.1))
  --> s1 : ContDiff ℝ ∞ fun p => F1 (nz p) * a p * a p * (sin p.2.1 ^ 2 * cos p.2.1 * p.2.2)
  --> c1 : Continuous fun p => F1 (nz p) * a p * a p * (sin p.2.1 ^ 2 * cos p.2.1 * p.2.2)
  --> k1 : Continuous (d1 fun p => F1 (nz p) * a p * a p * (sin p.2.1 ^ 2 * cos p.2.1 * p.2.2))
  --> s2 : ContDiff ℝ ∞ fun p => F2 (nz p) * a p * a p * (p.2.2 ^ 2 * sin p.2.1)
  --> c2 : Continuous fun p => F2 (nz p) * a p * a p * (p.2.2 ^ 2 * sin p.2.1)
  --> k2 : Continuous (d2 fun p => F2 (nz p) * a p * a p * (p.2.2 ^ 2 * sin p.2.1))
  --> ⊢ (fun p => d0 (fun p => F0 (nz p) * a p * a p * (p.2.2 * sin p.2.1)) p + d1 (fun p => F1 (nz p) * a p * a p * (sin p.2.1 ^ 2 * cos p.2.1 * p.2.2)) p + d2 (fun p => F2 (nz p) * a p * a p * (p.2.2 ^ 2 * sin p.2.1)) p) (R, θ, s) = …
  beta_reduce
  --> ⊢ d0 … (R, θ, s) + d1 … (R, θ, s) + d2 … (R, θ, s) = …
  rw [(partials s0 R θ s).1.unique ((((chain (h0 _ m) (hasDerivAt_id' R) (hasDerivAt_const R (sin θ ^ 2)) (hasDerivAt_const R (s ^ 2))).fun_mul a0).fun_mul a0).mul_const (s * sin θ)),
    (partials s1 R θ s).2.1.unique ((((chain (h1 _ m) (hasDerivAt_const θ R) (sin_sq_deriv θ) (hasDerivAt_const θ (s ^ 2))).fun_mul a1).fun_mul a1).fun_mul
      (((sin_sq_deriv θ).fun_mul (hasDerivAt_cos θ)).mul_const s)),
    (partials s2 R θ s).2.2.unique ((((chain (h2 _ m) (hasDerivAt_const s R) (hasDerivAt_const s (sin θ ^ 2)) (sq_deriv s)).fun_mul a2).fun_mul a2).fun_mul
      ((sq_deriv s).mul_const (sin θ)))]
  simp only [Geo.dv, Geo.fl, Geo.p, geo, Dv]; fn_eval
  rw [← sub_eq_zero]; ring_nf; simp only [cos_sq']; ring

lemma VF.reduce {v A X} (h : VF v A X) (hA : 0 < A) (hAX : A ≤ X) (hX : 1 ≤ X) (ha : Adm (v · 2)) (E) :
    ∃ D : Fn, Continuous D ∧ (0 ≤ I3 A X D → 0 ≤ qq E (v · 2) (v · 2)) ∧ ∀ R θ s, D (R, θ, s) = wgt R θ s * den E v (cfg R θ s) := by
  have z : ∀ x a, rr a x ∉ Icc A X → den E v x = 0 := fun x a hx => by
    --> x : E6;  a : Fin 3;  hx : rr a x ∉ Icc A X  ⊢ den E v x = 0
    have : v =ᶠ[𝓝 x] fun _ => 0 := by
      filter_upwards [(rr_cont a).continuousAt.eventually (isClosed_Icc.isOpen_compl.mem_nhds hx)] with y hy
      --> y : E6;  hy : rr a y ∉ Icc A X  ⊢ v y = 0
      exact by_contra fun k => hy (Ioo_subset_Icc_self (h.supp y k a))
    --> this : v =ᶠ[𝓝 x] fun x => 0
    simp [den, h.qd_eq, this.fderiv_eq, this.eq_of_nhds]
  have c : Continuous (den E v) := continuous_iff_continuousAt.2 fun x => by
    --> x : E6  ⊢ ContinuousAt (den E v) x
    by_cases h2 : ∃ a, rr a x < A
    --> h2 : ∃ a, rr a x < A
    · obtain ⟨a, ha⟩ := h2
      --> a : Fin 3;  ha : rr a x < A
      refine (continuousAt_const (y := 0)).congr_of_eventuallyEq ?_
      --> ⊢ den E v =ᶠ[𝓝 x] fun x => 0
      filter_upwards [(rr_cont a).continuousAt.eventually_lt continuousAt_const ha] with q hq using z q a fun k => hq.not_ge k.1
    --> h2 : ¬∃ a, rr a x < A
    have h0 : ∀ a, rr a x ≠ 0 := fun a e => h2 ⟨a, e ▸ hA⟩
    have c1 := h.sm.continuous
    --> c1 : Continuous v
    have c2 := h.sm.continuous_fderiv (by simp)
    --> c2 : Continuous (fderiv ℝ v)
    unfold den; simp only [h.qd_eq, pot]
    --> ⊢ ContinuousAt (fun x => ∑ x_1, (∑ x_2, ms x_2 * ((fderiv ℝ v x) (dir x_2)).ofLp x_1 ^ 2 + (1 / rr 2 x - 1 / rr 0 x - 1 / rr 1 x - E) * (v x).ofLp x_1 ^ 2)) x
    refine tendsto_finsetSum _ fun m _ => ContinuousAt.add (Continuous.continuousAt ?_) ?_
    --> m : Fin 3;  x✝ : m ∈ Finset.univ
    --> ⊢ Continuous fun x => ∑ x_1, ms x_1 * ((fderiv ℝ v x) (dir x_1)).ofLp m ^ 2
    · generalize fderiv ℝ v = L at *; /-> L : E6 → E6 →L[ℝ] Space;  c2 : Continuous L  ⊢ Continuous fun x => ∑ x_1, ms x_1 * ((L x) (dir x_1)).ofLp m ^ 2 -/ fun_prop
    --> m : Fin 3;  x✝ : m ∈ Finset.univ
    --> ⊢ ContinuousAt (fun x => (1 / rr 2 x - 1 / rr 0 x - 1 / rr 1 x - E) * (v x).ofLp m ^ 2) x
    · fun_prop (disch := exact h0 _)
  obtain ⟨D, cD, hD⟩ : ∃ D : Fn, Continuous D ∧ ∀ R θ s, D (R, θ, s) = wgt R θ s * den E v (cfg R θ s) :=
    ⟨fun p => wgt p.1 p.2.1 p.2.2 * den E v (cfg p.1 p.2.1 p.2.2), .mul (by unfold wgt; fun_prop) (c.comp cfg_cont), fun _ _ _ => rfl⟩
  refine ⟨D, cD, fun h0 => ?_, hD⟩
  --> h0 : 0 ≤ I3 A X D  ⊢ 0 ≤ qq E (fun x => (v x).ofLp 2) fun x => (v x).ofLp 2
  have ms : MeasurableSet (Ioi (0:ℝ) ×ˢ Ioo 0 π ×ˢ Ioi (0:ℝ)) := measurableSet_Ioi.prod (measurableSet_Ioo.prod measurableSet_Ioi)
  obtain ⟨K, k0, hK⟩ := chart1.real ms (by unfold wgt; fun_prop) cfg_cont.measurable (by
    --> ⊢ ∀ p ∈ Ioi 0 ×ˢ Ioo 0 π ×ˢ Ioi 0, 0 ≤ wgt p.1 p.2.1 p.2.2
    rintro ⟨S, θ, w⟩ ⟨(h3 : 0 < S), h1, (h2 : 0 < w)⟩
    --> S θ w : ℝ;  h3 : 0 < S;  h1 : (S, θ, w).2.1 ∈ Ioo 0 π;  h2 : 0 < w
    --> ⊢ 0 ≤ wgt (S, θ, w).1 (S, θ, w).2.1 (S, θ, w).2.2
    have : 0 < sin θ := sin_pos_of_mem_Ioo h1
    simp only [wgt]; /-> ⊢ 0 ≤ w * sin θ * (S ^ 2 * (w ^ 2 * (w ^ 2 + S) + S ^ 2 * sin θ ^ 2 / 4)) -/ positivity)
  --> K : ℝ;  k0 : 0 < K
  --> hK : ∀ (F : E6 → ℝ), Measurable F → Invar F → ∫ (x : E6), F x = K * ∫ (p : ℝ × ℝ × ℝ) in Ioi 0 ×ˢ Ioo 0 π ×ˢ Ioi 0, wgt p.1 p.2.1 p.2.2 * F (cfg p.1 p.2.1 p.2.2)
  have h1 : _ = K * ∫ p in Ioi (0:ℝ) ×ˢ Ioo 0 π ×ˢ Ioi (0:ℝ), wgt p.1 p.2.1 p.2.2 * den E v (cfg p.1 p.2.1 p.2.2) := (average (F := fun k => qd E (v · k) (v · k)) (qd_int ha ha E) fun R k hR x => by
    --> R : Space ≃ₗᵢ[ℝ] Space;  k : Fin 3;  hR : ∀ (y : Space), (R y).ofLp 2 = y.ofLp k;  x : Fin 2 → Space
    --> ⊢ qd E (fun x => (v x).ofLp 2) (fun x => (v x).ofLp 2) (⇑R ∘ x) = qd E (fun x => (v x).ofLp k) (fun x => (v x).ofLp k) x
    simp only [h.qd_rot, hR]; rw [h.qd_eq]).symm.trans (hK _ c.measurable (h.den_rot E))
  --> h1 : 3 * ∫ (x : E6), qd E (fun x => (v x).ofLp 2) (fun x => (v x).ofLp 2) x = K * ∫ (p : ℝ × ℝ × ℝ) in Ioi 0 ×ˢ Ioo 0 π ×ˢ Ioi 0, wgt p.1 p.2.1 p.2.2 * den E v (cfg p.1 p.2.1 p.2.2)
  refine nonneg_of_mul_nonneg_right (h1 ▸ mul_nonneg k0.le ?_) three_pos
  --> ⊢ 0 ≤ ∫ (p : ℝ × ℝ × ℝ) in Ioi 0 ×ˢ Ioo 0 π ×ˢ Ioi 0, wgt p.1 p.2.1 p.2.2 * den E v (cfg p.1 p.2.1 p.2.2)
  simp only [← hD]
  --> ⊢ 0 ≤ ∫ (p : ℝ × ℝ × ℝ) in Ioi 0 ×ˢ Ioo 0 π ×ˢ Ioi 0, D (p.1, p.2.1, p.2.2)
  rw [MeasureTheory.setIntegral_eq_of_subset_of_forall_sdiff_eq_zero ms (s := Icc A X ×ˢ Ioo 0 π ×ˢ Ioc 0 X)
    (fun p hp => ⟨hA.trans_le hp.1.1, hp.2.1, hp.2.2.1⟩)]
  --> ⊢ 0 ≤ ∫ (x : ℝ × ℝ × ℝ) in Icc A X ×ˢ Ioo 0 π ×ˢ Ioc 0 X, D (x.1, x.2.1, x.2.2) ∂volume
  · rw [MeasureTheory.Measure.volume_eq_prod, MeasureTheory.setIntegral_prod _ (by
      --> ⊢ IntegrableOn (fun x => D (x.1, x.2.1, x.2.2)) (Icc A X ×ˢ Ioo 0 π ×ˢ Ioc 0 X) (volume.prod volume)
      exact (cD.continuousOn.integrableOn_compact (isCompact_Icc.prod (isCompact_Icc.prod isCompact_Icc))).mono_set
        (prod_mono le_rfl (prod_mono Ioo_subset_Icc_self Ioc_subset_Icc_self)))]
    --> ⊢ 0 ≤ ∫ (x : ℝ) in Icc A X, ∫ (y : ℝ × ℝ) in Ioo 0 π ×ˢ Ioc 0 X, D ((x, y).1, (x, y).2.1, (x, y).2.2)
    refine (mul_nonneg zero_le_two h0).trans_eq ?_
    --> ⊢ 2 * I3 A X D = ∫ (x : ℝ) in Icc A X, ∫ (y : ℝ × ℝ) in Ioo 0 π ×ˢ Ioc 0 X, D ((x, y).1, (x, y).2.1, (x, y).2.2)
    rw [I3, ← intervalIntegral.integral_const_mul, intervalIntegral.integral_of_le hAX, MeasureTheory.integral_Icc_eq_integral_Ioc]
    --> ⊢ ∫ (x : ℝ) in Ioc A X, 2 * ∫ (θ : ℝ) in 0..π / 2, ∫ (s : ℝ) in 0..X, D (x, θ, s) ∂volume = ∫ (t : ℝ) in Ioc A X, ∫ (y : ℝ × ℝ) in Ioo 0 π ×ˢ Ioc 0 X, D ((t, y).1, (t, y).2.1, (t, y).2.2)
    congr 1; ext R
    --> R : ℝ
    --> ⊢ 2 * ∫ (θ : ℝ) in 0..π / 2, ∫ (s : ℝ) in 0..X, D (R, θ, s) = ∫ (y : ℝ × ℝ) in Ioo 0 π ×ˢ Ioc 0 X, D ((R, y).1, (R, y).2.1, (R, y).2.2)
    rw [MeasureTheory.Measure.volume_eq_prod, MeasureTheory.setIntegral_prod _ (by
      --> ⊢ IntegrableOn (fun y => D ((R, y).1, (R, y).2.1, (R, y).2.2)) (Ioo 0 π ×ˢ Ioc 0 X) (volume.prod volume)
      exact ((cD.comp (Continuous.prodMk_right R)).continuousOn.integrableOn_compact (isCompact_Icc.prod isCompact_Icc)).mono_set
        (prod_mono Ioo_subset_Icc_self Ioc_subset_Icc_self)), ← MeasureTheory.integral_Ioc_eq_integral_Ioo]
    --> ⊢ … = ∫ (t : ℝ) in Ioc 0 π, ∫ (y : ℝ) in Ioc 0 X, D ((R, t, y).1, (R, t, y).2.1, (R, t, y).2.2)
    simp only [← intervalIntegral.integral_of_le pi_pos.le, ← intervalIntegral.integral_of_le (zero_le_one.trans hX)]
    --> ⊢ 2 * ∫ (θ : ℝ) in 0..π / 2, ∫ (s : ℝ) in 0..X, D (R, θ, s) = ∫ (θ : ℝ) in 0..π, ∫ (s : ℝ) in 0..X, D (R, θ, s)
    rw [← intervalIntegral.integral_add_adjacent_intervals (b := π / 2) (c := π) (Continuous.intervalIntegrable (by fun_prop) _ _)
      (Continuous.intervalIntegrable (by fun_prop) _ _), two_mul]
    --> ⊢ (∫ (θ : ℝ) in 0..π / 2, ∫ (s : ℝ) in 0..X, D (R, θ, s)) + … = (∫ (x : ℝ) in 0..π / 2, ∫ (s : ℝ) in 0..X, D (R, x, s)) + ∫ (x : ℝ) in π / 2..π, ∫ (s : ℝ) in 0..X, D (R, x, s)
    congr 1
    --> ⊢ ∫ (θ : ℝ) in 0..π / 2, ∫ (s : ℝ) in 0..X, D (R, θ, s) = ∫ (x : ℝ) in π / 2..π, ∫ (s : ℝ) in 0..X, D (R, x, s)
    have := intervalIntegral.integral_comp_sub_left (a := 0) (b := π / 2) (fun θ => ∫ s in 0..X, D (R, θ, s)) π
    --> this : ∫ (x : ℝ) in 0..π / 2, ∫ (s : ℝ) in 0..X, D (R, π - x, s) = ∫ (x : ℝ) in π - π / 2..π - 0, ∫ (s : ℝ) in 0..X, D (R, x, s)
    simpa only [hD, h.den_mirror, wgt, sin_pi_sub, sub_zero, sub_half] using this
  --> ⊢ ∀ x ∈ Ioi 0 ×ˢ Ioo 0 π ×ˢ Ioi 0 \ Icc A X ×ˢ Ioo 0 π ×ˢ Ioc 0 X, D (x.1, x.2.1, x.2.2) = 0
  · rintro ⟨R, θ, s⟩ ⟨⟨(hR : 0 < R), hθ, hs⟩, k⟩
    --> R θ s : ℝ;  k : (R, θ, s) ∉ Icc A X ×ˢ Ioo 0 π ×ˢ Ioc 0 X;  hR : 0 < R;  hθ : (R, θ, s).2.1 ∈ Ioo 0 π
    --> hs : (R, θ, s).2.2 ∈ Ioi 0  ⊢ D ((R, θ, s).1, (R, θ, s).2.1, (R, θ, s).2.2) = 0
    rw [hD]; refine mul_eq_zero_of_right _ ?_
    --> ⊢ den E v (cfg (R, θ, s).1 (R, θ, s).2.1 (R, θ, s).2.2) = 0
    by_cases e : R ∈ Icc A X
    --> e : R ∈ Icc A X
    · have : X < s := not_le.1 fun l => k ⟨e, hθ, hs, l⟩
      exact z _ 0 fun l => (this.trans_le (outside hR.le hX θ this.le)).not_ge l.2
    --> e : R ∉ Icc A X
    · exact z _ 2 (by rwa [(rr_cfg hR.le θ s).2.2])

lemma VF.pointwise {v A X} (h : VF v A X) {C : Cert} {n} (hC : C.Valid n) {R θ s} (hR : 0 < R) (hθ : θ ∈ Ioo 0 (π / 2)) (hs : 0 < s) :
    let g := geo hR hθ hs; let a := pull (v · 2); let b := pull (v · 0); let p := (R, θ, s)
    s * sin θ * (g.model C (a p) (d0 a p) (d1 a p) (d2 a p) + g.dv C.FR C.FN C.FZ (a p) (d0 a p) (d1 a p) (d2 a p)
      + g.dv C.FR C.FN C.FZ (b p) (d0 b p) (d1 b p) (d2 b p) - g.dv C.MR C.MN C.MZ (a p) (d0 a p) (d1 a p) (d2 a p))
      ≤ wgt R θ s * den C.rho v (cfg R θ s) := by
  intro g
  --> g : Geo
  --> ⊢ let a := pull fun x => (v x).ofLp 2; let b := pull fun x => (v x).ofLp 0; let p := (R, θ, s); s * sin θ * (g.model C (a p) (d0 a p) (d1 a p) (d2 a p) + g.dv C.FR C.FN C.FZ (a p) (d0 a p) (d1 a p) (d2 a p) + g.dv C.FR C.FN C.FZ (b p) (d0 b p) (d1 b p) (d2 b p) - g.dv C.MR C.MN C.MZ (a p) (d0 a p) (d1 a p) (d2 a p)) ≤ wgt R θ s * den C.rho v (cfg R θ s)
  obtain ⟨A, P, hd, h0, h1, h2, h3, h4⟩ := h.kinematics R g.r g.z
  --> h : VF v A✝ X;  A P : Fin 3 → Space
  --> hd : ∀ (m : Fin 3) (a b c : ℝ → ℝ) (a' b' c' t : ℝ), HasDerivAt a a' t → HasDerivAt b b' t → HasDerivAt c c' t → a t = R → b t = g.r → c t = g.z → HasDerivAt (fun t => (v (pos (a t) (b t) (c t))).ofLp m) (a' * (A 2).ofLp m + b' * (P 0).ofLp m + c' * (P 2).ofLp m) t
  --> h0 : g.r * (P 1).ofLp 1 = (v (pos R g.r g.z)).ofLp 0
  --> h1 : R * (A 1).ofLp 1 + g.z * (P 1).ofLp 1 = (v (pos R g.r g.z)).ofLp 2
  --> h2 : R * (A 0).ofLp 0 + g.z * (P 0).ofLp 0 - g.r * (P 2).ofLp 0 = (v (pos R g.r g.z)).ofLp 2
  --> h3 : R * (A 0).ofLp 2 + g.z * (P 0).ofLp 2 - g.r * (P 2).ofLp 2 = -(v (pos R g.r g.z)).ofLp 0
  --> h4 : ∀ (E : ℝ), iM * ((A 2).ofLp 2 ^ 2 + (A 2).ofLp 0 ^ 2 + (A 0).ofLp 2 ^ 2 + (A 0).ofLp 0 ^ 2 + (A 1).ofLp 1 ^ 2) + kap * ((P 0).ofLp 2 ^ 2 + (P 2).ofLp 2 ^ 2 + (P 0).ofLp 0 ^ 2 + (P 2).ofLp 0 ^ 2 + (P 1).ofLp 1 ^ 2) + (pot (pos R g.r g.z) - E) * ((v (pos R g.r g.z)).ofLp 2 ^ 2 + (v (pos R g.r g.z)).ofLp 0 ^ 2) ≤ den E v (pos R g.r g.z)
  have w0 : s ^ 2 + R ≠ 0 := by positivity
  have e : ∀ m, pull (v · m) (R, θ, s) = v (pos R g.r g.z) m := fun m => if_pos hR
  have e0 : ∀ m, d0 (pull (v · m)) (R, θ, s) = g.cR (A 2 m) (P 0 m) (P 2 m) := fun m => by
    --> m : Fin 3
    --> ⊢ d0 (pull fun x => (v x).ofLp m) (R, θ, s) = g.cR ((A 2).ofLp m) ((P 0).ofLp m) ((P 2).ofLp m)
    refine (((hd m _ _ _ _ _ _ R (hasDerivAt_id' R) (((((hasDerivAt_id' R).const_add (s ^ 2)).sqrt w0).const_mul s).mul_const (sin θ))
      ((((hasDerivAt_id' R).div_const 2).const_add (s ^ 2)).mul_const (cos θ)) rfl rfl rfl).congr_of_eventuallyEq ?_).congr_deriv ?_).deriv
    --> ⊢ (fun t => pull (fun x => (v x).ofLp m) (t, (R, θ, s).2.1, (R, θ, s).2.2)) =ᶠ[𝓝 R] fun t => (v (pos t (s * √(s ^ 2 + t) * sin θ) ((s ^ 2 + t / 2) * cos θ))).ofLp m
    · filter_upwards [lt_mem_nhds hR] with t ht using if_pos ht
    --> ⊢ 1 * (A 2).ofLp m + s * (1 / (2 * √(s ^ 2 + R))) * sin θ * (P 0).ofLp m + 1 / 2 * cos θ * (P 2).ofLp m = …
    · simp only [Geo.cR, g, geo]; /-> ⊢ … = (A 2).ofLp m + s * sin θ / (2 * √(s ^ 2 + R)) * (P 0).ofLp m + cos θ / 2 * (P 2).ofLp m -/ ring
  have e1 : ∀ m, d1 (pull (v · m)) (R, θ, s) = g.cT (P 0 m) (P 2 m) := fun m => by
    --> m : Fin 3  ⊢ d1 (pull fun x => (v x).ofLp m) (R, θ, s) = g.cT ((P 0).ofLp m) ((P 2).ofLp m)
    refine (((hd m _ _ _ _ _ _ θ (hasDerivAt_const θ R) ((hasDerivAt_sin θ).const_mul (s * √(s ^ 2 + R)))
      ((hasDerivAt_cos θ).const_mul (s ^ 2 + R / 2)) rfl rfl rfl).congr_of_eventuallyEq (.of_forall fun _ => if_pos hR)).congr_deriv ?_).deriv
    --> ⊢ 0 * (A 2).ofLp m + s * √(s ^ 2 + R) * cos θ * (P 0).ofLp m + (s ^ 2 + R / 2) * -sin θ * (P 2).ofLp m = g.cT ((P 0).ofLp m) ((P 2).ofLp m)
    simp only [Geo.cT, g, geo]; /-> ⊢ … = s * √(s ^ 2 + R) * cos θ * (P 0).ofLp m - (s ^ 2 + R / 2) * sin θ * (P 2).ofLp m -/ ring
  have e2 : ∀ m, d2 (pull (v · m)) (R, θ, s) = g.cS (P 0 m) (P 2 m) := fun m => by
    --> m : Fin 3  ⊢ d2 (pull fun x => (v x).ofLp m) (R, θ, s) = g.cS ((P 0).ofLp m) ((P 2).ofLp m)
    refine (((hd m _ _ _ _ _ _ s (hasDerivAt_const s R) (((hasDerivAt_id' s).fun_mul (((sq_deriv s).add_const R).sqrt w0)).mul_const (sin θ))
      (((sq_deriv s).add_const (R / 2)).mul_const (cos θ)) rfl rfl rfl).congr_of_eventuallyEq (.of_forall fun _ => if_pos hR)).congr_deriv ?_).deriv
    --> ⊢ 0 * (A 2).ofLp m + (1 * √(s ^ 2 + R) + s * (2 * s / (2 * √(s ^ 2 + R)))) * sin θ * (P 0).ofLp m + 2 * s * cos θ * (P 2).ofLp m = g.cS ((P 0).ofLp m) ((P 2).ofLp m)
    have : 0 < √(s ^ 2 + R) := g.hw
    simp only [Geo.cS, g, geo]; field_simp; rw [sq_sqrt (by positivity)]; /-> ⊢ 0 * (A 2).ofLp m * √(s ^ 2 + R) + (s ^ 2 + R + s ^ 2) * sin θ * (P 0).ofLp m + s * √(s ^ 2 + R) * 2 * cos θ * (P 2).ofLp m = sin θ * (P 0).ofLp m * (s ^ 2 * 2 + R) + s * √(s ^ 2 + R) * 2 * cos θ * (P 2).ofLp m -/ ring
  have ep : pii g.p = rr 0 (cfg R θ s) * rr 1 (cfg R θ s) := pii_rr hR.le θ s
  have hp := g.mem.1.2.2.2.2
  --> hp : 0 < pii g.p
  have ew : wgt R θ s = s * sin θ * Jf g.p := by fn_eval; rw [g.pii_eq]; simp only [wgt, g, geo]; /-> ⊢ s * sin θ * (R ^ 2 * (s ^ 2 * (s ^ 2 + R) + R ^ 2 * sin θ ^ 2 / 4)) = s * sin θ * (R * R * (s ^ 2 * (s ^ 2 + R) + 1 / 4 * (R * R * sin θ ^ 2))) -/ ring
  simp only [e, e0, e1, e2]
  rw [ew, mul_assoc _ (Jf g.p)]
  refine mul_le_mul_of_nonneg_left ((g.pointwise hC h0 h1 h2 h3).trans (le_trans (le_of_eq ?_)
    (mul_le_mul_of_nonneg_left (h4 C.rho) (mul_pos (mul_pos hR hR) hp).le))) (mul_pos hs g.hS).le
  have : R * R * pii g.p * pot (cfg R θ s) = R * pii g.p - (2 * s ^ 2 + R) * R ^ 2 := by
    obtain ⟨_, _⟩ := mul_ne_zero_iff.1 (ep ▸ hp.ne')
    --> left✝ : rr 0 (cfg R θ s) ≠ 0;  right✝ : rr 1 (cfg R θ s) ≠ 0
    rw [ep, pot, (rr_cfg hR.le θ s).2.2]; field_simp; simp only [rr_cfg hR.le θ s]; /-> ⊢ (s ^ 2 + R / 2 - R * cos θ / 2) * (s ^ 2 + R / 2 + R * cos θ / 2 - R) - R * (s ^ 2 + R / 2 + R * cos θ / 2) = (s ^ 2 + R / 2 + R * cos θ / 2) * (s ^ 2 + R / 2 - R * cos θ / 2) - R * (2 * s ^ 2 + R) -/ ring
  rw [show cfg R θ s = pos R g.r g.z from rfl] at this
  --> this : R * R * pii g.p * pot (pos R g.r g.z) = R * pii g.p - (2 * s ^ 2 + R) * R ^ 2  ⊢ (long)
  fn_eval; simp only [show g.R = R from rfl, show g.s = s from rfl]
  linear_combination -(v (pos R g.r g.z) 2 ^ 2 + v (pos R g.r g.z) 0 ^ 2) * this

lemma domR {R : ℝ} (h : 0 < R) : (R, 0, 1) ∈ Dom := ⟨h, le_rfl, zero_le_one, zero_le_one, by unfold pii; fn_eval; /-> ⊢ 0 < 1 * (1 + R) + 1 / 4 * (R * R * 0) -/ linarith⟩
lemma domZ (s : ℝ) : (1, 1 / 2, s ^ 2) ∈ Dom := ⟨one_pos, by norm_num, by norm_num, sq_nonneg s, by unfold pii; fn_eval; /-> ⊢ 0 < s ^ 2 * (s ^ 2 + 1) + 1 / 4 * (1 * 1 * (1 / 2)) -/ positivity⟩
lemma Sm.ofR {f} (h : Sm (ofR f)) {R} (hR : 0 < R) : ContDiffAt ℝ ∞ f R ∧ HasDerivAt f (deriv f R) R :=
  have : ContDiffAt ℝ ∞ f R := (h _ (domR hR)).comp R (f := fun R => (R, 0, 1)) (by fun_prop)
  ⟨this, (this.differentiableAt (by simp)).hasDerivAt⟩
lemma Sm.ofZ {f} (h : Sm (ofZ f)) : ContDiff ℝ ∞ (fun s : ℝ => f (s ^ 2)) ∧ Continuous (fun s : ℝ => deriv f (s ^ 2)) ∧
    ∀ s, HasDerivAt (fun s : ℝ => f (s ^ 2)) (deriv f (s ^ 2) * (2 * s)) s := by
  have k : ∀ s : ℝ, ContDiffAt ℝ ∞ f (s ^ 2) := fun s => (h _ (domZ s)).comp (s ^ 2) (f := fun z => (1, 1 / 2, z)) (by fun_prop)
  exact ⟨contDiff_iff_contDiffAt.2 fun s => (k s).comp s (f := fun s : ℝ => s ^ 2) (by fun_prop),
    continuous_iff_continuousAt.2 fun s => (dd_smooth (h _ (domZ s)) 2).continuousAt.comp (f := fun s : ℝ => (1, 1 / 2, s ^ 2)) (by fun_prop),
    fun s => ((k s).differentiableAt (by simp)).hasDerivAt.comp s (h := fun s : ℝ => s ^ 2) (sq_deriv s)⟩

lemma Cert.Valid.weight {C : Cert} {n} (hC : C.Valid n) {X} (hX : 1 ≤ X) (hz : C.z0 ≤ X) :
    ∃ (w : ℝ → ℝ) (U : Fn) (Z : ℝ), SW X Z w (fun s => C.tau (s ^ 2)) (fun s => C.io (s ^ 2)) ∧ (∀ p, nz p ∈ Dom → ContDiffAt ℝ ∞ U p) ∧
    ∀ (a g : Fn), ContDiff ℝ ∞ a → g = (fun p => U p * a p) → ∀ {R θ s} (hR : 0 < R) (hθ : θ ∈ Ioo 0 (π / 2)) (hs : 0 < s),
      sin θ * w s * (d0 g (R, θ, s) ^ 2 / C.e R + C.e R * (C.io (s ^ 2) / 6 * d1 g (R, θ, s) ^ 2 + C.tau (s ^ 2) / 4 * d2 g (R, θ, s) ^ 2 - g (R, θ, s) ^ 2))
        = s * sin θ * (geo hR hθ hs).model C (a (R, θ, s)) (d0 a (R, θ, s)) (d1 a (R, θ, s)) (d2 a (R, θ, s)) := by
  obtain ⟨sl, st, si, sY, sB⟩ := hC.smZ
  --> sl : Sm (ofZ C.l);  st : Sm (ofZ C.tau);  si : Sm (ofZ C.io);  sY : Sm (ofZ C.Y);  sB : Sm (ofZ C.B)
  obtain ⟨sH, se, -⟩ := hC.smR
  --> sH : Sm (ofR C.H);  se : Sm (ofR C.e)
  obtain ⟨L, hL⟩ : ∃ L : ℝ → ℝ, ∀ s, HasDerivAt L (2 * s * C.l (s ^ 2)) s :=
    ⟨_, fun s => (Continuous.integral_hasStrictDerivAt (f := fun s => 2 * s * C.l (s ^ 2)) (.mul (by fun_prop) sl.ofZ.1.continuous) 0 s).hasDerivAt⟩
  have sL : ContDiff ℝ ∞ L := contDiff_infty_iff_deriv.2 ⟨fun s => (hL s).differentiableAt, by
    --> ⊢ ContDiff ℝ ∞ (deriv L)
    rw [funext fun s => (hL s).deriv]; /-> ⊢ ContDiff ℝ ∞ fun s => 2 * s * C.l (s ^ 2) -/ exact .mul (by fun_prop) sl.ofZ.1⟩
  obtain ⟨p1, p2, p3, p4, p5, p6⟩ := hC.posZ
  --> p1 : Pos C.Ric;  p2 : Pos C.Mean;  p3 : Pos C.Pt;  p4 : Pos C.Pi;  p5 : Pos C.PY;  p6 : Pos C.PB
  have at_ := fun f (h : Pos f) s => h _ (domZ s) (by norm_num)
  --> at_ : ∀ (f : ℝ × ℝ × ℝ → ℝ), Pos f → ∀ (s : ℝ), 0 ≤ f (1, 1 / 2, s ^ 2)
  have dz : ∀ f p, d2 (ofZ f) p = deriv f p.2.2 := fun _ _ => rfl
  obtain ⟨Z, hZ⟩ := make_SW (X := X) (z0 := C.z0) (by linarith) ⟨hC.num.1, by nlinarith⟩ (fun s => ⟨(hL s).exp, sY.ofZ.2.2 s, sB.ofZ.2.2 s⟩)
    sl.ofZ.1.continuous st.ofZ.1.continuous si.ofZ.1.continuous sB.ofZ.2.1
    (fun s => by
      --> s : ℝ  ⊢ 0 < rexp (L s) ∧ 0 < C.tau (s ^ 2) ∧ 0 < C.io (s ^ 2) ∧ 0 ≤ C.Y (s ^ 2) ∧ 0 ≤ C.B (s ^ 2)
      have a := at_ _ p3 s; have b := at_ _ p4 s
      --> a : 0 ≤ C.Pt (1, 1 / 2, s ^ 2);  b : 0 ≤ C.Pi (1, 1 / 2, s ^ 2)
      simp only [Cert.Pt, Cert.Pi] at a b; fn_eval at a b
      --> a : 0 ≤ C.tau (s ^ 2) * (s ^ 2 + 1) - 1 / 10000
      --> b : 0 ≤ C.io (s ^ 2) * ((s ^ 2 + 1) * (s ^ 2 + 1)) - 1 / 10000
      exact ⟨exp_pos _, pos_of_mul_pos_left (b := s ^ 2 + 1) (by linarith) (by positivity),
        pos_of_mul_pos_left (b := (s ^ 2 + 1) * (s ^ 2 + 1)) (by linarith) (by positivity), at_ _ p5 s, at_ _ p6 s⟩)
    (fun s => by have a := at_ _ p1 s; unfold Cert.Ric at a; fn_eval at a; simp only [dz] at a; /-> s : ℝ;  a : 0 ≤ C.tau (s ^ 2) * (s ^ 2 * C.Y (s ^ 2) - (s ^ 2 - C.z0) * (C.Y (s ^ 2) + s ^ 2 * (deriv C.Y (s ^ 2) + C.Y (s ^ 2) * C.l (s ^ 2)) + (s ^ 2 - C.z0))) - s ^ 2 * C.Y (s ^ 2) * C.Y (s ^ 2)  ⊢ C.tau (s ^ 2) * ((s ^ 2 - C.z0) * (C.Y (s ^ 2) + s ^ 2 * (deriv C.Y (s ^ 2) + C.Y (s ^ 2) * C.l (s ^ 2)) + (s ^ 2 - C.z0)) - s ^ 2 * C.Y (s ^ 2)) + s ^ 2 * C.Y (s ^ 2) * C.Y (s ^ 2) ≤ 0 -/ linarith)
    (fun s => by have a := at_ _ p2 s; unfold Cert.Mean at a; fn_eval at a; simp only [dz] at a; /-> s : ℝ;  a : 0 ≤ C.io (s ^ 2) * (1 - C.B (s ^ 2) - s ^ 2 * (deriv C.B (s ^ 2) + C.B (s ^ 2) * C.l (s ^ 2))) - 1  ⊢ 1 ≤ C.io (s ^ 2) * (1 - C.B (s ^ 2) - s ^ 2 * (deriv C.B (s ^ 2) + C.B (s ^ 2) * C.l (s ^ 2))) -/ linarith)
  --> Z : ℝ;  hZ : SW X Z (fun s => s * rexp (L s)) (fun s => C.tau (s ^ 2)) fun s => C.io (s ^ 2)
  let V : Fn := fun p => exp (log p.1 + (log (p.2.2 ^ 2 * (p.2.2 ^ 2 + p.1) + 1 / 4 * (p.1 * p.1 * sin p.2.1 ^ 2)) + log (C.e p.1) - L p.2.2) / 2)
  refine ⟨_, fun p => V p * C.H p.1, Z, hZ, fun p hp => ?_, ?_⟩
  --> p : P3;  hp : nz p ∈ Dom  ⊢ ContDiffAt ℝ ∞ (fun p => V p * C.H p.1) p
  · have h0 : 0 < p.1 := hp.1
    have h1 : 0 < p.2.2 ^ 2 * (p.2.2 ^ 2 + p.1) + 1 / 4 * (p.1 * p.1 * sin p.2.1 ^ 2) := hp.2.2.2.2
    have := (se.ofR h0).1; have := (sH.ofR h0).1
    --> this✝ : ContDiffAt ℝ ∞ C.e p.1;  this : ContDiffAt ℝ ∞ C.H p.1
    simp only [V]; /-> ⊢ ContDiffAt ℝ ∞ (fun p => rexp (log p.1 + (log (p.2.2 ^ 2 * (p.2.2 ^ 2 + p.1) + 1 / 4 * (p.1 * p.1 * sin p.2.1 ^ 2)) + log (C.e p.1) - L p.2.2) / 2) * C.H p.1) p -/ fun_prop (disch := first | exact h0.ne' | exact h1.ne' | exact (hC.epos _ h0).ne')
  --> ⊢ ∀ (a g : ℝ × ℝ × ℝ → ℝ), ContDiff ℝ ∞ a → (g = fun p => (fun p => V p * C.H p.1) p * a p) → ∀ {R θ s : ℝ} (hR : 0 < R) (hθ : θ ∈ Ioo 0 (π / 2)) (hs : 0 < s), sin θ * (s * rexp (L s)) * … = …
  rintro a g sa rfl R θ s hR hθ hs
  --> a : ℝ × ℝ × ℝ → ℝ;  sa : ContDiff ℝ ∞ a;  R θ s : ℝ;  hR : 0 < R;  hθ : θ ∈ Ioo 0 (π / 2);  hs : 0 < s
  --> ⊢ sin θ * (s * rexp (L s)) * (d0 (fun p => (fun p => V p * C.H p.1) p * a p) (R, θ, s) ^ 2 / C.e R + C.e R * (C.io (s ^ 2) / 6 * d1 (fun p => (fun p => V p * C.H p.1) p * a p) (R, θ, s) ^ 2 + C.tau (s ^ 2) / 4 * d2 (fun p => (fun p => V p * C.H p.1) p * a p) (R, θ, s) ^ 2 - (fun p => (fun p => V p * C.H p.1) p * a p) (R, θ, s) ^ 2)) = …
  obtain ⟨a0, a1, a2⟩ := partials sa R θ s
  --> a0 : HasDerivAt (fun t => a (t, θ, s)) (d0 a (R, θ, s)) R
  --> a1 : HasDerivAt (fun t => a (R, t, s)) (d1 a (R, θ, s)) θ
  --> a2 : HasDerivAt (fun t => a (R, θ, t)) (d2 a (R, θ, s)) s
  have he := hC.epos R hR
  --> he : 0 < C.e R
  have hp : 0 < s ^ 2 * (s ^ 2 + R) + 1 / 4 * (R * R * sin θ ^ 2) := by positivity
  have i := hasDerivAt_id' R
  --> i : HasDerivAt (fun x => x) 1 R
  have g0 : d0 (fun p => V p * C.H p.1 * a p) (R, θ, s) = _ := ((((i.log hR.ne').fun_add (((((((i.const_add (s ^ 2)).const_mul (s ^ 2)).fun_add
    (((i.fun_mul i).mul_const (sin θ ^ 2)).const_mul (1 / 4))).log hp.ne').fun_add ((se.ofR hR).2.log he.ne')).sub_const (L s)).div_const 2)).exp.fun_mul
      (sH.ofR hR).2).fun_mul a0).deriv
  have g1 : d1 (fun p => V p * C.H p.1 * a p) (R, θ, s) = _ := (((((((((((sin_sq_deriv θ).const_mul (R * R)).const_mul (1 / 4)).const_add
    (s ^ 2 * (s ^ 2 + R))).log hp.ne').add_const (log (C.e R))).sub_const (L s)).div_const 2).const_add (log R)).exp.mul_const (C.H R)).fun_mul a1).deriv
  --> g1 : d1 (fun p => V p * C.H p.1 * a p) (R, θ, s) = rexp (log R + (log (s ^ 2 * (s ^ 2 + R) + 1 / 4 * (R * R * sin θ ^ 2)) + log (C.e R) - L s) / 2) * (1 / 4 * (R * R * (2 * sin θ * cos θ)) / (s ^ 2 * (s ^ 2 + R) + 1 / 4 * (R * R * sin θ ^ 2)) / 2) * C.H R * a (R, θ, s) + rexp (log R + (log (s ^ 2 * (s ^ 2 + R) + 1 / 4 * (R * R * sin θ ^ 2)) + log (C.e R) - L s) / 2) * C.H R * d1 a (R, θ, s)
  have g2 : d2 (fun p => V p * C.H p.1 * a p) (R, θ, s) = _ := ((((((((((sq_deriv s).fun_mul ((sq_deriv s).add_const R)).add_const
    (1 / 4 * (R * R * sin θ ^ 2))).log hp.ne').add_const (log (C.e R))).fun_sub (hL s)).div_const 2).const_add (log R)).exp.mul_const (C.H R)).fun_mul a2).deriv
  --> g2 : d2 (fun p => V p * C.H p.1 * a p) (R, θ, s) = rexp (log R + (log (s ^ 2 * (s ^ 2 + R) + 1 / 4 * (R * R * sin θ ^ 2)) + log (C.e R) - L s) / 2) * (((2 * s * (s ^ 2 + R) + s ^ 2 * (2 * s)) / (s ^ 2 * (s ^ 2 + R) + 1 / 4 * (R * R * sin θ ^ 2)) - 2 * s * C.l (s ^ 2)) / 2) * C.H R * a (R, θ, s) + rexp (log R + (log (s ^ 2 * (s ^ 2 + R) + 1 / 4 * (R * R * sin θ ^ 2)) + log (C.e R) - L s) / 2) * C.H R * d2 a (R, θ, s)
  have v0 : 0 < V (R, θ, s) := exp_pos _
  have v2 : exp (L s) = R ^ 2 * (s ^ 2 * (s ^ 2 + R) + 1 / 4 * (R * R * sin θ ^ 2)) * C.e R / V (R, θ, s) ^ 2 := by
    refine log_injOn_pos (exp_pos _) (by simp only [mem_Ioi]; positivity) ?_
    --> ⊢ log (rexp (L s)) = log (R ^ 2 * (s ^ 2 * (s ^ 2 + R) + 1 / 4 * (R * R * sin θ ^ 2)) * C.e R / V (R, θ, s) ^ 2)
    rw [log_div (by positivity) (by positivity), log_mul (by positivity) he.ne', log_mul (by positivity) hp.ne']
    --> ⊢ log (rexp (L s)) = log (R ^ 2) + log … + log (C.e R) - log (V (R, θ, s) ^ 2)
    simp only [log_pow, V, log_exp]; /-> ⊢ L s = ↑2 * log R + … + log (C.e R) - ↑2 * (log R + (log (s ^ 2 * (s ^ 2 + R) + 1 / 4 * (R * R * sin θ ^ 2)) + log (C.e R) - L s) / 2) -/ ring
  rw [g0, g1, g2, v2]
  simp only [Geo.model, Cert.gR, Cert.gZ, Cert.q, Cert.H2]; fn_eval
  simp only [Geo.pii_eq, show ∀ f p, d0 (ofR f) p = deriv f p.1 from fun _ _ => rfl]; simp only [geo, V] at v0 ⊢
  --> v0 : 0 < rexp (log R + (log (s ^ 2 * (s ^ 2 + R) + 1 / 4 * (R * R * sin θ ^ 2)) + log (C.e R) - L s) / 2)
  --> ⊢ (long)
  generalize s ^ 2 * (s ^ 2 + R) + 1 / 4 * (R * R * sin θ ^ 2) = k at hp v0 ⊢
  --> k : ℝ;  hp : 0 < k;  v0 : 0 < rexp (log R + (log k + log (C.e R) - L s) / 2)  ⊢ (long)
  generalize exp _ = u at v0 ⊢
  --> u : ℝ;  v0 : 0 < u  ⊢ (long)
  field_simp; ring

theorem Cert.Valid.count {C : Cert} {n} (hC : C.Valid n) : Count n C.rho := by
  intro f hf hn
  --> f : Fin (n + 1) → E6 → ℝ;  hf : ∀ (a : Fin (n + 1)), Good (f a);  hn : NegOn C.rho f  ⊢ False
  obtain ⟨X, ⟨hX, hz⟩, hS⟩ : ∃ X : ℝ, (1 ≤ X ∧ C.z0 ≤ X) ∧ ∀ i a, ∀ x ∈ tsupport (f i), X⁻¹ < rr a x ∧ rr a x < X := by
    refine (((eventually_ge_atTop _).and (eventually_ge_atTop _)).and (eventually_all.2 fun i => eventually_all.2 fun a => ?_)).exists
    --> i : Fin (n + 1);  a : Fin 3
    --> ⊢ ∀ᶠ (x : ℝ) in atTop, ∀ x_1 ∈ tsupport (f i), x⁻¹ < rr a x_1 ∧ rr a x_1 < x
    obtain ⟨B, hB⟩ := (hf i).cs.isCompact.bddAbove_image (f := fun x => rr a x + (rr a x)⁻¹)
      ((rr_cont a).continuousOn.add ((rr_cont a).continuousOn.inv₀ fun x hx => ((hf i).sub hx a).ne'))
    --> B : ℝ;  hB : B ∈ upperBounds ((fun x => rr a x + (rr a x)⁻¹) '' tsupport (f i))
    filter_upwards [eventually_gt_atTop B] with X hX x hx
    --> X : ℝ;  hX : B < X;  x : E6;  hx : x ∈ tsupport (f i)  ⊢ X⁻¹ < rr a x ∧ rr a x < X
    have h0 := (hf i).sub hx a
    --> h0 : 0 < rr a x
    have : rr a x + (rr a x)⁻¹ ≤ B := hB ⟨x, hx, rfl⟩
    exact ⟨inv_lt_of_inv_lt₀ h0 (by linarith), by linarith [inv_pos.2 h0]⟩
  have hA : 0 < X⁻¹ := by positivity
  have hAX : X⁻¹ ≤ X := (inv_le_one_of_one_le₀ hX).trans hX
  generalize X⁻¹ = A at *
  --> A : ℝ;  hS : ∀ (i : Fin (n + 1)) (a : Fin 3), ∀ x ∈ tsupport (f i), A < rr a x ∧ rr a x < X
  --> hA : 0 < A;  hAX : A ≤ X
  obtain ⟨w, U, Z, hZ, hU, hM⟩ := hC.weight hX hz
  --> w : ℝ → ℝ;  U : ℝ × ℝ × ℝ → ℝ;  Z : ℝ;  hZ : SW X Z w (fun s => C.tau (s ^ 2)) fun s => C.io (s ^ 2)
  --> hU : ∀ (p : P3), nz p ∈ Dom → ContDiffAt ℝ ∞ U p
  --> hM : ∀ (a g : ℝ × ℝ × ℝ → ℝ), ContDiff ℝ ∞ a → (g = fun p => U p * a p) → ∀ {R θ s : ℝ} (hR : 0 < R) (hθ : θ ∈ Ioo 0 (π / 2)) (hs : 0 < s), sin θ * w s * (d0 g (R, θ, s) ^ 2 / C.e R + C.e R * (C.io (s ^ 2) / 6 * d1 g (R, θ, s) ^ 2 + C.tau (s ^ 2) / 4 * d2 g (R, θ, s) ^ 2 - g (R, θ, s) ^ 2)) = s * sin θ * (geo hR hθ hs).model C (a (R, θ, s)) (d0 a (R, θ, s)) (d1 a (R, θ, s)) (d2 a (R, θ, s))
  have cw := hZ.cw
  --> cw : Continuous w
  obtain ⟨c, hc, i, hi⟩ := (Fintype.not_linearIndependent_iff (R := ℝ) (v := fun (i : Fin (n + 1)) (j : Fin n) =>
    avg X w (fun p => U p * pull (f i) p) (Function.invFunOn C.Ph (Ioi 0) ((j + 1) * π)))).1
    fun h => by simpa using h.fintype_card_le_finrank
  --> c : Fin (n + 1) → ℝ
  --> hc : (∑ i, c i • fun j => avg X w (fun p => U p * pull (f i) p) (Function.invFunOn C.Ph (Ioi 0) ((↑↑j + 1) * π))) = 0
  --> i : Fin (n + 1);  hi : c i ≠ 0
  refine (hn c fun e => hi (congrFun e i)).not_ge ?_
  --> ⊢ 0 ≤ qq C.rho (comb c f) (comb c f)
  have ad := Adm.comb (fun i => (hf i).adm) c
  --> ad : Adm (comb c f)
  obtain ⟨v, hv, e⟩ := make_VF (A := A) (X := X) (f := comb c f) (ContDiff.sum fun i _ => contDiff_const.mul (hf i).sm) ad.odd fun x hx a => by
    --> x : E6;  hx : comb c f x ≠ 0;  a : Fin 3  ⊢ A < rr a x ∧ rr a x < X
    obtain ⟨i, -, hi⟩ := Finset.exists_ne_zero_of_sum_ne_zero hx
    --> hi✝ : c i✝ ≠ 0;  hi : c i * f i x ≠ 0
    exact hS i a x (subset_tsupport _ (right_ne_zero_of_mul hi))
  --> v : E6 → Space;  hv : VF v A X;  e : comb c f = fun x => (v x).ofLp 2
  have lin : ∀ R, avg X w (fun p => U p * pull (comb c f) p) R = ∑ i, c i * avg X w (fun p => U p * pull (f i) p) R := fun R => by
    --> R : ℝ
    --> ⊢ avg X w (fun p => U p * pull (comb c f) p) R = ∑ i, c i * avg X w (fun p => U p * pull (f i) p) R
    obtain ⟨G, cG, hG⟩ : ∃ G : Fin (n + 1) → Fn, (∀ i, Continuous (G i)) ∧ ∀ i p, U p * pull (f i) p = G i p :=
      ⟨_, fun i => ((pull_loc hA hX (hf i).sm fun x hx a => hS i a x (subset_tsupport _ hx)).sm U hU).continuous, fun _ _ => rfl⟩
    have : ∀ p, U p * pull (comb c f) p = ∑ i, c i * G i p := fun p => by
      --> p : ℝ × ℝ × ℝ  ⊢ U p * pull (comb c f) p = ∑ i, c i * G i p
      simp only [← hG, pull, comb]; /-> ⊢ (U p * if 0 < p.1 then ∑ a, c a * f a (cfg p.1 p.2.1 p.2.2) else 0) = ∑ x, c x * (U p * if 0 < p.1 then f x (cfg p.1 p.2.1 p.2.2) else 0) -/ split_ifs <;> simp [Finset.mul_sum, mul_left_comm]
    simp only [this, hG, avg, ← intervalIntegral.integral_const_mul (c _)]
    --> ⊢ ∫ (θ : ℝ) in 0..π / 2, sin θ * ∫ (s : ℝ) in 0..X, w s * ∑ i, c i * G i (R, θ, s) = ∑ x, ∫ (x_1 : ℝ) in 0..π / 2, c x * (sin x_1 * ∫ (s : ℝ) in 0..X, w s * G x (R, x_1, s))
    rw [← intervalIntegral.integral_finsetSum fun i _ => Continuous.intervalIntegrable (by fun_prop) _ _]
    --> ⊢ … = ∫ (x : ℝ) in 0..π / 2, ∑ i, c i * (sin x * ∫ (s : ℝ) in 0..X, w s * G i (R, x, s))
    congr 1; ext θ
    --> θ : ℝ  ⊢ … = ∑ i, c i * (sin θ * ∫ (s : ℝ) in 0..X, w s * G i (R, θ, s))
    simp only [Finset.mul_sum, mul_left_comm (w _)]
    --> ⊢ sin θ * ∫ (s : ℝ) in 0..X, ∑ x, c x * (w s * G x (R, θ, s)) = …
    rw [intervalIntegral.integral_finsetSum fun i _ => Continuous.intervalIntegrable (by fun_prop) _ _]
    --> ⊢ sin θ * ∑ i, ∫ (x : ℝ) in 0..X, c i * (w x * G i (R, θ, x)) = …
    simp only [Finset.mul_sum, intervalIntegral.integral_const_mul, mul_left_comm (sin θ)]
  rw [e] at ad lin ⊢
  --> ad : Adm fun x => (v x).ofLp 2
  --> lin : ∀ (R : ℝ), avg X w (fun p => U p * pull (fun x => (v x).ofLp 2) p) R = …
  --> ⊢ 0 ≤ qq C.rho (fun x => (v x).ofLp 2) fun x => (v x).ofLp 2
  have lo := fun m => pull_loc hA hX (contDiff_euclidean.1 hv.sm m) fun x hx => hv.supp x fun k => hx (by simp [k])
  --> lo : ∀ (m : Fin 3), Loc (pull fun x => (v x).ofLp m) A X
  obtain ⟨f0, f1, f2, f3, f4, f5⟩ := hC.flux
  --> f0 : Sm C.FR;  f1 : Sm C.FN;  f2 : Sm C.FZ;  f3 : Sm C.MR;  f4 : Sm C.MN;  f5 : Sm C.MZ
  obtain ⟨D, c0, k0, e0⟩ := hv.reduce hA hAX hX ad C.rho
  --> D : ℝ × ℝ × ℝ → ℝ;  c0 : Continuous D
  --> k0 : 0 ≤ I3 A X D → 0 ≤ qq C.rho (fun x => (v x).ofLp 2) fun x => (v x).ofLp 2
  --> e0 : ∀ (R θ s : ℝ), D (R, θ, s) = wgt R θ s * den C.rho v (cfg R θ s)
  obtain ⟨D1, c1, k1, e1⟩ := divergence (lo 2) f0 f1 f2
  --> D1 : ℝ × ℝ × ℝ → ℝ;  c1 : Continuous D1;  k1 : I3 A X D1 = 0
  --> e1 : ∀ {R θ s : ℝ} (hR : 0 < R) (hθ : θ ∈ Ioo 0 (π / 2)) (hs : 0 < s), D1 (R, θ, s) = s * sin θ * (geo hR hθ hs).dv C.FR C.FN C.FZ (pull (fun x => (v x).ofLp 2) (R, θ, s)) (d0 (pull fun x => (v x).ofLp 2) (R, θ, s)) (d1 (pull fun x => (v x).ofLp 2) (R, θ, s)) (d2 (pull fun x => (v x).ofLp 2) (R, θ, s))
  obtain ⟨D2, c2, k2, e2⟩ := divergence (lo 0) f0 f1 f2
  --> D2 : ℝ × ℝ × ℝ → ℝ;  c2 : Continuous D2;  k2 : I3 A X D2 = 0
  --> e2 : ∀ {R θ s : ℝ} (hR : 0 < R) (hθ : θ ∈ Ioo 0 (π / 2)) (hs : 0 < s), D2 (R, θ, s) = s * sin θ * (geo hR hθ hs).dv C.FR C.FN C.FZ (pull (fun x => (v x).ofLp 0) (R, θ, s)) (d0 (pull fun x => (v x).ofLp 0) (R, θ, s)) (d1 (pull fun x => (v x).ofLp 0) (R, θ, s)) (d2 (pull fun x => (v x).ofLp 0) (R, θ, s))
  obtain ⟨D3, c3, k3, e3⟩ := divergence (lo 2) f3 f4 f5
  --> D3 : ℝ × ℝ × ℝ → ℝ;  c3 : Continuous D3;  k3 : I3 A X D3 = 0
  --> e3 : ∀ {R θ s : ℝ} (hR : 0 < R) (hθ : θ ∈ Ioo 0 (π / 2)) (hs : 0 < s), D3 (R, θ, s) = s * sin θ * (geo hR hθ hs).dv C.MR C.MN C.MZ (pull (fun x => (v x).ofLp 2) (R, θ, s)) (d0 (pull fun x => (v x).ofLp 2) (R, θ, s)) (d1 (pull fun x => (v x).ofLp 2) (R, θ, s)) (d2 (pull fun x => (v x).ofLp 2) (R, θ, s))
  obtain ⟨E, cE, hE⟩ : ∃ E : Fn, Continuous E ∧ ∀ p, D p + D3 p = E p + D1 p + D2 p :=
    ⟨fun p => D p + D3 p - D1 p - D2 p, by fun_prop, fun p => by ring⟩
  have eI := congrArg (I3 A X) (funext hE)
  --> eI : (I3 A X fun x => D x + D3 x) = I3 A X fun x => E x + D1 x + D2 x
  rw [I3_add c0 c3, I3_add (by fun_prop) c2, I3_add cE c1, k1, k2, k3] at eI
  --> eI : I3 A X D + 0 = I3 A X E + 0 + 0
  suffices 0 ≤ I3 A X E from k0 (by linarith)
  obtain ⟨g, sg, hg⟩ : ∃ g, ContDiff ℝ ∞ g ∧ g = fun p => U p * pull (v · 2) p := ⟨_, (lo 2).sm U hU, rfl⟩
  obtain ⟨cg, cg0, cg1, cg2⟩ := d_cont sg
  --> cg : Continuous g;  cg0 : Continuous (d0 g);  cg1 : Continuous (d1 g);  cg2 : Continuous (d2 g)
  obtain ⟨w1, w2⟩ := wirtinger (n := n) (e := C.e) (Φ := C.Ph) (F := avg X w g) (F' := avg X w (d0 g)) hA hAX
    (fun R hR => ⟨(hC.smR.2.2.ofR hR).2, (hC.smR.2.1.ofR hR).2.continuousAt, hC.epos R hR, sub_nonneg.1 (hC.posR.2.2 _ (domR hR) one_pos),
      lt_of_lt_of_le (by norm_num : (0:ℝ) < 1 / 10000) (sub_nonneg.1 (hC.posR.1 _ (domR hR) one_pos)),
      lt_of_le_of_lt (sub_nonneg.1 (hC.posR.2.1 _ (domR hR) one_pos)) hC.num.2.2.2.2⟩)
    (pderiv (f := fun R θ => sin θ * ∫ s in 0..X, w s * g (R, θ, s)) (f' := fun R θ => sin θ * ∫ s in 0..X, w s * d0 g (R, θ, s)) (by fun_prop) (by fun_prop)
      (fun R θ => (pderiv (f := fun R s => w s * g (R, θ, s)) (f' := fun R s => w s * d0 g (R, θ, s)) (by fun_prop) (by fun_prop)
        (fun R s => (partials sg R θ s).1.const_mul _) _ _ _).const_mul _) _ _)
    (by unfold avg; fun_prop) (by simp [avg, hg, (lo 2).zero]) (by simp [avg, hg, (lo 2).zero])
    (fun j => by rw [hg, lin]; /-> j : Fin n  ⊢ ∑ i, c i * avg X w (fun p => U p * pull (f i) p) (Function.invFunOn C.Ph (Ioi 0) ((↑↑j + 1) * π)) = 0 -/ simpa using congrFun hc j)
  --> w1 : ContinuousOn (fun R => 1 / C.e R * avg X w (d0 g) R ^ 2 - C.e R * avg X w g R ^ 2) (Icc A X)
  --> w2 : 0 ≤ ∫ (R : ℝ) in A..X, 1 / C.e R * avg X w (d0 g) R ^ 2 - C.e R * avg X w g R ^ 2
  refine (div_nonneg w2 hZ.pos.le).trans ?_
  --> ⊢ (∫ (R : ℝ) in A..X, 1 / C.e R * avg X w (d0 g) R ^ 2 - C.e R * avg X w g R ^ 2) / Z ≤ I3 A X E
  rw [← intervalIntegral.integral_div]
  --> ⊢ ∫ (x : ℝ) in A..X, (1 / C.e x * avg X w (d0 g) x ^ 2 - C.e x * avg X w g x ^ 2) / Z ≤ I3 A X E
  refine intervalIntegral.integral_mono_on hAX ((w1.div_const Z).intervalIntegrable_of_Icc hAX) (Continuous.intervalIntegrable (by fun_prop) _ _) fun R hR => ?_
  --> R : ℝ;  hR : R ∈ Icc A X
  --> ⊢ (1 / C.e R * avg X w (d0 g) R ^ 2 - C.e R * avg X w g R ^ 2) / Z ≤ ∫ (θ : ℝ) in 0..π / 2, ∫ (s : ℝ) in 0..X, E (R, θ, s)
  replace hR := hA.trans_le hR.1
  --> hR : 0 < R
  refine fibre hZ (by linarith) (hC.epos R hR) R cg cg0 cg1 cg2 cE (fun θ s => (partials sg R θ s).2.1) (fun θ s => (partials sg R θ s).2.2)
    fun θ hθ s hs => ?_
  --> θ : ℝ;  hθ : θ ∈ Ioo 0 (π / 2);  s : ℝ;  hs : s ∈ Ioo 0 X
  --> ⊢ sin θ * w s * (d0 g (R, θ, s) ^ 2 / C.e R + C.e R * (C.io (s ^ 2) / 6 * d1 g (R, θ, s) ^ 2 + C.tau (s ^ 2) / 4 * d2 g (R, θ, s) ^ 2 - g (R, θ, s) ^ 2)) ≤ E (R, θ, s)
  rw [hM _ g (lo 2).smooth hg hR hθ hs.1]
  --> ⊢ s * sin θ * (geo hR hθ ⋯).model C (pull (fun x => (v x).ofLp 2) (R, θ, s)) (d0 (pull fun x => (v x).ofLp 2) (R, θ, s)) (d1 (pull fun x => (v x).ofLp 2) (R, θ, s)) (d2 (pull fun x => (v x).ofLp 2) (R, θ, s)) ≤ E (R, θ, s)
  have := hv.pointwise hC hR hθ hs.1
  --> this : have g := geo hR hθ ⋯; have a := pull fun x => (v x).ofLp 2; have b := pull fun x => (v x).ofLp 0; have p := (R, θ, s); s * sin θ * (g.model C (a p) (d0 a p) (d1 a p) (d2 a p) + g.dv C.FR C.FN C.FZ (a p) (d0 a p) (d1 a p) (d2 a p) + g.dv C.FR C.FN C.FZ (b p) (d0 b p) (d1 b p) (d2 b p) - g.dv C.MR C.MN C.MZ (a p) (d0 a p) (d1 a p) (d2 a p)) ≤ wgt R θ s * den C.rho v (cfg R θ s)
  simp only at this
  linarith [hE (R, θ, s), e0 R θ s, e1 hR hθ hs.1, e2 hR hθ hs.1, e3 hR hθ hs.1]

end Mu
end

/-! ## Rational functions as tables of coefficients, and their positivity -/
noncomputable section
open Filter Topology Finset
open scoped ContDiff
namespace Mu

def E1 (n : ℕ) (x : ℝ) (F : ℕ → ℝ) : ℝ := ∑ i ∈ range n, F i * x ^ i
def E3 (a b c : ℕ) (F : ℕ → ℕ → ℕ → ℝ) : Fn := fun p => E1 a p.1 fun i => E1 b p.2.1 fun j => E1 c p.2.2 fun k => F i j k
def cnv (n m : ℕ) (F : ℕ → ℕ → ℝ) (i : ℕ) : ℝ := ∑ a ∈ range n, if a ≤ i ∧ i - a < m then F a (i - a) else 0
lemma E1_congr {n x F G} (h : ∀ i < n, F i = G i) : E1 n x F = E1 n x G := sum_congr rfl fun i hi => by rw [h i (mem_range.1 hi)]
@[simp] lemma E1_zero (n x) : E1 n x (fun _ => 0) = 0 := by simp [E1]
lemma E1_ext {n m x F} (h : n ≤ m) (k : ∀ i, n ≤ i → F i = 0) : E1 m x F = E1 n x F :=
  (sum_subset (range_mono h) fun i _ hi => by rw [k i (by simpa using hi), zero_mul]).symm
lemma E1_add (n x F G) : E1 n x (fun i => F i + G i) = E1 n x F + E1 n x G := by simp only [E1, add_mul, sum_add_distrib]
lemma E1_sub (n x F G) : E1 n x (fun i => F i - G i) = E1 n x F - E1 n x G := by simp only [E1, sub_mul, sum_sub_distrib]
lemma E1_mul (n x a F) : E1 n x (fun i => a * F i) = a * E1 n x F := by simp only [E1, mul_sum, mul_assoc]
lemma E1_sum (n x m) (F : ℕ → ℕ → ℝ) : E1 n x (fun i => ∑ l ∈ range m, F l i) = ∑ l ∈ range m, E1 n x (F l) := by
  simp only [E1, sum_mul]; /-> ⊢ ∑ x_1 ∈ range n, ∑ i ∈ range m, F i x_1 * x ^ x_1 = ∑ l ∈ range m, ∑ i ∈ range n, F l i * x ^ i -/ exact sum_comm
lemma E1_ite (n x F) (p : Prop) [Decidable p] : E1 n x (fun i => if p then F i else 0) = if p then E1 n x F else 0 := by
  split_ifs <;> simp
lemma E1_single {n a} (h : a < n) (x c) : E1 n x (fun i => if i = a then c else 0) = c * x ^ a := by simp [E1, h]
lemma E1_swap (n m x y) (F : ℕ → ℕ → ℝ) : E1 n x (fun i => E1 m y (F i)) = E1 m y fun j => E1 n x (F · j) := by
  simp only [E1, sum_mul]; rw [sum_comm]; /-> ⊢ ∑ y_1 ∈ range m, ∑ x_1 ∈ range n, F x_1 y_1 * y ^ y_1 * x ^ x_1 = ∑ x_1 ∈ range m, ∑ i ∈ range n, F i x_1 * x ^ i * y ^ x_1 -/ simp only [mul_right_comm]
lemma E1_cnv_comm (n x a b i) (F : ℕ → ℕ → ℕ → ℝ) : E1 n x (fun j => cnv a b (fun s t => F s t j) i) = cnv a b (fun s t => E1 n x (F s t)) i := by
  simp only [cnv, E1_sum, E1_ite]
lemma E1_cnv {n a b} (h : a + b ≤ n + 1) (x F G) : E1 n x (fun i => cnv a b (fun s t => F s * G t) i) = E1 a x F * E1 b x G := by
  simp only [cnv, E1_sum]; rw [E1, sum_mul]
  --> ⊢ (∑ l ∈ range a, E1 n x fun i => if l ≤ i ∧ i - l < b then F l * G (i - l) else 0) = ∑ i ∈ range a, F i * x ^ i * E1 b x G
  refine sum_congr rfl fun s hs => ?_
  --> s : ℕ;  hs : s ∈ range a
  --> ⊢ (E1 n x fun i => if s ≤ i ∧ i - s < b then F s * G (i - s) else 0) = F s * x ^ s * E1 b x G
  rw [mem_range] at hs
  --> hs : s < a
  rw [E1, E1, mul_sum]
  --> ⊢ ∑ i ∈ range n, (if s ≤ i ∧ i - s < b then F s * G (i - s) else 0) * x ^ i = ∑ i ∈ range b, F s * x ^ s * (G i * x ^ i)
  refine (sum_of_injOn (s + ·) (add_right_injective s).injOn (fun t e => by simp only [coe_range, Set.mem_Iio] at *; /-> t : ℕ;  e : t < b  ⊢ s + t < n -/ omega)
    (fun i _ k => ?_) fun t ht => ?_).symm
  --> i : ℕ;  x✝ : i ∈ range n;  k : i ∉ (fun x => s + x) '' ↑(range b)
  --> ⊢ (if s ≤ i ∧ i - s < b then F s * G (i - s) else 0) * x ^ i = 0
  · rw [if_neg fun e => k ⟨i - s, by simpa using e.2, by simp only; omega⟩, zero_mul]
  --> t : ℕ;  ht : t ∈ range b
  --> ⊢ F s * x ^ s * (G t * x ^ t) = (if s ≤ s + t ∧ s + t - s < b then F s * G (s + t - s) else 0) * x ^ (s + t)
  · simp [mem_range.1 ht]; /-> ⊢ F s * x ^ s * (G t * x ^ t) = F s * G t * x ^ (s + t) -/ ring
lemma E1_binom (n x a b) : E1 (n + 1) x (fun l => (n.choose l : ℝ) * b ^ l * a ^ (n - l)) = (b * x + a) ^ n := by
  rw [add_pow]; /-> ⊢ … = ∑ m ∈ range (n + 1), (b * x) ^ m * a ^ (n - m) * ↑(n.choose m) -/ exact sum_congr rfl fun _ _ => by ring
lemma E1_deriv (n x F) : HasDerivAt (E1 (n + 1) · F) (E1 n x fun i => ((i + 1 : ℕ) : ℝ) * F (i + 1)) x :=
  (HasDerivAt.fun_sum fun i _ => (hasDerivAt_pow i x).const_mul (F i)).congr_deriv (by
    --> ⊢ ∑ i ∈ range (n + 1), F i * (↑i * x ^ (i - 1)) = E1 n x fun i => ↑(i + 1) * F (i + 1)
    rw [sum_range_succ']; /-> ⊢ ∑ k ∈ range n, F (k + 1) * (↑(k + 1) * x ^ (k + 1 - 1)) + F 0 * (↑0 * x ^ (0 - 1)) = … -/ simp [E1, mul_assoc, mul_left_comm])
lemma E1_deriv' {F : ℝ → ℕ → ℝ} {F' t} (h : ∀ i, HasDerivAt (F · i) (F' i) t) (n x) : HasDerivAt (fun t => E1 n x (F t)) (E1 n x F') t :=
  HasDerivAt.fun_sum fun i _ => (h i).mul_const _

structure Prog where
  N : ℕ
  (op lf rt : ℕ → ℕ)
  dim : ℕ → ℕ → ℕ
  scal : ℕ → ℝ
  coef : ℕ → ℕ → ℝ
  Sco : ℕ → ℕ → ℕ → ℝ
  T : ℕ → ℕ → ℕ → ℕ → ℝ
namespace Prog
variable (G : Prog)
def body (o n a b i j k : ℕ) : ℝ :=
  if o = 0 then G.T a i j k + G.T b i j k else if o = 1 then G.T a i j k - G.T b i j k else
  if o = 2 then cnv (G.dim (G.lf n) 0) (G.dim (G.rt n) 0) (fun x x' => cnv (G.dim (G.lf n) 1) (G.dim (G.rt n) 1) (fun y y' =>
    cnv (G.dim (G.lf n) 2) (G.dim (G.rt n) 2) (fun z z' => G.T a x y z * G.T b x' y' z') k) j) i else
  if o = 3 then ((i + 1 : ℕ) : ℝ) * G.T a (i + 1) j k else if o = 4 then ((j + 1 : ℕ) : ℝ) * G.T a i (j + 1) k else
  if o = 5 then ((k + 1 : ℕ) : ℝ) * G.T a i j (k + 1) else
  if o = 6 then (if i = (if G.rt n = 1 then 1 else 0) ∧ j = (if G.rt n = 2 then 1 else 0) ∧ k = (if G.rt n = 3 then 1 else 0) then G.scal (G.lf n) else 0) else
  if o = 7 then (if j = 0 ∧ k = 0 then G.coef (G.lf n) i else 0) else
  if o = 8 then (if i = 0 ∧ j = 0 then G.coef (G.lf n) k else 0) else G.Sco i j k
structure OK : Prop where
  eq : ∀ n i j k, G.T n i j k = if n = 0 then 0 else if i < G.dim n 0 ∧ j < G.dim n 1 ∧ k < G.dim n 2 then
    G.body (G.op n) n (min (G.lf n) (n - 1)) (min (G.rt n) (n - 1)) i j k else 0
  dims : ∀ n < G.N, ∀ c < 3, if G.op n < 2 then G.dim (G.lf n) c ≤ G.dim n c ∧ G.dim (G.rt n) c ≤ G.dim n c else
    if G.op n = 2 then G.dim (G.lf n) c + G.dim (G.rt n) c ≤ G.dim n c + 1 else
    if G.op n < 6 then G.dim (G.lf n) c ≤ G.dim n c + (if c + 3 = G.op n then 1 else 0) else (if G.rt n = c + 1 then 1 else 0) < G.dim n c
def pl (n : ℕ) : Fn := E3 (G.dim n 0) (G.dim n 1) (G.dim n 2) (G.T n)
def Is (n o a b : ℕ) : Prop := G.op n = o ∧ G.lf n = a ∧ G.rt n = b ∧ 0 < n ∧ n < G.N ∧ (o < 6 → a < n ∧ b < n)
instance (n o a b) : Decidable (G.Is n o a b) := by unfold Is; /-> ⊢ Decidable (G.op n = o ∧ G.lf n = a ∧ G.rt n = b ∧ 0 < n ∧ n < G.N ∧ (o < 6 → a < n ∧ b < n)) -/ infer_instance
lemma pl_smooth (n) : ContDiff ℝ ∞ (G.pl n) := by unfold pl E3 E1; /-> ⊢ ContDiff ℝ ∞ fun p => ∑ i ∈ range (G.dim n 0), (fun i => ∑ i_1 ∈ range (G.dim n 1), (fun j => ∑ i_2 ∈ range (G.dim n 2), (fun k => G.T n i j k) i_2 * p.2.2 ^ i_2) i_1 * p.2.1 ^ i_1) i * p.1 ^ i -/ fun_prop
variable {G} (h : G.OK) {n a b : ℕ}
include h
lemma OK.ext (n) {a b c} (ha : G.dim n 0 ≤ a) (hb : G.dim n 1 ≤ b) (hc : G.dim n 2 ≤ c) : G.pl n = E3 a b c (G.T n) := by
  have z : ∀ i j k, G.dim n 0 ≤ i ∨ G.dim n 1 ≤ j ∨ G.dim n 2 ≤ k → G.T n i j k = 0 := fun i j k e => by
    --> i j k : ℕ;  e : G.dim n 0 ≤ i ∨ G.dim n 1 ≤ j ∨ G.dim n 2 ≤ k  ⊢ G.T n i j k = 0
    rw [h.eq, if_neg (by omega : ¬(i < G.dim n 0 ∧ j < G.dim n 1 ∧ k < G.dim n 2)), ite_self]
  funext p
  --> p : ℝ × ℝ × ℝ  ⊢ G.pl n p = E3 a b c (G.T n) p
  exact ((E1_ext ha fun i e => by simp [z, e]).trans (E1_congr fun i _ => (E1_ext hb fun j e => by simp [z, e]).trans
    (E1_congr fun j _ => E1_ext hc fun k e => by simp [z, e]))).symm
lemma OK.step {o} (k : G.Is n o a b) : G.pl n = E3 (G.dim n 0) (G.dim n 1) (G.dim n 2) (G.body o n (min a (n - 1)) (min b (n - 1))) := by
  obtain ⟨rfl, rfl, rfl, k, -⟩ := k
  --> k : 0 < n
  --> ⊢ G.pl n = E3 (G.dim n 0) (G.dim n 1) (G.dim n 2) (G.body (G.op n) n (min (G.lf n) (n - 1)) (min (G.rt n) (n - 1)))
  exact funext fun p => E1_congr fun i a => E1_congr fun j b => E1_congr fun l c => by rw [h.eq, if_neg k.ne', if_pos ⟨a, b, c⟩]
lemma OK.step' {o} (k : G.Is n o a b) (e : o < 6 := by decide) : G.pl n = E3 (G.dim n 0) (G.dim n 1) (G.dim n 2) (G.body o n a b) := by
  have := k.2.2.2.2.2 e
  --> this : a < n ∧ b < n
  rw [h.step k, min_eq_left (by omega), min_eq_left (by omega)]
lemma OK.add (n a b) (k : G.Is n 0 a b := by decide) : G.pl n = G.pl a + G.pl b := by
  have d := h.dims n k.2.2.2.2.1; simp [k.1, k.2.1, k.2.2.1] at d
  --> d : ∀ c < 3, G.dim a c ≤ G.dim n c ∧ G.dim b c ≤ G.dim n c
  rw [h.step' k, h.ext a (d 0 (by omega)).1 (d 1 (by omega)).1 (d 2 (by omega)).1, h.ext b (d 0 (by omega)).2 (d 1 (by omega)).2 (d 2 (by omega)).2]
  --> ⊢ E3 (G.dim n 0) (G.dim n 1) (G.dim n 2) (G.body 0 n a b) = E3 (G.dim n 0) (G.dim n 1) (G.dim n 2) (G.T a) + E3 (G.dim n 0) (G.dim n 1) (G.dim n 2) (G.T b)
  funext p; /-> p : ℝ × ℝ × ℝ  ⊢ E3 (G.dim n 0) (G.dim n 1) (G.dim n 2) (G.body 0 n a b) p = (… + …) p -/ simp [E3, body, E1_add]
lemma OK.sub (n a b) (k : G.Is n 1 a b := by decide) : G.pl n = G.pl a - G.pl b := …  -- left out, as it's much like another proof
lemma OK.mul (n a b) (k : G.Is n 2 a b ∨ G.Is n 2 b a := by decide) : G.pl n = G.pl a * G.pl b := by
  suffices ∀ a b, G.Is n 2 a b → G.pl n = G.pl a * G.pl b from k.elim (this a b) fun k => (this b a k).trans (mul_comm _ _)
  --> ⊢ ∀ (a b : ℕ), G.Is n 2 a b → G.pl n = G.pl a * G.pl b
  intro a b k
  --> k✝ : G.Is n 2 a✝ b✝ ∨ G.Is n 2 b✝ a✝;  k : G.Is n 2 a b
  have d := h.dims n k.2.2.2.2.1; simp [k.1, k.2.1, k.2.2.1] at d
  --> d : ∀ c < 3, G.dim a c + G.dim b c ≤ G.dim n c + 1
  rw [h.step' k]; funext p
  --> p : ℝ × ℝ × ℝ  ⊢ E3 (G.dim n 0) (G.dim n 1) (G.dim n 2) (G.body 2 n a b) p = (G.pl a * G.pl b) p
  simp [E3, body, k.2.1, k.2.2.1, E1_cnv_comm, E1_cnv (d 0 (by omega)), E1_cnv (d 1 (by omega)), E1_cnv (d 2 (by omega)), pl]
lemma OK.der (n a) (c : Fin 3) (k : G.Is n (c + 3) a 0 := by decide) : G.pl n = dd c (G.pl a) := by
  have d := h.dims n k.2.2.2.2.1
  --> d : ∀ c < 3, if G.op n < 2 then G.dim (G.lf n) c ≤ G.dim n c ∧ G.dim (G.rt n) c ≤ G.dim n c else if G.op n = 2 then G.dim (G.lf n) c + G.dim (G.rt n) c ≤ G.dim n c + 1 else if G.op n < 6 then G.dim (G.lf n) c ≤ G.dim n c + if c + 3 = G.op n then 1 else 0 else (if G.rt n = c + 1 then 1 else 0) < G.dim n c
  have d0 := d 0 (by omega); have d1 := d 1 (by omega); have d2 := d 2 (by omega)
  --> d0 : if G.op n < 2 then G.dim (G.lf n) 0 ≤ G.dim n 0 ∧ G.dim (G.rt n) 0 ≤ G.dim n 0 else if G.op n = 2 then G.dim (G.lf n) 0 + G.dim (G.rt n) 0 ≤ G.dim n 0 + 1 else if G.op n < 6 then G.dim (G.lf n) 0 ≤ G.dim n 0 + if 0 + 3 = G.op n then 1 else 0 else (if G.rt n = 0 + 1 then 1 else 0) < G.dim n 0
  --> d1 : if G.op n < 2 then G.dim (G.lf n) 1 ≤ G.dim n 1 ∧ G.dim (G.rt n) 1 ≤ G.dim n 1 else if G.op n = 2 then G.dim (G.lf n) 1 + G.dim (G.rt n) 1 ≤ G.dim n 1 + 1 else if G.op n < 6 then G.dim (G.lf n) 1 ≤ G.dim n 1 + if 1 + 3 = G.op n then 1 else 0 else (if G.rt n = 1 + 1 then 1 else 0) < G.dim n 1
  --> d2 : if G.op n < 2 then G.dim (G.lf n) 2 ≤ G.dim n 2 ∧ G.dim (G.rt n) 2 ≤ G.dim n 2 else if G.op n = 2 then G.dim (G.lf n) 2 + G.dim (G.rt n) 2 ≤ G.dim n 2 + 1 else if G.op n < 6 then G.dim (G.lf n) 2 ≤ G.dim n 2 + if 2 + 3 = G.op n then 1 else 0 else (if G.rt n = 2 + 1 then 1 else 0) < G.dim n 2
  rw [h.step' k (by omega)]; funext p
  --> p : ℝ × ℝ × ℝ  ⊢ E3 (G.dim n 0) (G.dim n 1) (G.dim n 2) (G.body (↑c + 3) n a 0) p = dd c (G.pl a) p
  fin_cases c <;> simp [k.1, k.2.1] at d0 d1 d2 <;> rw [h.ext a d0 d1 d2]
  --> k : G.Is n (↑((fun i => i) ⟨0, ⋯⟩) + 3) a 0;  d0 : G.dim a 0 ≤ G.dim n 0 + 1
  --> d1 : G.dim a 1 ≤ G.dim n 1;  d2 : G.dim a 2 ≤ G.dim n 2
  --> ⊢ E3 (G.dim n 0) (G.dim n 1) (G.dim n 2) (G.body (↑((fun i => i) ⟨0, ⋯⟩) + 3) n a 0) p = dd ((fun i => i) ⟨0, ⋯⟩) (E3 (G.dim n 0 + 1) (G.dim n 1) (G.dim n 2) (G.T a)) p
  · refine .trans ?_ (E1_deriv (G.dim n 0) p.1 fun i => E1 (G.dim n 1) p.2.1 fun j => E1 (G.dim n 2) p.2.2 (G.T a i j)).deriv.symm
    --> ⊢ … = E1 (G.dim n 0) p.1 fun i => ↑(i + 1) * E1 (G.dim n 1) p.2.1 fun j => E1 (G.dim n 2) p.2.2 (G.T a (i + 1) j)
    simp [E3, body, E1_mul]
  --> k : G.Is n (↑((fun i => i) ⟨1, ⋯⟩) + 3) a 0;  d0 : G.dim a 0 ≤ G.dim n 0
  --> d1 : G.dim a 1 ≤ G.dim n 1 + 1;  d2 : G.dim a 2 ≤ G.dim n 2
  --> ⊢ E3 (G.dim n 0) (G.dim n 1) (G.dim n 2) (G.body (↑((fun i => i) ⟨1, ⋯⟩) + 3) n a 0) p = dd ((fun i => i) ⟨1, ⋯⟩) (E3 (G.dim n 0) (G.dim n 1 + 1) (G.dim n 2) (G.T a)) p
  · refine .trans ?_ (E1_deriv' (fun i => E1_deriv (G.dim n 1) p.2.1 fun j => E1 (G.dim n 2) p.2.2 (G.T a i j)) (G.dim n 0) p.1).deriv.symm
    --> ⊢ … = E1 (G.dim n 0) p.1 fun i => E1 (G.dim n 1) p.2.1 fun i_1 => ↑(i_1 + 1) * E1 (G.dim n 2) p.2.2 (G.T a i (i_1 + 1))
    simp [E3, body, E1_mul]
  --> k : G.Is n (↑((fun i => i) ⟨2, ⋯⟩) + 3) a 0;  d0 : G.dim a 0 ≤ G.dim n 0;  d1 : G.dim a 1 ≤ G.dim n 1
  --> d2 : G.dim a 2 ≤ G.dim n 2 + 1
  --> ⊢ E3 (G.dim n 0) (G.dim n 1) (G.dim n 2) (G.body (↑((fun i => i) ⟨2, ⋯⟩) + 3) n a 0) p = dd ((fun i => i) ⟨2, ⋯⟩) (E3 (G.dim n 0) (G.dim n 1) (G.dim n 2 + 1) (G.T a)) p
  · refine .trans ?_ (E1_deriv' (fun i => E1_deriv' (fun j => E1_deriv (G.dim n 2) p.2.2 (G.T a i j)) (G.dim n 1) p.2.1) (G.dim n 0) p.1).deriv.symm
    --> ⊢ … = E1 (G.dim n 0) p.1 fun i => E1 (G.dim n 1) p.2.1 fun j => E1 (G.dim n 2) p.2.2 fun i_1 => ↑(i_1 + 1) * G.T a i j (i_1 + 1)
    simp [E3, body]
lemma OK.mono (k : G.Is n 6 a b) (p) : G.pl n p =
    G.scal a * p.2.2 ^ (if b = 3 then 1 else 0) * p.2.1 ^ (if b = 2 then 1 else 0) * p.1 ^ (if b = 1 then 1 else 0) := by
  have d := h.dims n k.2.2.2.2.1; simp [k.1, k.2.2.1] at d
  --> d : ∀ c < 3, (if b = c + 1 then 1 else 0) < G.dim n c
  rw [h.step k]
  --> ⊢ E3 (G.dim n 0) (G.dim n 1) (G.dim n 2) (G.body 6 n (min a (n - 1)) (min b (n - 1))) p = …
  simp only [E3, body, k.2.1, k.2.2.1, Nat.reduceEqDiff, if_false, if_true, ite_and, E1_ite,
    E1_single (d 0 (by omega)), E1_single (d 1 (by omega)), E1_single (d 2 (by omega))]
lemma OK.const (n a) {x} (e : G.scal a = x) (k : G.Is n 6 a 0 := by decide) : G.pl n = cst x := by
  funext p; /-> p : ℝ × ℝ × ℝ  ⊢ G.pl n p = cst x p -/ simp [h.mono k, cst, e]
lemma OK.vars (e : G.scal 0 = 1) (k : G.Is 1 6 0 1 ∧ G.Is 2 6 0 2 ∧ G.Is 3 6 0 3 := by decide) : G.pl 1 = vR ∧ G.pl 2 = vN ∧ G.pl 3 = vZ := by
  refine ⟨?_, ?_, ?_⟩ <;> funext p <;> simp [h.mono k.1, h.mono k.2.1, h.mono k.2.2, e, vR, vN, vZ]
lemma OK.inR (n a) (k : G.Is n 7 a 0 := by decide) : G.pl n = ofR fun x => E1 (G.dim n 0) x (G.coef a) := by
  have d := h.dims n k.2.2.2.2.1; simp [k.1, k.2.2.1] at d
  --> d : ∀ c < 3, 0 < G.dim n c
  rw [h.step k]; funext p
  --> p : ℝ × ℝ × ℝ
  --> ⊢ E3 (G.dim n 0) (G.dim n 1) (G.dim n 2) (G.body 7 n (min a (n - 1)) (min 0 (n - 1))) p = ofR (fun x => E1 (G.dim n 0) x (G.coef a)) p
  simp [E3, body, k.2.1, ite_and, E1_ite, E1_single (d 1 (by omega)), E1_single (d 2 (by omega)), ofR]
lemma OK.inZ (n a) (k : G.Is n 8 a 0 := by decide) : G.pl n = ofZ fun x => E1 (G.dim n 2) x (G.coef a) := by
  have d := h.dims n k.2.2.2.2.1; simp [k.1, k.2.2.1] at d
  --> d : ∀ c < 3, 0 < G.dim n c
  rw [h.step k]; funext p
  --> p : ℝ × ℝ × ℝ
  --> ⊢ E3 (G.dim n 0) (G.dim n 1) (G.dim n 2) (G.body 8 n (min a (n - 1)) (min 0 (n - 1))) p = ofZ (fun x => E1 (G.dim n 2) x (G.coef a)) p
  simp [E3, body, k.2.1, ite_and, E1_ite, E1_single (d 1 (by omega)), E1_single (d 0 (by omega)), ofZ]
end Prog

structure Grid where
  n : ℕ
  (parts kid slope : ℕ → ℕ)
  brk : ℕ → ℕ → ℝ
  L : ℝ
namespace Grid
variable (G : Grid)
def OK : Prop := ∀ g < G.n + 1, 0 < G.parts g ∧ G.brk g 0 ≤ 0 ∧ 1 ≤ G.brk g (G.parts g)
def mob (inf g b n i m : ℕ) : ℝ := cnv (i + 1) (n - 1 - i + 1) (fun l t => (i.choose l : ℝ) * G.brk g (b + 1) ^ l * G.brk g b ^ (i - l) *
  (((n - 1 - i).choose t : ℝ) * (((if b + inf = G.parts g then 0 else 1) ^ t : ℕ) : ℝ))) m
def neg (a b c : ℕ) (T : ℕ → ℕ → ℕ → ℝ) (root : ℕ) : ℕ :=
  let g1 := min root G.n
  ∑ b1 ∈ range (G.parts g1), let g2 := min (G.kid g1 + b1) G.n
  ∑ b2 ∈ range (G.parts g2), let g3 := min (G.kid g2 + b2) G.n
  if ∀ m < a + c, ∀ r < c, ∀ b3 < G.parts g3, ∀ s < b, 0 ≤ ∑ j ∈ range b, G.mob 0 g3 b3 b j s * ∑ k ∈ range c, G.mob 1 g2 b2 c k r *
    ∑ i ∈ range (a + c), G.mob 1 g1 b1 (a + c) i m * cnv (k + 1) a (fun l t => (k.choose l : ℝ) * ((G.slope root ^ l : ℕ) : ℝ) * G.L ^ (k - l) * T t j k) i then 0 else 1
variable {G}
lemma OK.cover (h : G.OK) (inf g) {x : ℝ} (h0 : 0 ≤ x) (h1 : inf = 1 ∨ inf = 0 ∧ x < 1) : ∃ b < G.parts (min g G.n), ∀ n F,
    (∀ m < n, 0 ≤ ∑ i ∈ range n, G.mob inf (min g G.n) b n i m * F i) → 0 ≤ E1 n x F := by
  obtain ⟨p0, p1, p2⟩ := h (min g G.n) (by omega)
  --> p0 : 0 < G.parts (min g G.n);  p1 : G.brk (min g G.n) 0 ≤ 0
  --> p2 : 1 ≤ G.brk (min g G.n) (G.parts (min g G.n))
  generalize min g G.n = g at *
  --> p0 : 0 < G.parts g;  p1 : G.brk g 0 ≤ 0;  p2 : 1 ≤ G.brk g (G.parts g)
  --> ⊢ ∃ b < G.parts g, ∀ (n : ℕ) (F : ℕ → ℝ), (∀ m < n, 0 ≤ ∑ i ∈ range n, G.mob inf g b n i m * F i) → 0 ≤ E1 n x F
  obtain ⟨b, hb, lo, hi⟩ : ∃ b < G.parts g, G.brk g b ≤ x ∧ ((if b + inf = G.parts g then 0 else 1 : ℕ) : ℝ) * x < G.brk g (b + 1) := by
    by_contra! k
    --> k : ∀ b < G.parts g, G.brk g b ≤ x → G.brk g (b + 1) ≤ ↑(if b + inf = G.parts g then 0 else 1) * x
    --> ⊢ False
    have : ∀ b < G.parts g, G.brk g b ≤ x := fun b => by
      --> b : ℕ  ⊢ b < G.parts g → G.brk g b ≤ x
      induction b with
      --> ⊢ 0 < G.parts g → G.brk g 0 ≤ x
      | zero => exact fun _ => p1.trans h0
      --> ih : b < G.parts g → G.brk g b ≤ x  ⊢ b + 1 < G.parts g → G.brk g (b + 1) ≤ x
      | succ b ih => intro hb; have := k b (by omega) (ih (by omega)); /-> hb : b + 1 < G.parts g;  this : G.brk g (b + 1) ≤ ↑(if b + inf = G.parts g then 0 else 1) * x -/ rwa [if_neg (by omega), Nat.cast_one, one_mul] at this
    have e := k (G.parts g - 1) (by omega) (this _ (by omega))
    --> e : G.brk g (G.parts g - 1 + 1) ≤ ↑(if G.parts g - 1 + inf = G.parts g then 0 else 1) * x
    rw [Nat.sub_add_cancel p0] at e
    --> e : G.brk g (G.parts g) ≤ ↑(if G.parts g - 1 + inf = G.parts g then 0 else 1) * x
    rcases h1 with rfl | ⟨rfl, h1⟩
    --> k : ∀ b < G.parts g, G.brk g b ≤ x → G.brk g (b + 1) ≤ ↑(if b + 1 = G.parts g then 0 else 1) * x
    --> e : G.brk g (G.parts g) ≤ ↑(if G.parts g - 1 + 1 = G.parts g then 0 else 1) * x
    · rw [if_pos (by omega)] at e; simp at e; /-> e : G.brk g (G.parts g) ≤ 0 -/ linarith
    --> h1 : x < 1
    --> k : ∀ b < G.parts g, G.brk g b ≤ x → G.brk g (b + 1) ≤ ↑(if b + 0 = G.parts g then 0 else 1) * x
    --> e : G.brk g (G.parts g) ≤ ↑(if G.parts g - 1 + 0 = G.parts g then 0 else 1) * x
    · rw [if_neg (by omega)] at e; simp at e; /-> e : G.brk g (G.parts g) ≤ x -/ linarith
  refine ⟨b, hb, fun n F k => ?_⟩
  --> n : ℕ;  F : ℕ → ℝ;  k : ∀ m < n, 0 ≤ ∑ i ∈ range n, G.mob inf g b n i m * F i
  simp only [mob, Nat.cast_pow] at k
  --> k : ∀ m < n, 0 ≤ ∑ x ∈ range n, cnv (x + 1) (n - 1 - x + 1) (fun l t => ↑(x.choose l) * G.brk g (b + 1) ^ l * G.brk g b ^ (x - l) * (↑((n - 1 - x).choose t) * ↑(if b + inf = G.parts g then 0 else 1) ^ t)) m * F x
  have c0 : (0:ℝ) ≤ ((if b + inf = G.parts g then 0 else 1 : ℕ) : ℝ) := Nat.cast_nonneg _
  generalize ((if b + inf = G.parts g then 0 else 1 : ℕ) : ℝ) = c, G.brk g b = A, G.brk g (b + 1) = B at *
  --> c A B : ℝ;  lo : A ≤ x;  hi : c * x < B
  --> k : ∀ m < n, 0 ≤ ∑ x ∈ range n, cnv (x + 1) (n - 1 - x + 1) (fun l t => ↑(x.choose l) * B ^ l * A ^ (x - l) * (↑((n - 1 - x).choose t) * c ^ t)) m * F x
  --> c0 : 0 ≤ c
  have := sub_pos.2 hi
  --> this : 0 < B - c * x
  obtain ⟨s, s0, e⟩ : ∃ s, 0 ≤ s ∧ B * s + A = x * (c * s + 1) := ⟨(x - A) / (B - c * x), div_nonneg (sub_nonneg.2 lo) this.le, by
    --> ⊢ B * ((x - A) / (B - c * x)) + A = x * (c * ((x - A) / (B - c * x)) + 1)
    linear_combination div_mul_cancel₀ (x - A) this.ne'⟩
  refine nonneg_of_mul_nonneg_right (a := (c * s + 1) ^ (n - 1)) (le_of_le_of_eq (b := E1 n s _)
    (sum_nonneg fun m hm => mul_nonneg (k m (mem_range.1 hm)) (pow_nonneg s0 m)) ?_) (by positivity)
  --> ⊢ (E1 n s fun m => ∑ x ∈ range n, cnv (x + 1) (n - 1 - x + 1) (fun l t => ↑(x.choose l) * B ^ l * A ^ (x - l) * (↑((n - 1 - x).choose t) * c ^ t)) m * F x) = (c * s + 1) ^ (n - 1) * E1 n x F
  rw [E1_sum, E1, mul_sum]
  --> ⊢ (∑ l ∈ range n, E1 n s fun m => cnv (l + 1) (n - 1 - l + 1) (fun l_1 t => ↑(l.choose l_1) * B ^ l_1 * A ^ (l - l_1) * (↑((n - 1 - l).choose t) * c ^ t)) m * F l) = ∑ i ∈ range n, (c * s + 1) ^ (n - 1) * (F i * x ^ i)
  refine sum_congr rfl fun i hi => ?_
  --> i : ℕ;  hi : i ∈ range n
  --> ⊢ (E1 n s fun m => cnv (i + 1) (n - 1 - i + 1) (fun l t => ↑(i.choose l) * B ^ l * A ^ (i - l) * (↑((n - 1 - i).choose t) * c ^ t)) m * F i) = …
  rw [mem_range] at hi
  --> hi : i < n
  have b2 := E1_binom (n - 1 - i) s 1 c
  --> b2 : (E1 (n - 1 - i + 1) s fun l => ↑((n - 1 - i).choose l) * c ^ l * 1 ^ (n - 1 - i - l)) = (c * s + 1) ^ (n - 1 - i)
  simp only [one_pow, mul_one] at b2
  --> b2 : (E1 (n - 1 - i + 1) s fun l => ↑((n - 1 - i).choose l) * c ^ l) = (c * s + 1) ^ (n - 1 - i)
  simp only [mul_comm _ (F i)]
  --> ⊢ (E1 n s fun m => F i * …) = …
  rw [E1_mul, E1_cnv (by omega), E1_binom, b2, e, mul_pow, mul_assoc, ← pow_add, Nat.add_sub_cancel' (by omega)]; /-> ⊢ F i * (x ^ i * (c * s + 1) ^ (n - 1)) = (c * s + 1) ^ (n - 1) * (F i * x ^ i) -/ ring
lemma OK.pos (h : G.OK) (hL : 0 < G.L) {a b c T g} (k : G.neg a b c T g = 0) {p : P3} (h0 : 0 ≤ p.1) (h1 : 0 ≤ p.2.1) (h2 : p.2.1 < 1) (h3 : 0 ≤ p.2.2) :
    0 ≤ E3 a b c T p := by
  obtain ⟨R, v, z⟩ := p
  --> R v z : ℝ;  h0 : 0 ≤ (R, v, z).1;  h1 : 0 ≤ (R, v, z).2.1;  h2 : (R, v, z).2.1 < 1
  --> h3 : 0 ≤ (R, v, z).2.2  ⊢ 0 ≤ E3 a b c T (R, v, z)
  obtain ⟨y, y0, rfl⟩ : ∃ y, 0 ≤ y ∧ z = y * (G.slope g * R + G.L) := ⟨z / (G.slope g * R + G.L), div_nonneg h3 (by simp only at h0; /-> h0 : 0 ≤ R  ⊢ 0 ≤ ↑(G.slope g) * R + G.L -/ positivity),
    (div_mul_cancel₀ _ (by simp only at h0; positivity)).symm⟩
  --> ⊢ 0 ≤ E3 a b c T (R, v, y * (↑(G.slope g) * R + G.L))
  have e : E3 a b c T (R, v, y * (G.slope g * R + G.L)) = E1 (a + c) R fun i => E1 c y fun k => E1 b v fun j =>
      cnv (k + 1) a (fun l t => (k.choose l : ℝ) * ((G.slope g ^ l : ℕ) : ℝ) * G.L ^ (k - l) * T t j k) i := by
    simp only [E3, E1_swap b c]; rw [E1_swap a, E1_swap (a + c)]
    --> ⊢ (E1 c (y * (↑(G.slope g) * R + G.L)) fun j => E1 a R fun x => E1 b v fun x_1 => T x x_1 j) = E1 c y fun j => E1 (a + c) R fun x => E1 b v fun j_1 => cnv (j + 1) a (fun l t => ↑(j.choose l) * ↑(G.slope g ^ l) * G.L ^ (j - l) * T t j_1 j) x
    refine sum_congr rfl fun k hk => ?_
    --> k : ℕ;  hk : k ∈ range c
    --> ⊢ (fun j => …) k * (y * (↑(G.slope g) * R + G.L)) ^ k = (fun j => …) k * y ^ k
    rw [mem_range] at hk
    --> hk : k < c
    simp only [Nat.cast_pow, Nat.cast_one]; rw [E1_swap a, E1_swap (a + c)]
    --> ⊢ (E1 b v fun j => E1 a R fun x => T x j k) * (y * (↑(G.slope g) * R + G.L)) ^ k = (E1 b v fun j => E1 (a + c) R fun x => cnv (k + 1) a (fun l t => ↑(k.choose l) * ↑(G.slope g) ^ l * G.L ^ (k - l) * T t j k) x) * y ^ k
    simp only [E1_cnv (by omega : k + 1 + a ≤ a + c + 1), E1_binom, E1_mul, mul_pow y]; /-> ⊢ … * (y ^ k * (↑(G.slope g) * R + G.L) ^ k) = ((↑(G.slope g) * R + G.L) ^ k * E1 b v fun j => E1 a R fun x => T x j k) * y ^ k -/ ring
  simp only [neg, sum_eq_zero_iff, mem_range, ite_eq_left_iff, one_ne_zero, imp_false, not_not] at k
  obtain ⟨b1, l1, k1⟩ := h.cover 1 g h0 (.inl rfl)
  --> b1 : ℕ;  l1 : b1 < G.parts (min g G.n)
  --> k1 : ∀ (n : ℕ) (F : ℕ → ℝ), (∀ m < n, 0 ≤ ∑ i ∈ range n, G.mob 1 (min g G.n) b1 n i m * F i) → 0 ≤ E1 n (R, v, y * (↑(G.slope g) * R + G.L)).1 F
  obtain ⟨b2, l2, k2⟩ := h.cover 1 (G.kid (min g G.n) + b1) y0 (.inl rfl)
  --> b2 : ℕ;  l2 : b2 < G.parts (min (G.kid (min g G.n) + b1) G.n)
  --> k2 : ∀ (n : ℕ) (F : ℕ → ℝ), (∀ m < n, 0 ≤ ∑ i ∈ range n, G.mob 1 (min (G.kid (min g G.n) + b1) G.n) b2 n i m * F i) → 0 ≤ E1 n y F
  obtain ⟨b3, l3, k3⟩ := h.cover 0 (G.kid (min (G.kid (min g G.n) + b1) G.n) + b2) h1 (.inr ⟨rfl, h2⟩)
  --> b3 : ℕ;  l3 : b3 < G.parts (min (G.kid (min (G.kid (min g G.n) + b1) G.n) + b2) G.n)
  --> k3 : ∀ (n : ℕ) (F : ℕ → ℝ), (∀ m < n, 0 ≤ ∑ i ∈ range n, G.mob 0 (min (G.kid (min (G.kid (min g G.n) + b1) G.n) + b2) G.n) b3 n i m * F i) → 0 ≤ E1 n (R, v, y * (↑(G.slope g) * R + G.L)).2.1 F
  rw [e]; refine k1 _ _ fun m hm => ?_
  --> m : ℕ;  hm : m < a + c
  --> ⊢ 0 ≤ ∑ i ∈ range (a + c), G.mob 1 (min g G.n) b1 (a + c) i m * E1 c y fun k => E1 b v fun j => cnv (k + 1) a (fun l t => ↑(k.choose l) * ↑(G.slope g ^ l) * G.L ^ (k - l) * T t j k) i
  simp only [← E1_mul, ← E1_sum]; refine k2 _ _ fun r hr => ?_
  --> r : ℕ;  hr : r < c
  --> ⊢ 0 ≤ ∑ i ∈ range c, G.mob 1 (min (G.kid (min g G.n) + b1) G.n) b2 c i r * E1 b v fun i_1 => ∑ l ∈ range (a + c), G.mob 1 (min g G.n) b1 (a + c) l m * cnv (i + 1) a (fun l t => ↑(i.choose l) * ↑(G.slope g ^ l) * G.L ^ (i - l) * T t i_1 i) l
  simp only [← E1_mul, ← E1_sum]; /-> ⊢ 0 ≤ E1 b v fun i => ∑ l ∈ range c, G.mob 1 (min (G.kid (min g G.n) + b1) G.n) b2 c l r * ∑ l_1 ∈ range (a + c), G.mob 1 (min g G.n) b1 (a + c) l_1 m * cnv (l + 1) a (fun l_2 t => ↑(l.choose l_2) * ↑(G.slope g ^ l_2) * G.L ^ (l - l_2) * T t i l) l_1 -/ exact k3 _ _ (k b1 l1 b2 l2 m hm r hr b3 l3)
end Grid

/-- `f` is the polynomial `P` times powers of the six denominators `A`. -/
def Fr (A : Fin 6 → Fn) (P f : Fn) (e : Fin 6 → ℤ) : Prop := ∀ p, (∀ i, A i p ≠ 0) → f p = P p * ∏ i, A i p ^ e i
def ell (A : Fin 6 → Fn) (c : Fin 3) : List (Fin 6 × ℝ) → Fn
  | [] => cst 0
  | (i, k) :: l => cst k * dd c (A i) * Rec (A i) + ell A c l
def dep (c : Fin 3) (i : Fin 6) : Bool :=
  ![![true, true, true, false, true, true], ![false, false, true, false, true, false], ![false, true, true, true, true, false]] c i
structure Atoms (A : Fin 6 → Fn) : Prop where
  sm : ∀ i, ContDiff ℝ ∞ (A i)
  pos : ∀ p ∈ Dom, ∀ i, 0 < A i p
  dep : ∀ c i, dep c i = false → ∀ p, dd c (A i) p = 0
namespace Fr
variable {A : Fin 6 → Fn} {P Q S f g : Fn} {e e1 : Fin 6 → ℤ}
lemma of (h : P = f) : Fr A P f ![0, 0, 0, 0, 0, 0] := fun p _ => by simp [h, Fin.prod_univ_succ]
lemma add (h : Fr A P f e) (k : Fr A Q g e) (s : S = P + Q) : Fr A S (f + g) e := fun p hp => by simp [s, h p hp, k p hp, add_mul]
lemma sub (h : Fr A P f e) (k : Fr A Q g e) (s : S = P - Q) : Fr A S (f - g) e := fun p hp => by simp [s, h p hp, k p hp, sub_mul]
lemma mul (h : Fr A P f e) (k : Fr A Q g e1) (s : S = P * Q) (e2 : Fin 6 → ℤ) (t : ∀ i, e2 i = e i + e1 i := by decide) : Fr A S (f * g) e2 :=
  fun p hp => by simp only [s, Pi.mul_apply, h p hp, k p hp, t, zpow_add₀ (hp _), prod_mul_distrib]; /-> ⊢ (P p * ∏ i, A i p ^ e i) * (Q p * ∏ i, A i p ^ e1 i) = P p * Q p * ((∏ x, A x p ^ e x) * ∏ x, A x p ^ e1 x) -/ ring
lemma single (A : Fin 6 → Fn) (p i) (k : ℤ) : ∏ j, A j p ^ (if j = i then k else 0) = A i p ^ k := by
  rw [prod_eq_single i] <;> simp +contextual
lemma raise (h : Fr A P f e) {i} {n : ℕ} (k : Q = A i ^ n) (s : S = P * Q) (e2 : Fin 6 → ℤ)
    (t : ∀ j, e j = e2 j + if j = i then (n : ℤ) else 0 := by decide) : Fr A S f e2 := fun p hp => by
  --> ⊢ f p = S p * ∏ i, A i p ^ e2 i
  simp only [s, k, Pi.mul_apply, Pi.pow_apply, h p hp, t, zpow_add₀ (hp _), prod_mul_distrib, single, zpow_natCast]; /-> ⊢ P p * ((∏ x, A x p ^ e2 x) * A i p ^ n) = P p * A i p ^ n * ∏ i, A i p ^ e2 i -/ ring
lemma inv (h : Fr A P f e) {i} (k : P = A i ^ 1) (s : S = cst 1) (e2 : Fin 6 → ℤ)
    (t : ∀ j, e2 j = -e j + if j = i then -1 else 0 := by decide) : Fr A S (Rec f) e2 := fun p hp => by
  --> ⊢ Rec f p = S p * ∏ i, A i p ^ e2 i
  simp only [s, Rec, cst, h p hp, k, t, zpow_add₀ (hp _), prod_mul_distrib, single]; /-> ⊢ ((A i ^ 1) p * ∏ i, A i p ^ e i)⁻¹ = 1 * ((∏ x, A x p ^ (-e x)) * A i p ^ (-1)) -/ simp
lemma leaf (k : P = Q) (i) (n : ℕ) (s : ∀ p, f p = Q p / A i p ^ n) (e : Fin 6 → ℤ)
    (t : ∀ j, e j = if j = i then -(n : ℤ) else 0 := by decide) : Fr A P f e := fun p hp => by
  --> ⊢ f p = P p * ∏ i, A i p ^ e i
  simp only [s, k, t, single]; /-> ⊢ Q p / A i p ^ n = Q p * A i p ^ (-↑n) -/ simp [div_eq_mul_inv]
lemma near (h : Fr A P f e) (a : Atoms A) {p} (hp : ∀ i, A i p ≠ 0) : f =ᶠ[𝓝 p] fun p => P p * ∏ i, A i p ^ e i :=
  (eventually_all.2 fun i => (a.sm i).continuous.continuousAt.eventually_ne (hp i)).mono h
lemma der {G : Prog} {n} (h : Fr A (G.pl n) f e) (a : Atoms A) {c} (s : S = dd c (G.pl n)) (l : List (Fin 6 × ℝ))
    (t : ∀ x : Fin 6 → ℝ, (l.map fun k => k.2 * x k.1).sum = -∑ i, if dep c i then e i * x i else 0) :
    Fr A S (dd c f + f * ell A c l) e := fun p hp => by
  --> ⊢ (dd c f + f * ell A c l) p = S p * ∏ i, A i p ^ e i
  have dA := fun i => (a.sm i).differentiable (by simp) p
  --> dA : ∀ (i : Fin 6), DifferentiableAt ℝ (A i) p
  have dP := (G.pl_smooth n).differentiable (by simp) p
  --> dP : DifferentiableAt ℝ (G.pl n) p
  have d := (dP.hasFDerivAt.fun_mul (HasFDerivAt.finsetProd (u := univ) (g := fun i p => A i p ^ e i) fun i _ =>
    (hasDerivAt_zpow (e i) (A i p) (.inl (hp i))).comp_hasFDerivAt p (dA i).hasFDerivAt)).congr_of_eventuallyEq (h.near a hp)
  --> d : HasFDerivAt f (G.pl n p • ∑ i, (∏ j ∈ univ.erase i, A j p ^ e j) • (↑(e i) * A i p ^ (e i - 1)) • fderiv ℝ (A i) p + (∏ i, A i p ^ e i) • fderiv ℝ (G.pl n) p) p
  have e1 : ell A c l p = -∑ i, e i * (dd c (A i) p / A i p) := by
    refine .trans ?_ ((t fun i => dd c (A i) p / A i p).trans (congrArg _ (sum_congr rfl fun i _ => ?_)))
    --> ⊢ ell A c l p = (List.map (fun k => k.2 * (dd c (A k.1) p / A k.1 p)) l).sum
    · clear t; induction l with
      --> ⊢ ell A c [] p = (List.map (fun k => k.2 * (dd c (A k.1) p / A k.1 p)) []).sum
      | nil => rfl
      --> k : Fin 6 × ℝ;  ih : ell A c l p = (List.map (fun k => k.2 * (dd c (A k.1) p / A k.1 p)) l).sum
      --> ⊢ ell A c (k :: l) p = (List.map (fun k => k.2 * (dd c (A k.1) p / A k.1 p)) (k :: l)).sum
      | cons k l ih => simp [ell, ih, cst, Rec]; /-> ⊢ k.2 * dd c (A k.1) p * (A k.1 p)⁻¹ = k.2 * (dd c (A k.1) p / A k.1 p) -/ ring
    --> i : Fin 6;  x✝ : i ∈ univ
    --> ⊢ (if dep c i = true then ↑(e i) * (dd c (A i) p / A i p) else 0) = ↑(e i) * (dd c (A i) p / A i p)
    · split_ifs with k; rfl; /-> k : ¬dep c i = true  ⊢ 0 = ↑(e i) * (dd c (A i) p / A i p) -/ simp [a.dep c i (by simpa using k)]
  simp only [s, Pi.add_apply, Pi.mul_apply, e1, dd_eq d.differentiableAt, d.fderiv, dd_eq dP, dd_eq (dA _), h p hp]
  --> ⊢ (G.pl n p • ∑ i, (∏ j ∈ univ.erase i, A j p ^ e j) • (↑(e i) * A i p ^ (e i - 1)) • fderiv ℝ (A i) p + (∏ j, A j p ^ e j) • fderiv ℝ (G.pl n) p) (bas c) + (G.pl n p * ∏ j, A j p ^ e j) * -∑ x, ↑(e x) * ((fderiv ℝ (A x) p) (bas c) / A x p) = (fderiv ℝ (G.pl n) p) (bas c) * ∏ j, A j p ^ e j
  simp only [_root_.add_apply, _root_.smul_apply, _root_.sum_apply, smul_eq_mul]
  --> ⊢ G.pl n p * ∑ x, (∏ j ∈ univ.erase x, A j p ^ e j) * (↑(e x) * A x p ^ (e x - 1) * (fderiv ℝ (A x) p) (bas c)) + (∏ j, A j p ^ e j) * (fderiv ℝ (G.pl n) p) (bas c) + … = …
  have : ∀ i, (∏ j ∈ univ.erase i, A j p ^ e j) * (e i * A i p ^ (e i - 1) * fderiv ℝ (A i) p (bas c))
      = (∏ j, A j p ^ e j) * (e i * (fderiv ℝ (A i) p (bas c) / A i p)) := fun i => by
    --> i : Fin 6
    --> ⊢ (∏ j ∈ univ.erase i, A j p ^ e j) * (↑(e i) * A i p ^ (e i - 1) * (fderiv ℝ (A i) p) (bas c)) = (∏ j, A j p ^ e j) * (↑(e i) * ((fderiv ℝ (A i) p) (bas c) / A i p))
    rw [← prod_erase_mul univ _ (mem_univ i), zpow_sub_one₀ (hp i)]; /-> ⊢ (∏ j ∈ univ.erase i, A j p ^ e j) * (↑(e i) * (A i p ^ e i * (A i p)⁻¹) * (fderiv ℝ (A i) p) (bas c)) = (∏ x ∈ univ.erase i, A x p ^ e x) * A i p ^ e i * … -/ ring
  simp only [this, ← mul_sum]; /-> ⊢ G.pl n p * ((∏ j, A j p ^ e j) * ∑ i, ↑(e i) * ((fderiv ℝ (A i) p) (bas c) / A i p)) + … + (G.pl n p * ∏ j, A j p ^ e j) * -∑ i, ↑(e i) * ((fderiv ℝ (A i) p) (bas c) / A i p) = … -/ ring
lemma cancel (h : Fr A P (f + g - g) e) : Fr A P f e := by simpa using h
lemma sm {G : Prog} {n} (h : Fr A (G.pl n) f e) (a : Atoms A) : Sm f := fun p hp => by
  --> ⊢ ContDiffAt ℝ ∞ f p
  refine ((G.pl_smooth n).contDiffAt.mul (contDiffAt_prod fun i _ => ?_)).congr_of_eventuallyEq (h.near a fun i => (a.pos p hp i).ne')
  --> i : Fin 6;  x✝ : i ∈ univ  ⊢ ContDiffAt ℝ ∞ (fun x => A i x ^ e i) p
  simpa using (a.sm i).contDiffAt.rpow_const_of_ne (p := e i) (a.pos p hp i).ne'
lemma pos (h : Fr A P f e) (a : Atoms A) (k : ∀ {p : P3}, 0 ≤ p.1 → 0 ≤ p.2.1 → p.2.1 < 1 → 0 ≤ p.2.2 → 0 ≤ P p) : Pos f := fun p hp h1 => by
  --> ⊢ 0 ≤ f p
  rw [h p fun i => (a.pos p hp i).ne']
  --> ⊢ 0 ≤ P p * ∏ i, A i p ^ e i
  exact mul_nonneg (k hp.1.le hp.2.1 h1 hp.2.2.2.1) (prod_nonneg fun i _ => zpow_nonneg (a.pos p hp i).le _)
end Fr
lemma pow_step {P Q S A : Fn} {m n : ℕ} (h : P = A ^ m) (k : Q = A ^ n) (s : S = P * Q) : S = A ^ (m + n) := by rw [s, h, k, pow_add]
lemma eq_op (o : (Fn) → (Fn) → Fn) {P Q S f g : Fn} (h : P = f) (k : Q = g) (s : S = o P Q) : S = o f g := by rw [s, h, k]

def atoms (C : Cert) (L : ℝ) (E : ℝ → ℝ) : Fin 6 → Fn := ![vR + cst L, vZ + vR + cst L, pii, vZ + cst 1, C.In, ofR E]
lemma atoms_ok {C : Cert} {L E} (hL : 0 < L) (he : 0 < C.eps) (sm : ∀ i, ContDiff ℝ ∞ (atoms C L E i))
    (k : ∀ {p : P3}, 0 ≤ p.1 → 0 ≤ p.2.1 → p.2.1 < 1 → 0 ≤ p.2.2 → 0 ≤ (ofR E - cst (1 / 10000) * vR) p) : Atoms (atoms C L E) := by
  refine ⟨sm, ?_, fun c i h p => ?_⟩
  --> ⊢ ∀ p ∈ Dom, ∀ (i : Fin 6), 0 < atoms C L E i p
  · rintro ⟨R, v, z⟩ ⟨(h0 : 0 < R), (h1 : 0 ≤ v), (h2 : v ≤ 1), (h3 : 0 ≤ z), h4⟩ i
    --> R v z : ℝ;  h0 : 0 < R;  h1 : 0 ≤ v;  h2 : v ≤ 1;  h3 : 0 ≤ z;  h4 : 0 < pii (R, v, z);  i : Fin 6
    --> ⊢ 0 < atoms C L E i (R, v, z)
    fin_cases i
    --> ⊢ 0 < atoms C L E ((fun i => i) ⟨0, ⋯⟩) (R, v, z)
    · show 0 < R + L; positivity
    --> ⊢ 0 < atoms C L E ((fun i => i) ⟨1, ⋯⟩) (R, v, z)
    · show 0 < z + R + L; positivity
    --> ⊢ 0 < atoms C L E ((fun i => i) ⟨2, ⋯⟩) (R, v, z)
    · exact h4
    --> ⊢ 0 < atoms C L E ((fun i => i) ⟨3, ⋯⟩) (R, v, z)
    · show 0 < z + 1; positivity
    --> ⊢ 0 < atoms C L E ((fun i => i) ⟨4, ⋯⟩) (R, v, z)
    · show 0 < C.In (R, v, z)
      have := iM_pos; have := sub_nonneg.2 h2
      --> this✝ : 0 < iM;  this : 0 ≤ 1 - v
      have : 0 ≤ (z + 1 / 2 * R) * (z + 1 / 2 * R) - 1 / 4 * (R * R * v) := by nlinarith [mul_pos h0 h0, mul_nonneg h0.le h3]
      unfold Cert.In kap; fn_eval; /-> ⊢ 0 < 2 / iM * (R * R) + 1 / ((2 + iM) / 4) * ((z + 1 / 2 * R) * (z + 1 / 2 * R) - 1 / 4 * (R * R * v)) + 1 / C.eps * ((z + 1 / 2 * R) * (z + 1 / 2 * R)) * (1 - v) -/ positivity
    --> ⊢ 0 < atoms C L E ((fun i => i) ⟨5, ⋯⟩) (R, v, z)
    · have : 0 ≤ E R - 1 / 10000 * R := k (p := (R, 0, 0)) h0.le le_rfl one_pos le_rfl
      show 0 < E R; linarith
  --> c : Fin 3;  i : Fin 6;  h : dep c i = false;  p : ℝ × ℝ × ℝ  ⊢ dd c (atoms C L E i) p = 0
  · fin_cases c <;> fin_cases i <;> first | exact absurd h (by decide) | simp [dd, d0, d1, d2, atoms, vR, vZ, cst, ofR]

end Mu
end
macro "exponents" : tactic => `(tactic| (intro x; simp [Fin.sum_univ_succ, Mu.dep] <;> ring))

/-! ## The certificate in numerics.py -/
noncomputable section
open scoped ContDiff
namespace Mu

lemma iM_eq : iM = Numerics.iM := by norm_num [iM, Numerics.iM, nuclearMass]
def G : Prog := ⟨Numerics.nodes, Numerics.op, Numerics.lf, Numerics.rt, Numerics.dim, Numerics.scal, Numerics.coef, Numerics.Sco, Numerics.T⟩
def grid : Grid := ⟨Numerics.grids, Numerics.parts, Numerics.kid, Numerics.slope, Numerics.brk, Numerics.LL⟩
lemma sevens (n : ℕ) (f : ℕ → ℝ) :
    ∑ a ∈ Finset.range n, f a = ∑ u ∈ Finset.range ((n + 6) / 7), ∑ a ∈ Finset.range (min 7 (n - 7 * u)), f (7 * u + a) := …  -- left out, as it's proved elsewhere
lemma G_eq (n i j k) : G.T n i j k = if n = 0 then 0 else if i < G.dim n 0 ∧ j < G.dim n 1 ∧ k < G.dim n 2 then
    G.body (G.op n) n (min (G.lf n) (n - 1)) (min (G.rt n) (n - 1)) i j k else 0 := by
  have e : ∀ n m F i, cnv n m F i = _ := fun n m F i => sevens n fun a => if a ≤ i ∧ i - a < m then F a (i - a) else 0
  --> e : ∀ (n m : ℕ) (F : ℕ → ℕ → ℝ) (i : ℕ), cnv n m F i = ∑ u ∈ Finset.range ((n + 6) / 7), ∑ a ∈ Finset.range (min 7 (n - 7 * u)), if 7 * u + a ≤ i ∧ i - (7 * u + a) < m then F (7 * u + a) (i - (7 * u + a)) else 0
  simp only [Prog.body, e]
  exact Numerics.T.eq_1 n i j k
lemma node_pos (h : grid.OK) (hL : 0 < Numerics.LL) {n g} (k : Numerics.negatives n g = 0) {p : P3} :
    0 ≤ p.1 → 0 ≤ p.2.1 → p.2.1 < 1 → 0 ≤ p.2.2 → 0 ≤ G.pl n p :=
  h.pos hL (g := g) (a := G.dim n 0) (b := G.dim n 1) (c := G.dim n 2) (T := G.T n) k
def funR (n a m : ℕ) (x : ℝ) : ℝ := E1 (G.dim n 0) x (G.coef a) / (x + Numerics.LL) ^ m
def funZ (n a m : ℕ) (x : ℝ) : ℝ := E1 (G.dim n 2) x (G.coef a) / (x + 1) ^ m
def C : Cert := ⟨fun p => G.pl 4 p / (p.2.2 + p.1 + Numerics.LL) ^ 11, funR 5 0 8, funR 6 1 12, funR 7 2 11, funZ 8 3 2, funZ 9 4 3, funZ 10 5 3, funZ 11 6 3, funZ 12 7 2, Numerics.crho, Numerics.cz0, Numerics.ceps, Numerics.ck0, Numerics.ctop⟩
def EE (x : ℝ) : ℝ := E1 (G.dim 6 0) x (G.coef 1)
def A := atoms C Numerics.LL EE
structure OK : Prop extends G.OK where
  atoms : Atoms A
lemma s0 (h : G.OK) : G.pl 1 = vR := (h.vars rfl).1
lemma s1 (h : G.OK) : G.pl 2 = vN := (h.vars rfl).2.1
lemma s2 (h : G.OK) : G.pl 3 = vZ := (h.vars rfl).2.2
lemma s3 (h : OK) : Fr A (G.pl 4) C.S ![0, -11, 0, 0, 0, 0] := Fr.leaf rfl 1 11 (fun _ => rfl) _
lemma s4 (h : OK) : Fr A (G.pl 5) (ofR C.H) ![-8, 0, 0, 0, 0, 0] := Fr.leaf (h.inR 5 0) 0 8 (fun _ => rfl) _
lemma s5 (h : OK) : Fr A (G.pl 6) (ofR C.e) ![-12, 0, 0, 0, 0, 0] := Fr.leaf (h.inR 6 1) 0 12 (fun _ => rfl) _
lemma s6 (h : OK) : Fr A (G.pl 7) (ofR C.Ph) ![-11, 0, 0, 0, 0, 0] := Fr.leaf (h.inR 7 2) 0 11 (fun _ => rfl) _
lemma s7 (h : OK) : Fr A (G.pl 8) (ofZ C.l) ![0, 0, 0, -2, 0, 0] := Fr.leaf (h.inZ 8 3) 3 2 (fun _ => rfl) _
lemma s8 (h : OK) : Fr A (G.pl 9) (ofZ C.tau) ![0, 0, 0, -3, 0, 0] := Fr.leaf (h.inZ 9 4) 3 3 (fun _ => rfl) _
lemma s9 (h : OK) : Fr A (G.pl 10) (ofZ C.io) ![0, 0, 0, -3, 0, 0] := Fr.leaf (h.inZ 10 5) 3 3 (fun _ => rfl) _
lemma s10 (h : OK) : Fr A (G.pl 11) (ofZ C.Y) ![0, 0, 0, -3, 0, 0] := Fr.leaf (h.inZ 11 6) 3 3 (fun _ => rfl) _
lemma s11 (h : OK) : Fr A (G.pl 12) (ofZ C.B) ![0, 0, 0, -2, 0, 0] := Fr.leaf (h.inZ 12 7) 3 2 (fun _ => rfl) _
lemma s12 (h : G.OK) : G.pl 6 = (ofR EE) := h.inR 6 1
lemma s13 (h : G.OK) : G.pl 13 = (cst (Numerics.LL)) := h.const 13 1 rfl
lemma s14 (h : G.OK) : G.pl 14 = (vR + (cst (Numerics.LL))) := eq_op (· + ·) (s0 h) (s13 h) (h.add 14 1 13)
lemma s15 (h : G.OK) : G.pl 15 = (vZ + vR) := eq_op (· + ·) (s2 h) (s0 h) (h.add 15 3 1)
lemma s16 (h : G.OK) : G.pl 16 = ((vZ + vR) + (cst (Numerics.LL))) := eq_op (· + ·) (s15 h) (s13 h) (h.add 16 15 13)
lemma s17 (h : G.OK) : G.pl 17 = (vZ * (vZ + vR)) := eq_op (· * ·) (s2 h) (s15 h) (h.mul 17 3 15)
lemma s18 (h : G.OK) : G.pl 18 = (cst (1 / 4)) := h.const 18 2 rfl
lemma s19 (h : G.OK) : G.pl 19 = (vR * vR) := eq_op (· * ·) (s0 h) (s0 h) (h.mul 19 1 1)
lemma s20 (h : G.OK) : G.pl 19 = R2 := (s19 h)
lemma s21 (h : G.OK) : G.pl 20 = (R2 * vN) := eq_op (· * ·) (s20 h) (s1 h) (h.mul 20 19 2)
lemma s22 (h : G.OK) : G.pl 21 = ((cst (1 / 4)) * (R2 * vN)) := eq_op (· * ·) (s18 h) (s21 h) (h.mul 21 18 20)
lemma s23 (h : G.OK) : G.pl 22 = ((vZ * (vZ + vR)) + ((cst (1 / 4)) * (R2 * vN))) := eq_op (· + ·) (s17 h) (s22 h) (h.add 22 17 21)
lemma s24 (h : G.OK) : G.pl 22 = pii := (s23 h)
lemma s25 (h : G.OK) : G.pl 23 = (cst (1)) := h.const 23 0 rfl
lemma s26 (h : G.OK) : G.pl 24 = (vZ + (cst (1))) := eq_op (· + ·) (s2 h) (s25 h) (h.add 24 3 23)
lemma s27 (h : G.OK) : G.pl 25 = (cst (2 / iM)) := h.const 25 3 (by rw [iM_eq]; /-> ⊢ G.scal 3 = 2 / Numerics.iM -/ rfl)
lemma s28 (h : G.OK) : G.pl 26 = ((cst (2 / iM)) * R2) := eq_op (· * ·) (s27 h) (s20 h) (h.mul 26 25 19)
lemma s29 (h : G.OK) : G.pl 27 = (cst (1 / kap)) := h.const 27 4 (by unfold kap; rw [iM_eq]; /-> ⊢ G.scal 4 = 1 / ((2 + Numerics.iM) / 4) -/ rfl)
lemma s30 (h : G.OK) : G.pl 28 = (cst (1 / 2)) := h.const 28 5 rfl
lemma s31 (h : G.OK) : G.pl 29 = ((cst (1 / 2)) * vR) := eq_op (· * ·) (s30 h) (s0 h) (h.mul 29 28 1)
lemma s32 (h : G.OK) : G.pl 30 = (vZ + ((cst (1 / 2)) * vR)) := eq_op (· + ·) (s2 h) (s31 h) (h.add 30 3 29)
lemma s33 (h : G.OK) : G.pl 30 = sgf := (s32 h)
lemma s34 (h : G.OK) : G.pl 31 = (sgf * sgf) := eq_op (· * ·) (s33 h) (s33 h) (h.mul 31 30 30)
lemma s35 (h : G.OK) : G.pl 32 = ((sgf * sgf) - ((cst (1 / 4)) * (R2 * vN))) := eq_op (· - ·) (s34 h) (s22 h) (h.sub 32 31 21)
lemma s36 (h : G.OK) : G.pl 33 = ((cst (1 / kap)) * ((sgf * sgf) - ((cst (1 / 4)) * (R2 * vN)))) := eq_op (· * ·) (s29 h) (s35 h) (h.mul 33 27 32)
lemma s37 (h : G.OK) : G.pl 34 = (((cst (2 / iM)) * R2) + ((cst (1 / kap)) * ((sgf * sgf) - ((cst (1 / 4)) * (R2 * vN))))) := eq_op (· + ·) (s28 h) (s36 h) (h.add 34 26 33)
lemma s38 (h : G.OK) : G.pl 35 = (cst (1 / C.eps)) := h.const 35 6 rfl
lemma s39 (h : G.OK) : G.pl 36 = ((cst (1 / C.eps)) * (sgf * sgf)) := eq_op (· * ·) (s38 h) (s34 h) (h.mul 36 35 31)
lemma s40 (h : G.OK) : G.pl 37 = ((cst (1)) - vN) := eq_op (· - ·) (s25 h) (s1 h) (h.sub 37 23 2)
lemma s41 (h : G.OK) : G.pl 38 = (((cst (1 / C.eps)) * (sgf * sgf)) * ((cst (1)) - vN)) := eq_op (· * ·) (s39 h) (s40 h) (h.mul 38 36 37)
lemma s42 (h : G.OK) : G.pl 39 = ((((cst (2 / iM)) * R2) + ((cst (1 / kap)) * ((sgf * sgf) - ((cst (1 / 4)) * (R2 * vN))))) + (((cst (1 / C.eps)) * (sgf * sgf)) * ((cst (1)) - vN))) := eq_op (· + ·) (s37 h) (s41 h) (h.add 39 34 38)
lemma s43 (h : G.OK) : G.pl 39 = C.In := (s42 h)
lemma s44 (h : G.OK) : G.pl 40 = (vR * pii) := eq_op (· * ·) (s0 h) (s24 h) (h.mul 40 1 22)
lemma s45 (h : G.OK) : G.pl 41 = (cst (2)) := h.const 41 7 rfl
lemma s46 (h : G.OK) : G.pl 42 = ((cst (2)) * sgf) := eq_op (· * ·) (s45 h) (s33 h) (h.mul 42 41 30)
lemma s47 (h : G.OK) : G.pl 43 = (((cst (2)) * sgf) * R2) := eq_op (· * ·) (s46 h) (s20 h) (h.mul 43 42 19)
lemma s48 (h : G.OK) : G.pl 44 = ((vR * pii) - (((cst (2)) * sgf) * R2)) := eq_op (· - ·) (s44 h) (s47 h) (h.sub 44 40 43)
lemma s49 (h : G.OK) : G.pl 45 = (cst (C.rho)) := h.const 45 8 rfl
lemma s50 (h : G.OK) : G.pl 46 = (R2 * pii) := eq_op (· * ·) (s20 h) (s24 h) (h.mul 46 19 22)
lemma s51 (h : G.OK) : G.pl 46 = Jf := (s50 h)
lemma s52 (h : G.OK) : G.pl 47 = ((cst (C.rho)) * Jf) := eq_op (· * ·) (s49 h) (s51 h) (h.mul 47 45 46)
lemma s53 (h : G.OK) : G.pl 48 = (((vR * pii) - (((cst (2)) * sgf) * R2)) - ((cst (C.rho)) * Jf)) := eq_op (· - ·) (s48 h) (s52 h) (h.sub 48 44 47)
lemma s54 (h : G.OK) : G.pl 49 = (cst (iM)) := h.const 49 9 (by rw [iM_eq]; /-> ⊢ G.scal 9 = Numerics.iM -/ rfl)
lemma s55 (h : G.OK) : G.pl 51 = (cst (0)) := h.const 51 10 rfl
lemma s56 (h : G.OK) : G.pl 52 = (cst (11)) := h.const 52 11 rfl
lemma s57 (h : G.OK) : G.pl 53 = (d0 ((vZ + vR) + (cst (Numerics.LL)))) := (h.der 53 16 0).trans (congrArg d0 (s16 h))
lemma s58 (h : G.OK) : G.pl 54 = ((cst (11)) * (d0 ((vZ + vR) + (cst (Numerics.LL))))) := eq_op (· * ·) (s56 h) (s57 h) (h.mul 54 52 53)
lemma s59 (h : G.OK) : G.pl 16 = A 1 ^ 1 := (s16 h).trans (pow_one (A 1)).symm
lemma s60 (h : OK) : Fr A (G.pl 23) (Rec ((vZ + vR) + (cst (Numerics.LL)))) ![0, -1, 0, 0, 0, 0] := Fr.inv (Fr.of (s16 h.toOK)) (s59 h.toOK) (s25 h.toOK) _
lemma s61 (h : OK) : Fr A (G.pl 55) (((cst (11)) * (d0 ((vZ + vR) + (cst (Numerics.LL))))) * (Rec ((vZ + vR) + (cst (Numerics.LL))))) ![0, -1, 0, 0, 0, 0] := Fr.mul (Fr.of (s58 h.toOK)) (s60 h) (h.mul 55 54 23) _
lemma s62 (h : OK) : Fr A (G.pl 56) (cst (0)) ![0, -1, 0, 0, 0, 0] := (Fr.of (s55 h.toOK)).raise (s59 h.toOK) (h.mul 56 51 16) _
lemma s63 (h : OK) : Fr A (G.pl 57) ((((cst (11)) * (d0 ((vZ + vR) + (cst (Numerics.LL))))) * (Rec ((vZ + vR) + (cst (Numerics.LL))))) + (cst (0))) ![0, -1, 0, 0, 0, 0] := Fr.add (s61 h) (s62 h) (h.add 57 55 56)
lemma s64 (h : OK) : Fr A (G.pl 58) (C.S * ((((cst (11)) * (d0 ((vZ + vR) + (cst (Numerics.LL))))) * (Rec ((vZ + vR) + (cst (Numerics.LL))))) + (cst (0)))) ![0, -12, 0, 0, 0, 0] := Fr.mul (s3 h) (s63 h) (h.mul 58 4 57) _
lemma s65 (h : OK) : Fr A (G.pl 50) ((d0 C.S) + (C.S * ((((cst (11)) * (d0 ((vZ + vR) + (cst (Numerics.LL))))) * (Rec ((vZ + vR) + (cst (Numerics.LL))))) + (cst (0))))) ![0, -11, 0, 0, 0, 0] := (s3 h).der h.atoms (h.der 50 4 0) [(1, 11)] (by exponents)
lemma s66 (h : OK) : Fr A (G.pl 59) ((d0 C.S) + (C.S * ((((cst (11)) * (d0 ((vZ + vR) + (cst (Numerics.LL))))) * (Rec ((vZ + vR) + (cst (Numerics.LL))))) + (cst (0))))) ![0, -12, 0, 0, 0, 0] := (s65 h).raise (s59 h.toOK) (h.mul 59 50 16) _
lemma s67 (h : OK) : Fr A (G.pl 60) (((d0 C.S) + (C.S * ((((cst (11)) * (d0 ((vZ + vR) + (cst (Numerics.LL))))) * (Rec ((vZ + vR) + (cst (Numerics.LL))))) + (cst (0))))) - (C.S * ((((cst (11)) * (d0 ((vZ + vR) + (cst (Numerics.LL))))) * (Rec ((vZ + vR) + (cst (Numerics.LL))))) + (cst (0))))) ![0, -12, 0, 0, 0, 0] := Fr.sub (s66 h) (s64 h) (h.sub 60 59 58)
lemma s68 (h : OK) : Fr A (G.pl 60) (d0 C.S) ![0, -12, 0, 0, 0, 0] := (s67 h).cancel
lemma s69 (h : OK) : Fr A (G.pl 61) (Jf * (d0 C.S)) ![0, -12, 0, 0, 0, 0] := Fr.mul (Fr.of (s51 h.toOK)) (s68 h) (h.mul 61 46 60) _
lemma s70 (h : G.OK) : G.pl 62 = ((cst (1 / 2)) * R2) := eq_op (· * ·) (s30 h) (s20 h) (h.mul 62 28 19)
lemma s71 (h : G.OK) : G.pl 63 = (((cst (1 / 2)) * R2) * vR) := eq_op (· * ·) (s70 h) (s0 h) (h.mul 63 62 1)
lemma s72 (h : G.OK) : G.pl 64 = (vN * ((cst (1)) - vN)) := eq_op (· * ·) (s1 h) (s40 h) (h.mul 64 2 37)
lemma s73 (h : G.OK) : G.pl 64 = nn := (s72 h)
lemma s74 (h : G.OK) : G.pl 65 = ((((cst (1 / 2)) * R2) * vR) * nn) := eq_op (· * ·) (s71 h) (s73 h) (h.mul 65 63 64)
lemma s75 (h : OK) : Fr A (G.pl 67) (C.S * (cst (0))) ![0, -11, 0, 0, 0, 0] := Fr.mul (s3 h) (Fr.of (s55 h.toOK)) (h.mul 67 4 51) _
lemma s76 (h : OK) : Fr A (G.pl 66) ((d1 C.S) + (C.S * (cst (0)))) ![0, -11, 0, 0, 0, 0] := (s3 h).der h.atoms (h.der 66 4 1) [] (by exponents)
lemma s77 (h : OK) : Fr A (G.pl 68) (((d1 C.S) + (C.S * (cst (0)))) - (C.S * (cst (0)))) ![0, -11, 0, 0, 0, 0] := Fr.sub (s76 h) (s75 h) (h.sub 68 66 67)
lemma s78 (h : OK) : Fr A (G.pl 68) (d1 C.S) ![0, -11, 0, 0, 0, 0] := (s77 h).cancel
lemma s79 (h : OK) : Fr A (G.pl 69) (((((cst (1 / 2)) * R2) * vR) * nn) * (d1 C.S)) ![0, -11, 0, 0, 0, 0] := Fr.mul (Fr.of (s74 h.toOK)) (s78 h) (h.mul 69 65 68) _
lemma s80 (h : OK) : Fr A (G.pl 70) (((((cst (1 / 2)) * R2) * vR) * nn) * (d1 C.S)) ![0, -12, 0, 0, 0, 0] := (s79 h).raise (s59 h.toOK) (h.mul 70 69 16) _
lemma s81 (h : OK) : Fr A (G.pl 71) ((Jf * (d0 C.S)) + (((((cst (1 / 2)) * R2) * vR) * nn) * (d1 C.S))) ![0, -12, 0, 0, 0, 0] := Fr.add (s69 h) (s80 h) (h.add 71 61 70)
lemma s82 (h : G.OK) : G.pl 72 = ((cst (1 / 4)) * R2) := eq_op (· * ·) (s18 h) (s20 h) (h.mul 72 18 19)
lemma s83 (h : G.OK) : G.pl 73 = (((cst (1 / 4)) * R2) * vZ) := eq_op (· * ·) (s82 h) (s2 h) (h.mul 73 72 3)
lemma s84 (h : G.OK) : G.pl 74 = ((cst (2)) * (vZ + vR)) := eq_op (· * ·) (s45 h) (s15 h) (h.mul 74 41 15)
lemma s85 (h : G.OK) : G.pl 75 = (vR * vN) := eq_op (· * ·) (s0 h) (s1 h) (h.mul 75 1 2)
lemma s86 (h : G.OK) : G.pl 76 = (((cst (2)) * (vZ + vR)) - (vR * vN)) := eq_op (· - ·) (s84 h) (s85 h) (h.sub 76 74 75)
lemma s87 (h : G.OK) : G.pl 76 = wf := (s86 h)
lemma s88 (h : G.OK) : G.pl 77 = ((((cst (1 / 4)) * R2) * vZ) * wf) := eq_op (· * ·) (s83 h) (s87 h) (h.mul 77 73 76)

-- Left out here: 11 repetitive declarations (s89, s90, s91, …, s99).
lemma s100 (h : OK) : Fr A (G.pl 87) (((Jf * (d0 C.S)) + (((((cst (1 / 2)) * R2) * vR) * nn) * (d1 C.S))) - (((((cst (1 / 4)) * R2) * vZ) * wf) * (d2 C.S))) ![0, -12, 0, 0, 0, 0] := Fr.sub (s81 h) (s99 h) (h.sub 87 71 86)
lemma s101 (h : OK) : Fr A (G.pl 88) ((cst (iM)) * (((Jf * (d0 C.S)) + (((((cst (1 / 2)) * R2) * vR) * nn) * (d1 C.S))) - (((((cst (1 / 4)) * R2) * vZ) * wf) * (d2 C.S)))) ![0, -12, 0, 0, 0, 0] := Fr.mul (Fr.of (s54 h.toOK)) (s100 h) (h.mul 88 49 87) _
lemma s102 (h : OK) : Fr A (G.pl 88) C.FR ![0, -12, 0, 0, 0, 0] := (s101 h)
lemma s103 (h : G.OK) : G.pl 89 = (cst (iM / 4)) := h.const 89 12 (by rw [iM_eq]; /-> ⊢ G.scal 12 = Numerics.iM / 4 -/ rfl)
lemma s104 (h : G.OK) : G.pl 90 = ((cst (iM / 4)) * R2) := eq_op (· * ·) (s103 h) (s20 h) (h.mul 90 89 19)
lemma s105 (h : OK) : Fr A (G.pl 91) (vR * (d0 C.S)) ![0, -12, 0, 0, 0, 0] := Fr.mul (Fr.of (s0 h.toOK)) (s68 h) (h.mul 91 1 60) _
lemma s106 (h : OK) : Fr A (G.pl 92) (vZ * (d2 C.S)) ![0, -12, 0, 0, 0, 0] := Fr.mul (Fr.of (s2 h.toOK)) (s98 h) (h.mul 92 3 85) _
lemma s107 (h : OK) : Fr A (G.pl 93) ((vR * (d0 C.S)) + (vZ * (d2 C.S))) ![0, -12, 0, 0, 0, 0] := Fr.add (s105 h) (s106 h) (h.add 93 91 92)
lemma s108 (h : OK) : Fr A (G.pl 94) (((cst (iM / 4)) * R2) * ((vR * (d0 C.S)) + (vZ * (d2 C.S)))) ![0, -12, 0, 0, 0, 0] := Fr.mul (Fr.of (s104 h.toOK)) (s107 h) (h.mul 94 90 93) _
lemma s109 (h : G.OK) : G.pl 95 = (R2 - (R2 * vN)) := eq_op (· - ·) (s20 h) (s21 h) (h.sub 95 19 20)
lemma s110 (h : G.OK) : G.pl 96 = ((cst (2)) * pii) := eq_op (· * ·) (s45 h) (s24 h) (h.mul 96 41 22)
lemma s111 (h : G.OK) : G.pl 97 = ((R2 - (R2 * vN)) + ((cst (2)) * pii)) := eq_op (· + ·) (s109 h) (s110 h) (h.add 97 95 96)
lemma s112 (h : G.OK) : G.pl 98 = ((cst (iM)) * ((R2 - (R2 * vN)) + ((cst (2)) * pii))) := eq_op (· * ·) (s54 h) (s111 h) (h.mul 98 49 97)
lemma s113 (h : G.OK) : G.pl 99 = (R2 + ((cst (iM)) * ((R2 - (R2 * vN)) + ((cst (2)) * pii)))) := eq_op (· + ·) (s20 h) (s112 h) (h.add 99 19 98)
lemma s114 (h : OK) : Fr A (G.pl 100) ((R2 + ((cst (iM)) * ((R2 - (R2 * vN)) + ((cst (2)) * pii)))) * (d1 C.S)) ![0, -11, 0, 0, 0, 0] := Fr.mul (Fr.of (s113 h.toOK)) (s78 h) (h.mul 100 99 68) _
lemma s115 (h : OK) : Fr A (G.pl 101) ((R2 + ((cst (iM)) * ((R2 - (R2 * vN)) + ((cst (2)) * pii)))) * (d1 C.S)) ![0, -12, 0, 0, 0, 0] := (s114 h).raise (s59 h.toOK) (h.mul 101 100 16) _
lemma s116 (h : OK) : Fr A (G.pl 102) ((((cst (iM / 4)) * R2) * ((vR * (d0 C.S)) + (vZ * (d2 C.S)))) + ((R2 + ((cst (iM)) * ((R2 - (R2 * vN)) + ((cst (2)) * pii)))) * (d1 C.S))) ![0, -12, 0, 0, 0, 0] := Fr.add (s108 h) (s115 h) (h.add 102 94 101)
lemma s117 (h : OK) : Fr A (G.pl 102) C.FN ![0, -12, 0, 0, 0, 0] := (s116 h)
lemma s118 (h : OK) : Fr A (G.pl 103) (nn * (d1 C.S)) ![0, -11, 0, 0, 0, 0] := Fr.mul (Fr.of (s73 h.toOK)) (s78 h) (h.mul 103 64 68) _
lemma s119 (h : G.OK) : G.pl 104 = ((cst (1 / 2)) * wf) := eq_op (· * ·) (s30 h) (s87 h) (h.mul 104 28 76)
lemma s120 (h : OK) : Fr A (G.pl 105) ((d2 C.S) - (d0 C.S)) ![0, -12, 0, 0, 0, 0] := Fr.sub (s98 h) (s68 h) (h.sub 105 85 60)
lemma s121 (h : OK) : Fr A (G.pl 106) (((cst (1 / 2)) * wf) * ((d2 C.S) - (d0 C.S))) ![0, -12, 0, 0, 0, 0] := Fr.mul (Fr.of (s119 h.toOK)) (s120 h) (h.mul 106 104 105) _
lemma s122 (h : OK) : Fr A (G.pl 107) (nn * (d1 C.S)) ![0, -12, 0, 0, 0, 0] := (s118 h).raise (s59 h.toOK) (h.mul 107 103 16) _
lemma s123 (h : OK) : Fr A (G.pl 108) ((nn * (d1 C.S)) + (((cst (1 / 2)) * wf) * ((d2 C.S) - (d0 C.S)))) ![0, -12, 0, 0, 0, 0] := Fr.add (s122 h) (s121 h) (h.add 108 107 106)
lemma s124 (h : OK) : Fr A (G.pl 109) (((cst (iM / 4)) * R2) * ((nn * (d1 C.S)) + (((cst (1 / 2)) * wf) * ((d2 C.S) - (d0 C.S))))) ![0, -12, 0, 0, 0, 0] := Fr.mul (Fr.of (s104 h.toOK)) (s123 h) (h.mul 109 90 108) _
lemma s125 (h : G.OK) : G.pl 110 = (((cst (1 / 4)) * R2) * (vZ + vR)) := eq_op (· * ·) (s82 h) (s15 h) (h.mul 110 72 15)
lemma s126 (h : OK) : Fr A (G.pl 111) ((((cst (1 / 4)) * R2) * (vZ + vR)) * (d2 C.S)) ![0, -12, 0, 0, 0, 0] := Fr.mul (Fr.of (s125 h.toOK)) (s98 h) (h.mul 111 110 85) _
lemma s127 (h : OK) : Fr A (G.pl 112) ((((cst (iM / 4)) * R2) * ((nn * (d1 C.S)) + (((cst (1 / 2)) * wf) * ((d2 C.S) - (d0 C.S))))) + ((((cst (1 / 4)) * R2) * (vZ + vR)) * (d2 C.S))) ![0, -12, 0, 0, 0, 0] := Fr.add (s124 h) (s126 h) (h.add 112 109 111)
lemma s128 (h : OK) : Fr A (G.pl 112) C.FZ ![0, -12, 0, 0, 0, 0] := (s127 h)

-- Left out here: 9 repetitive declarations (s129, s130, s131, …, s137).
lemma s138 (h : OK) : Fr A (G.pl 120) (d0 C.FR) ![0, -13, 0, 0, 0, 0] := (s137 h).cancel
lemma s139 (h : G.OK) : G.pl 121 = (cst (3)) := h.const 121 14 rfl
lemma s140 (h : G.OK) : G.pl 122 = ((cst (3)) * vN) := eq_op (· * ·) (s139 h) (s1 h) (h.mul 122 121 2)
lemma s141 (h : G.OK) : G.pl 123 = ((cst (2)) - ((cst (3)) * vN)) := eq_op (· - ·) (s45 h) (s140 h) (h.sub 123 41 122)
lemma s142 (h : OK) : Fr A (G.pl 124) (((cst (2)) - ((cst (3)) * vN)) * C.FN) ![0, -12, 0, 0, 0, 0] := Fr.mul (Fr.of (s141 h.toOK)) (s117 h) (h.mul 124 123 102) _
lemma s143 (h : OK) : Fr A (G.pl 125) (((cst (2)) - ((cst (3)) * vN)) * C.FN) ![0, -13, 0, 0, 0, 0] := (s142 h).raise (s59 h.toOK) (h.mul 125 124 16) _
lemma s144 (h : OK) : Fr A (G.pl 126) ((d0 C.FR) + (((cst (2)) - ((cst (3)) * vN)) * C.FN)) ![0, -13, 0, 0, 0, 0] := Fr.add (s138 h) (s143 h) (h.add 126 120 125)
lemma s145 (h : OK) : Fr A (G.pl 128) (C.FN * (cst (0))) ![0, -12, 0, 0, 0, 0] := Fr.mul (s117 h) (Fr.of (s55 h.toOK)) (h.mul 128 102 51) _
lemma s146 (h : OK) : Fr A (G.pl 127) ((d1 C.FN) + (C.FN * (cst (0)))) ![0, -12, 0, 0, 0, 0] := (s117 h).der h.atoms (h.der 127 102 1) [] (by exponents)
lemma s147 (h : OK) : Fr A (G.pl 129) (((d1 C.FN) + (C.FN * (cst (0)))) - (C.FN * (cst (0)))) ![0, -12, 0, 0, 0, 0] := Fr.sub (s146 h) (s145 h) (h.sub 129 127 128)
lemma s148 (h : OK) : Fr A (G.pl 129) (d1 C.FN) ![0, -12, 0, 0, 0, 0] := (s147 h).cancel
lemma s149 (h : OK) : Fr A (G.pl 130) (nn * (d1 C.FN)) ![0, -12, 0, 0, 0, 0] := Fr.mul (Fr.of (s73 h.toOK)) (s148 h) (h.mul 130 64 129) _
lemma s150 (h : OK) : Fr A (G.pl 131) ((nn * (d1 C.FN)) + C.FZ) ![0, -12, 0, 0, 0, 0] := Fr.add (s149 h) (s128 h) (h.add 131 130 112)
lemma s151 (h : G.OK) : G.pl 133 = ((cst (12)) * (d2 ((vZ + vR) + (cst (Numerics.LL))))) := eq_op (· * ·) (s129 h) (s89 h) (h.mul 133 114 79)
lemma s152 (h : OK) : Fr A (G.pl 134) (((cst (12)) * (d2 ((vZ + vR) + (cst (Numerics.LL))))) * (Rec ((vZ + vR) + (cst (Numerics.LL))))) ![0, -1, 0, 0, 0, 0] := Fr.mul (Fr.of (s151 h.toOK)) (s60 h) (h.mul 134 133 23) _
lemma s153 (h : OK) : Fr A (G.pl 56) (cst (0)) ![0, -1, 0, 0, 0, 0] := (Fr.of (s55 h.toOK)).raise (s59 h.toOK) (h.mul 56 51 16) _
lemma s154 (h : OK) : Fr A (G.pl 135) ((((cst (12)) * (d2 ((vZ + vR) + (cst (Numerics.LL))))) * (Rec ((vZ + vR) + (cst (Numerics.LL))))) + (cst (0))) ![0, -1, 0, 0, 0, 0] := Fr.add (s152 h) (s153 h) (h.add 135 134 56)
lemma s155 (h : OK) : Fr A (G.pl 136) (C.FZ * ((((cst (12)) * (d2 ((vZ + vR) + (cst (Numerics.LL))))) * (Rec ((vZ + vR) + (cst (Numerics.LL))))) + (cst (0)))) ![0, -13, 0, 0, 0, 0] := Fr.mul (s128 h) (s154 h) (h.mul 136 112 135) _
lemma s156 (h : OK) : Fr A (G.pl 132) ((d2 C.FZ) + (C.FZ * ((((cst (12)) * (d2 ((vZ + vR) + (cst (Numerics.LL))))) * (Rec ((vZ + vR) + (cst (Numerics.LL))))) + (cst (0))))) ![0, -12, 0, 0, 0, 0] := (s128 h).der h.atoms (h.der 132 112 2) [(1, 12)] (by exponents)
lemma s157 (h : OK) : Fr A (G.pl 137) ((d2 C.FZ) + (C.FZ * ((((cst (12)) * (d2 ((vZ + vR) + (cst (Numerics.LL))))) * (Rec ((vZ + vR) + (cst (Numerics.LL))))) + (cst (0))))) ![0, -13, 0, 0, 0, 0] := (s156 h).raise (s59 h.toOK) (h.mul 137 132 16) _
lemma s158 (h : OK) : Fr A (G.pl 138) (((d2 C.FZ) + (C.FZ * ((((cst (12)) * (d2 ((vZ + vR) + (cst (Numerics.LL))))) * (Rec ((vZ + vR) + (cst (Numerics.LL))))) + (cst (0))))) - (C.FZ * ((((cst (12)) * (d2 ((vZ + vR) + (cst (Numerics.LL))))) * (Rec ((vZ + vR) + (cst (Numerics.LL))))) + (cst (0))))) ![0, -13, 0, 0, 0, 0] := Fr.sub (s157 h) (s155 h) (h.sub 138 137 136)
lemma s159 (h : OK) : Fr A (G.pl 138) (d2 C.FZ) ![0, -13, 0, 0, 0, 0] := (s158 h).cancel
lemma s160 (h : OK) : Fr A (G.pl 139) (vZ * (d2 C.FZ)) ![0, -13, 0, 0, 0, 0] := Fr.mul (Fr.of (s2 h.toOK)) (s159 h) (h.mul 139 3 138) _
lemma s161 (h : OK) : Fr A (G.pl 140) ((nn * (d1 C.FN)) + C.FZ) ![0, -13, 0, 0, 0, 0] := (s150 h).raise (s59 h.toOK) (h.mul 140 131 16) _
lemma s162 (h : OK) : Fr A (G.pl 141) (((nn * (d1 C.FN)) + C.FZ) + (vZ * (d2 C.FZ))) ![0, -13, 0, 0, 0, 0] := Fr.add (s161 h) (s160 h) (h.add 141 140 139)
lemma s163 (h : OK) : Fr A (G.pl 142) ((cst (2)) * (((nn * (d1 C.FN)) + C.FZ) + (vZ * (d2 C.FZ)))) ![0, -13, 0, 0, 0, 0] := Fr.mul (Fr.of (s45 h.toOK)) (s162 h) (h.mul 142 41 141) _
lemma s164 (h : OK) : Fr A (G.pl 143) (((d0 C.FR) + (((cst (2)) - ((cst (3)) * vN)) * C.FN)) + ((cst (2)) * (((nn * (d1 C.FN)) + C.FZ) + (vZ * (d2 C.FZ))))) ![0, -13, 0, 0, 0, 0] := Fr.add (s144 h) (s163 h) (h.add 143 126 142)
lemma s165 (h : OK) : Fr A (G.pl 143) (Dv C.FR C.FN C.FZ) ![0, -13, 0, 0, 0, 0] := (s164 h)
lemma s166 (h : G.OK) : G.pl 144 = A 1 ^ 2 := pow_step (s59 h) (s59 h) (h.mul 144 16 16)
lemma s167 (h : G.OK) : G.pl 145 = A 1 ^ 3 := pow_step (s59 h) (s166 h) (h.mul 145 16 144)
lemma s168 (h : G.OK) : G.pl 146 = A 1 ^ 6 := pow_step (s167 h) (s167 h) (h.mul 146 145 145)
lemma s169 (h : G.OK) : G.pl 147 = A 1 ^ 4 := pow_step (s166 h) (s166 h) (h.mul 147 144 144)
lemma s170 (h : G.OK) : G.pl 148 = A 1 ^ 7 := pow_step (s167 h) (s169 h) (h.mul 148 145 147)
lemma s171 (h : G.OK) : G.pl 149 = A 1 ^ 13 := pow_step (s168 h) (s170 h) (h.mul 149 146 148)
lemma s172 (h : OK) : Fr A (G.pl 150) (((vR * pii) - (((cst (2)) * sgf) * R2)) - ((cst (C.rho)) * Jf)) ![0, -13, 0, 0, 0, 0] := (Fr.of (s53 h.toOK)).raise (s171 h.toOK) (h.mul 150 48 149) _
lemma s173 (h : OK) : Fr A (G.pl 151) ((((vR * pii) - (((cst (2)) * sgf) * R2)) - ((cst (C.rho)) * Jf)) - (Dv C.FR C.FN C.FZ)) ![0, -13, 0, 0, 0, 0] := Fr.sub (s172 h) (s165 h) (h.sub 151 150 143)
lemma s174 (h : OK) : Fr A (G.pl 152) (C.FR * (d0 C.S)) ![0, -24, 0, 0, 0, 0] := Fr.mul (s102 h) (s68 h) (h.mul 152 88 60) _
lemma s175 (h : OK) : Fr A (G.pl 153) (nn * C.FN) ![0, -12, 0, 0, 0, 0] := Fr.mul (Fr.of (s73 h.toOK)) (s117 h) (h.mul 153 64 102) _
lemma s176 (h : OK) : Fr A (G.pl 154) ((nn * C.FN) * (d1 C.S)) ![0, -23, 0, 0, 0, 0] := Fr.mul (s175 h) (s78 h) (h.mul 154 153 68) _
lemma s177 (h : OK) : Fr A (G.pl 155) (vZ * C.FZ) ![0, -12, 0, 0, 0, 0] := Fr.mul (Fr.of (s2 h.toOK)) (s128 h) (h.mul 155 3 112) _
lemma s178 (h : OK) : Fr A (G.pl 156) ((vZ * C.FZ) * (d2 C.S)) ![0, -24, 0, 0, 0, 0] := Fr.mul (s177 h) (s98 h) (h.mul 156 155 85) _
lemma s179 (h : OK) : Fr A (G.pl 157) ((nn * C.FN) * (d1 C.S)) ![0, -24, 0, 0, 0, 0] := (s176 h).raise (s59 h.toOK) (h.mul 157 154 16) _
lemma s180 (h : OK) : Fr A (G.pl 158) (((nn * C.FN) * (d1 C.S)) + ((vZ * C.FZ) * (d2 C.S))) ![0, -24, 0, 0, 0, 0] := Fr.add (s179 h) (s178 h) (h.add 158 157 156)
lemma s181 (h : OK) : Fr A (G.pl 159) ((cst (2)) * (((nn * C.FN) * (d1 C.S)) + ((vZ * C.FZ) * (d2 C.S)))) ![0, -24, 0, 0, 0, 0] := Fr.mul (Fr.of (s45 h.toOK)) (s180 h) (h.mul 159 41 158) _
lemma s182 (h : OK) : Fr A (G.pl 160) ((C.FR * (d0 C.S)) + ((cst (2)) * (((nn * C.FN) * (d1 C.S)) + ((vZ * C.FZ) * (d2 C.S))))) ![0, -24, 0, 0, 0, 0] := Fr.add (s174 h) (s181 h) (h.add 160 152 159)
lemma s183 (h : OK) : Fr A (G.pl 160) C.GS ![0, -24, 0, 0, 0, 0] := (s182 h)
lemma s184 (h : G.OK) : G.pl 161 = A 1 ^ 5 := pow_step (s166 h) (s167 h) (h.mul 161 144 145)
lemma s185 (h : G.OK) : G.pl 162 = A 1 ^ 11 := pow_step (s184 h) (s168 h) (h.mul 162 161 146)
lemma s186 (h : OK) : Fr A (G.pl 163) ((((vR * pii) - (((cst (2)) * sgf) * R2)) - ((cst (C.rho)) * Jf)) - (Dv C.FR C.FN C.FZ)) ![0, -24, 0, 0, 0, 0] := (s173 h).raise (s185 h.toOK) (h.mul 163 151 162) _
lemma s187 (h : OK) : Fr A (G.pl 164) (((((vR * pii) - (((cst (2)) * sgf) * R2)) - ((cst (C.rho)) * Jf)) - (Dv C.FR C.FN C.FZ)) - C.GS) ![0, -24, 0, 0, 0, 0] := Fr.sub (s186 h) (s183 h) (h.sub 164 163 160)
lemma s188 (h : OK) : Fr A (G.pl 164) C.W0 ![0, -24, 0, 0, 0, 0] := (s187 h)
lemma s189 (h : OK) : Fr A (G.pl 165) ((ofR C.H) * (ofR C.H)) ![-16, 0, 0, 0, 0, 0] := Fr.mul (s4 h) (s4 h) (h.mul 165 5 5) _
lemma s190 (h : OK) : Fr A (G.pl 165) C.H2 ![-16, 0, 0, 0, 0, 0] := (s189 h)
lemma s191 (h : OK) : Fr A (G.pl 166) ((d0 C.S) * (d0 C.S)) ![0, -24, 0, 0, 0, 0] := Fr.mul (s68 h) (s68 h) (h.mul 166 60 60) _
lemma s192 (h : OK) : Fr A (G.pl 167) (C.H2 * ((d0 C.S) * (d0 C.S))) ![-16, -24, 0, 0, 0, 0] := Fr.mul (s190 h) (s191 h) (h.mul 167 165 166) _
lemma s193 (h : OK) : Fr A (G.pl 168) ((ofR C.e) * (ofR C.e)) ![-24, 0, 0, 0, 0, 0] := Fr.mul (s5 h) (s5 h) (h.mul 168 6 6) _
lemma s194 (h : OK) : Fr A (G.pl 169) (C.H2 * ((ofR C.e) * (ofR C.e))) ![-40, 0, 0, 0, 0, 0] := Fr.mul (s190 h) (s193 h) (h.mul 169 165 168) _
lemma s195 (h : OK) : Fr A (G.pl 169) C.q ![-40, 0, 0, 0, 0, 0] := (s194 h)
lemma s196 (h : OK) : Fr A (G.pl 170) ((ofZ C.tau) * vZ) ![0, 0, 0, -3, 0, 0] := Fr.mul (s8 h) (Fr.of (s2 h.toOK)) (h.mul 170 9 3) _
lemma s197 (h : OK) : Fr A (G.pl 171) ((d2 C.S) * (d2 C.S)) ![0, -24, 0, 0, 0, 0] := Fr.mul (s98 h) (s98 h) (h.mul 171 85 85) _
lemma s198 (h : OK) : Fr A (G.pl 172) (((ofZ C.tau) * vZ) * ((d2 C.S) * (d2 C.S))) ![0, -24, 0, -3, 0, 0] := Fr.mul (s196 h) (s197 h) (h.mul 172 170 171) _
lemma s199 (h : G.OK) : G.pl 173 = A 1 ^ 12 := pow_step (s168 h) (s168 h) (h.mul 173 146 146)
lemma s200 (h : G.OK) : G.pl 174 = A 1 ^ 24 := pow_step (s199 h) (s199 h) (h.mul 174 173 173)
lemma s201 (h : OK) : Fr A (G.pl 175) (cst (1)) ![0, -24, 0, 0, 0, 0] := (Fr.of (s25 h.toOK)).raise (s200 h.toOK) (h.mul 175 23 174) _
lemma s202 (h : G.OK) : G.pl 24 = A 3 ^ 1 := (s26 h).trans (pow_one (A 3)).symm
lemma s203 (h : G.OK) : G.pl 176 = A 3 ^ 2 := pow_step (s202 h) (s202 h) (h.mul 176 24 24)
lemma s204 (h : G.OK) : G.pl 177 = A 3 ^ 3 := pow_step (s202 h) (s203 h) (h.mul 177 24 176)
lemma s205 (h : OK) : Fr A (G.pl 178) (cst (1)) ![0, -24, 0, -3, 0, 0] := (s201 h).raise (s204 h.toOK) (h.mul 178 175 177) _
lemma s206 (h : OK) : Fr A (G.pl 179) ((cst (1)) + (((ofZ C.tau) * vZ) * ((d2 C.S) * (d2 C.S)))) ![0, -24, 0, -3, 0, 0] := Fr.add (s205 h) (s198 h) (h.add 179 178 172)
lemma s207 (h : G.OK) : G.pl 180 = (cst (2 / 3)) := h.const 180 15 rfl
lemma s208 (h : OK) : Fr A (G.pl 181) ((cst (2 / 3)) * (ofZ C.io)) ![0, 0, 0, -3, 0, 0] := Fr.mul (Fr.of (s207 h.toOK)) (s9 h) (h.mul 181 180 10) _
lemma s209 (h : OK) : Fr A (G.pl 182) (((cst (2 / 3)) * (ofZ C.io)) * nn) ![0, 0, 0, -3, 0, 0] := Fr.mul (s208 h) (Fr.of (s73 h.toOK)) (h.mul 182 181 64) _
lemma s210 (h : OK) : Fr A (G.pl 183) ((d1 C.S) * (d1 C.S)) ![0, -22, 0, 0, 0, 0] := Fr.mul (s78 h) (s78 h) (h.mul 183 68 68) _
lemma s211 (h : OK) : Fr A (G.pl 184) ((((cst (2 / 3)) * (ofZ C.io)) * nn) * ((d1 C.S) * (d1 C.S))) ![0, -22, 0, -3, 0, 0] := Fr.mul (s209 h) (s210 h) (h.mul 184 182 183) _
lemma s212 (h : OK) : Fr A (G.pl 185) ((((cst (2 / 3)) * (ofZ C.io)) * nn) * ((d1 C.S) * (d1 C.S))) ![0, -24, 0, -3, 0, 0] := (s211 h).raise (s166 h.toOK) (h.mul 185 184 144) _
lemma s213 (h : OK) : Fr A (G.pl 186) (((cst (1)) + (((ofZ C.tau) * vZ) * ((d2 C.S) * (d2 C.S)))) + ((((cst (2 / 3)) * (ofZ C.io)) * nn) * ((d1 C.S) * (d1 C.S)))) ![0, -24, 0, -3, 0, 0] := Fr.add (s206 h) (s212 h) (h.add 186 179 185)
lemma s214 (h : OK) : Fr A (G.pl 187) (C.q * (((cst (1)) + (((ofZ C.tau) * vZ) * ((d2 C.S) * (d2 C.S)))) + ((((cst (2 / 3)) * (ofZ C.io)) * nn) * ((d1 C.S) * (d1 C.S))))) ![-40, -24, 0, -3, 0, 0] := Fr.mul (s195 h) (s213 h) (h.mul 187 169 186) _
lemma s215 (h : OK) : Fr A (G.pl 188) (C.H2 * ((d0 C.S) * (d0 C.S))) ![-16, -24, 0, -3, 0, 0] := (s192 h).raise (s204 h.toOK) (h.mul 188 167 177) _
lemma s216 (h : G.OK) : G.pl 14 = A 0 ^ 1 := (s14 h).trans (pow_one (A 0)).symm
lemma s217 (h : G.OK) : G.pl 189 = A 0 ^ 2 := pow_step (s216 h) (s216 h) (h.mul 189 14 14)
lemma s218 (h : G.OK) : G.pl 190 = A 0 ^ 3 := pow_step (s216 h) (s217 h) (h.mul 190 14 189)
lemma s219 (h : G.OK) : G.pl 191 = A 0 ^ 6 := pow_step (s218 h) (s218 h) (h.mul 191 190 190)
lemma s220 (h : G.OK) : G.pl 192 = A 0 ^ 12 := pow_step (s219 h) (s219 h) (h.mul 192 191 191)
lemma s221 (h : G.OK) : G.pl 193 = A 0 ^ 24 := pow_step (s220 h) (s220 h) (h.mul 193 192 192)
lemma s222 (h : OK) : Fr A (G.pl 194) (C.H2 * ((d0 C.S) * (d0 C.S))) ![-40, -24, 0, -3, 0, 0] := (s215 h).raise (s221 h.toOK) (h.mul 194 188 193) _
lemma s223 (h : OK) : Fr A (G.pl 195) ((C.H2 * ((d0 C.S) * (d0 C.S))) + (C.q * (((cst (1)) + (((ofZ C.tau) * vZ) * ((d2 C.S) * (d2 C.S)))) + ((((cst (2 / 3)) * (ofZ C.io)) * nn) * ((d1 C.S) * (d1 C.S)))))) ![-40, -24, 0, -3, 0, 0] := Fr.add (s222 h) (s214 h) (h.add 195 194 187)
lemma s224 (h : OK) : Fr A (G.pl 195) C.M1 ![-40, -24, 0, -3, 0, 0] := (s223 h)
lemma s225 (h : OK) : Fr A (G.pl 196) (Jf * C.M1) ![-40, -24, 0, -3, 0, 0] := Fr.mul (Fr.of (s51 h.toOK)) (s224 h) (h.mul 196 46 195) _
lemma s226 (h : OK) : Fr A (G.pl 197) C.W0 ![0, -24, 0, -3, 0, 0] := (s188 h).raise (s204 h.toOK) (h.mul 197 164 177) _
lemma s227 (h : G.OK) : G.pl 198 = A 0 ^ 5 := pow_step (s217 h) (s218 h) (h.mul 198 189 190)
lemma s228 (h : G.OK) : G.pl 199 = A 0 ^ 10 := pow_step (s227 h) (s227 h) (h.mul 199 198 198)
lemma s229 (h : G.OK) : G.pl 200 = A 0 ^ 20 := pow_step (s228 h) (s228 h) (h.mul 200 199 199)
lemma s230 (h : G.OK) : G.pl 201 = A 0 ^ 40 := pow_step (s229 h) (s229 h) (h.mul 201 200 200)
lemma s231 (h : OK) : Fr A (G.pl 202) C.W0 ![-40, -24, 0, -3, 0, 0] := (s226 h).raise (s230 h.toOK) (h.mul 202 197 201) _
lemma s232 (h : OK) : Fr A (G.pl 203) (C.W0 + (Jf * C.M1)) ![-40, -24, 0, -3, 0, 0] := Fr.add (s231 h) (s225 h) (h.add 203 202 196)
lemma s233 (h : OK) : Fr A (G.pl 204) (Jf * C.H2) ![-16, 0, 0, 0, 0, 0] := Fr.mul (Fr.of (s51 h.toOK)) (s190 h) (h.mul 204 46 165) _
lemma s234 (h : OK) : Fr A (G.pl 205) ((Jf * C.H2) * (d0 C.S)) ![-16, -12, 0, 0, 0, 0] := Fr.mul (s233 h) (s68 h) (h.mul 205 204 60) _
lemma s235 (h : OK) : Fr A (G.pl 206) (vR * (ofR C.H)) ![-8, 0, 0, 0, 0, 0] := Fr.mul (Fr.of (s0 h.toOK)) (s4 h) (h.mul 206 1 5) _
lemma s236 (h : G.OK) : G.pl 208 = (cst (8)) := h.const 208 16 rfl
lemma s237 (h : G.OK) : G.pl 209 = (d0 (vR + (cst (Numerics.LL)))) := (h.der 209 14 0).trans (congrArg d0 (s14 h))
lemma s238 (h : G.OK) : G.pl 210 = ((cst (8)) * (d0 (vR + (cst (Numerics.LL))))) := eq_op (· * ·) (s236 h) (s237 h) (h.mul 210 208 209)
lemma s239 (h : OK) : Fr A (G.pl 23) (Rec (vR + (cst (Numerics.LL)))) ![-1, 0, 0, 0, 0, 0] := Fr.inv (Fr.of (s14 h.toOK)) (s216 h.toOK) (s25 h.toOK) _
lemma s240 (h : OK) : Fr A (G.pl 211) (((cst (8)) * (d0 (vR + (cst (Numerics.LL))))) * (Rec (vR + (cst (Numerics.LL))))) ![-1, 0, 0, 0, 0, 0] := Fr.mul (Fr.of (s238 h.toOK)) (s239 h) (h.mul 211 210 23) _
lemma s241 (h : OK) : Fr A (G.pl 212) (cst (0)) ![-1, 0, 0, 0, 0, 0] := (Fr.of (s55 h.toOK)).raise (s216 h.toOK) (h.mul 212 51 14) _
lemma s242 (h : OK) : Fr A (G.pl 213) ((((cst (8)) * (d0 (vR + (cst (Numerics.LL))))) * (Rec (vR + (cst (Numerics.LL))))) + (cst (0))) ![-1, 0, 0, 0, 0, 0] := Fr.add (s240 h) (s241 h) (h.add 213 211 212)
lemma s243 (h : OK) : Fr A (G.pl 214) ((ofR C.H) * ((((cst (8)) * (d0 (vR + (cst (Numerics.LL))))) * (Rec (vR + (cst (Numerics.LL))))) + (cst (0)))) ![-9, 0, 0, 0, 0, 0] := Fr.mul (s4 h) (s242 h) (h.mul 214 5 213) _
lemma s244 (h : OK) : Fr A (G.pl 207) ((d0 (ofR C.H)) + ((ofR C.H) * ((((cst (8)) * (d0 (vR + (cst (Numerics.LL))))) * (Rec (vR + (cst (Numerics.LL))))) + (cst (0))))) ![-8, 0, 0, 0, 0, 0] := (s4 h).der h.atoms (h.der 207 5 0) [(0, 8)] (by exponents)
lemma s245 (h : OK) : Fr A (G.pl 215) ((d0 (ofR C.H)) + ((ofR C.H) * ((((cst (8)) * (d0 (vR + (cst (Numerics.LL))))) * (Rec (vR + (cst (Numerics.LL))))) + (cst (0))))) ![-9, 0, 0, 0, 0, 0] := (s244 h).raise (s216 h.toOK) (h.mul 215 207 14) _
lemma s246 (h : OK) : Fr A (G.pl 216) (((d0 (ofR C.H)) + ((ofR C.H) * ((((cst (8)) * (d0 (vR + (cst (Numerics.LL))))) * (Rec (vR + (cst (Numerics.LL))))) + (cst (0))))) - ((ofR C.H) * ((((cst (8)) * (d0 (vR + (cst (Numerics.LL))))) * (Rec (vR + (cst (Numerics.LL))))) + (cst (0))))) ![-9, 0, 0, 0, 0, 0] := Fr.sub (s245 h) (s243 h) (h.sub 216 215 214)
lemma s247 (h : OK) : Fr A (G.pl 216) (d0 (ofR C.H)) ![-9, 0, 0, 0, 0, 0] := (s246 h).cancel
lemma s248 (h : OK) : Fr A (G.pl 217) ((cst (1 / 2)) * (ofR C.H)) ![-8, 0, 0, 0, 0, 0] := Fr.mul (Fr.of (s30 h.toOK)) (s4 h) (h.mul 217 28 5) _
lemma s249 (h : G.OK) : G.pl 219 = ((cst (12)) * (d0 (vR + (cst (Numerics.LL))))) := eq_op (· * ·) (s129 h) (s237 h) (h.mul 219 114 209)
lemma s250 (h : OK) : Fr A (G.pl 220) (((cst (12)) * (d0 (vR + (cst (Numerics.LL))))) * (Rec (vR + (cst (Numerics.LL))))) ![-1, 0, 0, 0, 0, 0] := Fr.mul (Fr.of (s249 h.toOK)) (s239 h) (h.mul 220 219 23) _
lemma s251 (h : OK) : Fr A (G.pl 212) (cst (0)) ![-1, 0, 0, 0, 0, 0] := (Fr.of (s55 h.toOK)).raise (s216 h.toOK) (h.mul 212 51 14) _
lemma s252 (h : OK) : Fr A (G.pl 221) ((((cst (12)) * (d0 (vR + (cst (Numerics.LL))))) * (Rec (vR + (cst (Numerics.LL))))) + (cst (0))) ![-1, 0, 0, 0, 0, 0] := Fr.add (s250 h) (s251 h) (h.add 221 220 212)
lemma s253 (h : OK) : Fr A (G.pl 222) ((ofR C.e) * ((((cst (12)) * (d0 (vR + (cst (Numerics.LL))))) * (Rec (vR + (cst (Numerics.LL))))) + (cst (0)))) ![-13, 0, 0, 0, 0, 0] := Fr.mul (s5 h) (s252 h) (h.mul 222 6 221) _
lemma s254 (h : OK) : Fr A (G.pl 218) ((d0 (ofR C.e)) + ((ofR C.e) * ((((cst (12)) * (d0 (vR + (cst (Numerics.LL))))) * (Rec (vR + (cst (Numerics.LL))))) + (cst (0))))) ![-12, 0, 0, 0, 0, 0] := (s5 h).der h.atoms (h.der 218 6 0) [(0, 12)] (by exponents)
lemma s255 (h : OK) : Fr A (G.pl 223) ((d0 (ofR C.e)) + ((ofR C.e) * ((((cst (12)) * (d0 (vR + (cst (Numerics.LL))))) * (Rec (vR + (cst (Numerics.LL))))) + (cst (0))))) ![-13, 0, 0, 0, 0, 0] := (s254 h).raise (s216 h.toOK) (h.mul 223 218 14) _
lemma s256 (h : OK) : Fr A (G.pl 224) (((d0 (ofR C.e)) + ((ofR C.e) * ((((cst (12)) * (d0 (vR + (cst (Numerics.LL))))) * (Rec (vR + (cst (Numerics.LL))))) + (cst (0))))) - ((ofR C.e) * ((((cst (12)) * (d0 (vR + (cst (Numerics.LL))))) * (Rec (vR + (cst (Numerics.LL))))) + (cst (0))))) ![-13, 0, 0, 0, 0, 0] := Fr.sub (s255 h) (s253 h) (h.sub 224 223 222)
lemma s257 (h : OK) : Fr A (G.pl 224) (d0 (ofR C.e)) ![-13, 0, 0, 0, 0, 0] := (s256 h).cancel
lemma s258 (h : OK) : Fr A (G.pl 225) (((cst (1 / 2)) * (ofR C.H)) * (d0 (ofR C.e))) ![-21, 0, 0, 0, 0, 0] := Fr.mul (s248 h) (s257 h) (h.mul 225 217 224) _
lemma s259 (h : G.OK) : G.pl 6 = A 5 ^ 1 := (s12 h).trans (pow_one (A 5)).symm
lemma s260 (h : OK) : Fr A (G.pl 23) (Rec (ofR C.e)) ![12, 0, 0, 0, 0, -1] := Fr.inv (s5 h) (s259 h.toOK) (s25 h.toOK) _
lemma s261 (h : OK) : Fr A (G.pl 226) ((((cst (1 / 2)) * (ofR C.H)) * (d0 (ofR C.e))) * (Rec (ofR C.e))) ![-9, 0, 0, 0, 0, -1] := Fr.mul (s258 h) (s260 h) (h.mul 226 225 23) _
lemma s262 (h : OK) : Fr A (G.pl 227) (d0 (ofR C.H)) ![-9, 0, 0, 0, 0, -1] := (s247 h).raise (s259 h.toOK) (h.mul 227 216 6) _
lemma s263 (h : OK) : Fr A (G.pl 228) ((d0 (ofR C.H)) + ((((cst (1 / 2)) * (ofR C.H)) * (d0 (ofR C.e))) * (Rec (ofR C.e)))) ![-9, 0, 0, 0, 0, -1] := Fr.add (s262 h) (s261 h) (h.add 228 227 226)
lemma s264 (h : OK) : Fr A (G.pl 229) ((vR * pii) * ((d0 (ofR C.H)) + ((((cst (1 / 2)) * (ofR C.H)) * (d0 (ofR C.e))) * (Rec (ofR C.e))))) ![-9, 0, 0, 0, 0, -1] := Fr.mul (Fr.of (s44 h.toOK)) (s263 h) (h.mul 229 40 228) _
lemma s265 (h : G.OK) : G.pl 230 = (((cst (1 / 2)) * vR) * vZ) := eq_op (· * ·) (s31 h) (s2 h) (h.mul 230 29 3)
lemma s266 (h : G.OK) : G.pl 231 = (pii + (((cst (1 / 2)) * vR) * vZ)) := eq_op (· + ·) (s24 h) (s265 h) (h.add 231 22 230)
lemma s267 (h : G.OK) : G.pl 232 = ((pii + (((cst (1 / 2)) * vR) * vZ)) + ((cst (1 / 4)) * (R2 * vN))) := eq_op (· + ·) (s266 h) (s22 h) (h.add 232 231 21)
lemma s268 (h : OK) : Fr A (G.pl 233) ((ofR C.H) * ((pii + (((cst (1 / 2)) * vR) * vZ)) + ((cst (1 / 4)) * (R2 * vN)))) ![-8, 0, 0, 0, 0, 0] := Fr.mul (s4 h) (Fr.of (s267 h.toOK)) (h.mul 233 5 232) _
lemma s269 (h : OK) : Fr A (G.pl 234) ((ofR C.H) * ((pii + (((cst (1 / 2)) * vR) * vZ)) + ((cst (1 / 4)) * (R2 * vN)))) ![-8, 0, 0, 0, 0, -1] := (s268 h).raise (s259 h.toOK) (h.mul 234 233 6) _
lemma s270 (h : OK) : Fr A (G.pl 235) ((ofR C.H) * ((pii + (((cst (1 / 2)) * vR) * vZ)) + ((cst (1 / 4)) * (R2 * vN)))) ![-9, 0, 0, 0, 0, -1] := (s269 h).raise (s216 h.toOK) (h.mul 235 234 14) _
lemma s271 (h : OK) : Fr A (G.pl 236) (((vR * pii) * ((d0 (ofR C.H)) + ((((cst (1 / 2)) * (ofR C.H)) * (d0 (ofR C.e))) * (Rec (ofR C.e))))) + ((ofR C.H) * ((pii + (((cst (1 / 2)) * vR) * vZ)) + ((cst (1 / 4)) * (R2 * vN))))) ![-9, 0, 0, 0, 0, -1] := Fr.add (s264 h) (s270 h) (h.add 236 229 235)
lemma s272 (h : OK) : Fr A (G.pl 236) C.gR ![-9, 0, 0, 0, 0, -1] := (s271 h)
lemma s273 (h : OK) : Fr A (G.pl 237) ((vR * (ofR C.H)) * C.gR) ![-17, 0, 0, 0, 0, -1] := Fr.mul (s235 h) (s272 h) (h.mul 237 206 236) _
lemma s274 (h : OK) : Fr A (G.pl 238) ((Jf * C.H2) * (d0 C.S)) ![-16, -12, 0, 0, 0, -1] := (s234 h).raise (s259 h.toOK) (h.mul 238 205 6) _
lemma s275 (h : OK) : Fr A (G.pl 239) ((Jf * C.H2) * (d0 C.S)) ![-17, -12, 0, 0, 0, -1] := (s274 h).raise (s216 h.toOK) (h.mul 239 238 14) _
lemma s276 (h : OK) : Fr A (G.pl 240) ((vR * (ofR C.H)) * C.gR) ![-17, -12, 0, 0, 0, -1] := (s273 h).raise (s199 h.toOK) (h.mul 240 237 173) _
lemma s277 (h : OK) : Fr A (G.pl 241) (((Jf * C.H2) * (d0 C.S)) + ((vR * (ofR C.H)) * C.gR)) ![-17, -12, 0, 0, 0, -1] := Fr.add (s275 h) (s276 h) (h.add 241 239 240)
lemma s278 (h : OK) : Fr A (G.pl 241) C.MR ![-17, -12, 0, 0, 0, -1] := (s277 h)
lemma s279 (h : G.OK) : G.pl 242 = (cst (1 / 3)) := h.const 242 17 rfl
lemma s280 (h : G.OK) : G.pl 243 = ((cst (1 / 3)) * R2) := eq_op (· * ·) (s279 h) (s20 h) (h.mul 243 242 19)
lemma s281 (h : OK) : Fr A (G.pl 244) (((cst (1 / 3)) * R2) * C.q) ![-40, 0, 0, 0, 0, 0] := Fr.mul (Fr.of (s280 h.toOK)) (s195 h) (h.mul 244 243 169) _
lemma s282 (h : OK) : Fr A (G.pl 245) (pii * (d1 C.S)) ![0, -11, 0, 0, 0, 0] := Fr.mul (Fr.of (s24 h.toOK)) (s78 h) (h.mul 245 22 68) _
lemma s283 (h : G.OK) : G.pl 246 = (cst (1 / 8)) := h.const 246 18 rfl
lemma s284 (h : G.OK) : G.pl 247 = ((cst (1 / 8)) * R2) := eq_op (· * ·) (s283 h) (s20 h) (h.mul 247 246 19)
lemma s285 (h : OK) : Fr A (G.pl 248) ((cst (1 / 8)) * R2) ![0, -11, 0, 0, 0, 0] := (Fr.of (s284 h.toOK)).raise (s185 h.toOK) (h.mul 248 247 162) _
lemma s286 (h : OK) : Fr A (G.pl 249) ((pii * (d1 C.S)) + ((cst (1 / 8)) * R2)) ![0, -11, 0, 0, 0, 0] := Fr.add (s282 h) (s285 h) (h.add 249 245 248)
lemma s287 (h : OK) : Fr A (G.pl 250) ((ofZ C.io) * ((pii * (d1 C.S)) + ((cst (1 / 8)) * R2))) ![0, -11, 0, -3, 0, 0] := Fr.mul (s9 h) (s286 h) (h.mul 250 10 249) _
lemma s288 (h : OK) : Fr A (G.pl 251) ((((cst (1 / 3)) * R2) * C.q) * ((ofZ C.io) * ((pii * (d1 C.S)) + ((cst (1 / 8)) * R2)))) ![-40, -11, 0, -3, 0, 0] := Fr.mul (s281 h) (s287 h) (h.mul 251 244 250) _
lemma s289 (h : OK) : Fr A (G.pl 251) C.MN ![-40, -11, 0, -3, 0, 0] := (s288 h)
lemma s290 (h : OK) : Fr A (G.pl 252) (((cst (1 / 2)) * R2) * C.q) ![-40, 0, 0, 0, 0, 0] := Fr.mul (Fr.of (s70 h.toOK)) (s195 h) (h.mul 252 62 169) _
lemma s291 (h : OK) : Fr A (G.pl 253) (pii * (d2 C.S)) ![0, -12, 0, 0, 0, 0] := Fr.mul (Fr.of (s24 h.toOK)) (s98 h) (h.mul 253 22 85) _
lemma s292 (h : G.OK) : G.pl 254 = ((cst (1 / 2)) * pii) := eq_op (· * ·) (s30 h) (s24 h) (h.mul 254 28 22)
lemma s293 (h : OK) : Fr A (G.pl 255) (((cst (1 / 2)) * pii) * (ofZ C.l)) ![0, 0, 0, -2, 0, 0] := Fr.mul (Fr.of (s292 h.toOK)) (s7 h) (h.mul 255 254 8) _
lemma s294 (h : OK) : Fr A (G.pl 256) sgf ![0, 0, 0, -2, 0, 0] := (Fr.of (s33 h.toOK)).raise (s203 h.toOK) (h.mul 256 30 176) _
lemma s295 (h : OK) : Fr A (G.pl 257) (sgf - (((cst (1 / 2)) * pii) * (ofZ C.l))) ![0, 0, 0, -2, 0, 0] := Fr.sub (s294 h) (s293 h) (h.sub 257 256 255)
lemma s296 (h : OK) : Fr A (G.pl 257) C.gZ ![0, 0, 0, -2, 0, 0] := (s295 h)
lemma s297 (h : OK) : Fr A (G.pl 258) (pii * (d2 C.S)) ![0, -12, 0, -2, 0, 0] := (s291 h).raise (s203 h.toOK) (h.mul 258 253 176) _
lemma s298 (h : OK) : Fr A (G.pl 259) C.gZ ![0, -12, 0, -2, 0, 0] := (s296 h).raise (s199 h.toOK) (h.mul 259 257 173) _
lemma s299 (h : OK) : Fr A (G.pl 260) ((pii * (d2 C.S)) + C.gZ) ![0, -12, 0, -2, 0, 0] := Fr.add (s297 h) (s298 h) (h.add 260 258 259)
lemma s300 (h : OK) : Fr A (G.pl 261) ((ofZ C.tau) * ((pii * (d2 C.S)) + C.gZ)) ![0, -12, 0, -5, 0, 0] := Fr.mul (s8 h) (s299 h) (h.mul 261 9 260) _
lemma s301 (h : OK) : Fr A (G.pl 262) ((((cst (1 / 2)) * R2) * C.q) * ((ofZ C.tau) * ((pii * (d2 C.S)) + C.gZ))) ![-40, -12, 0, -5, 0, 0] := Fr.mul (s290 h) (s300 h) (h.mul 262 252 261) _
lemma s302 (h : OK) : Fr A (G.pl 262) C.MZ ![-40, -12, 0, -5, 0, 0] := (s301 h)
lemma s303 (h : G.OK) : G.pl 218 = (d0 (ofR EE)) := (h.der 218 6 0).trans (congrArg d0 (s12 h))
lemma s304 (h : G.OK) : G.pl 264 = ((cst (1)) * (d0 (ofR EE))) := eq_op (· * ·) (s25 h) (s303 h) (h.mul 264 23 218)
lemma s305 (h : OK) : Fr A (G.pl 23) (Rec (ofR EE)) ![0, 0, 0, 0, 0, -1] := Fr.inv (Fr.of (s12 h.toOK)) (s259 h.toOK) (s25 h.toOK) _
lemma s306 (h : OK) : Fr A (G.pl 265) (((cst (1)) * (d0 (ofR EE))) * (Rec (ofR EE))) ![0, 0, 0, 0, 0, -1] := Fr.mul (Fr.of (s304 h.toOK)) (s305 h) (h.mul 265 264 23) _
lemma s307 (h : OK) : Fr A (G.pl 266) (cst (0)) ![0, 0, 0, 0, 0, -1] := (Fr.of (s55 h.toOK)).raise (s259 h.toOK) (h.mul 266 51 6) _
lemma s308 (h : OK) : Fr A (G.pl 267) ((((cst (1)) * (d0 (ofR EE))) * (Rec (ofR EE))) + (cst (0))) ![0, 0, 0, 0, 0, -1] := Fr.add (s306 h) (s307 h) (h.add 267 265 266)
lemma s309 (h : OK) : Fr A (G.pl 268) (((cst (12)) * (d0 ((vZ + vR) + (cst (Numerics.LL))))) * (Rec ((vZ + vR) + (cst (Numerics.LL))))) ![0, -1, 0, 0, 0, -1] := (s131 h).raise (s259 h.toOK) (h.mul 268 116 6) _
lemma s310 (h : OK) : Fr A (G.pl 269) ((((cst (1)) * (d0 (ofR EE))) * (Rec (ofR EE))) + (cst (0))) ![0, -1, 0, 0, 0, -1] := (s308 h).raise (s59 h.toOK) (h.mul 269 267 16) _
lemma s311 (h : OK) : Fr A (G.pl 270) ((((cst (12)) * (d0 ((vZ + vR) + (cst (Numerics.LL))))) * (Rec ((vZ + vR) + (cst (Numerics.LL))))) + ((((cst (1)) * (d0 (ofR EE))) * (Rec (ofR EE))) + (cst (0)))) ![0, -1, 0, 0, 0, -1] := Fr.add (s309 h) (s310 h) (h.add 270 268 269)
lemma s312 (h : G.OK) : G.pl 271 = (cst (17)) := h.const 271 19 rfl
lemma s313 (h : G.OK) : G.pl 272 = ((cst (17)) * (d0 (vR + (cst (Numerics.LL))))) := eq_op (· * ·) (s312 h) (s237 h) (h.mul 272 271 209)
lemma s314 (h : OK) : Fr A (G.pl 273) (((cst (17)) * (d0 (vR + (cst (Numerics.LL))))) * (Rec (vR + (cst (Numerics.LL))))) ![-1, 0, 0, 0, 0, 0] := Fr.mul (Fr.of (s313 h.toOK)) (s239 h) (h.mul 273 272 23) _
lemma s315 (h : OK) : Fr A (G.pl 274) (((cst (17)) * (d0 (vR + (cst (Numerics.LL))))) * (Rec (vR + (cst (Numerics.LL))))) ![-1, -1, 0, 0, 0, 0] := (s314 h).raise (s59 h.toOK) (h.mul 274 273 16) _
lemma s316 (h : OK) : Fr A (G.pl 275) (((cst (17)) * (d0 (vR + (cst (Numerics.LL))))) * (Rec (vR + (cst (Numerics.LL))))) ![-1, -1, 0, 0, 0, -1] := (s315 h).raise (s259 h.toOK) (h.mul 275 274 6) _
lemma s317 (h : OK) : Fr A (G.pl 276) ((((cst (12)) * (d0 ((vZ + vR) + (cst (Numerics.LL))))) * (Rec ((vZ + vR) + (cst (Numerics.LL))))) + ((((cst (1)) * (d0 (ofR EE))) * (Rec (ofR EE))) + (cst (0)))) ![-1, -1, 0, 0, 0, -1] := (s311 h).raise (s216 h.toOK) (h.mul 276 270 14) _
lemma s318 (h : OK) : Fr A (G.pl 277) ((((cst (17)) * (d0 (vR + (cst (Numerics.LL))))) * (Rec (vR + (cst (Numerics.LL))))) + ((((cst (12)) * (d0 ((vZ + vR) + (cst (Numerics.LL))))) * (Rec ((vZ + vR) + (cst (Numerics.LL))))) + ((((cst (1)) * (d0 (ofR EE))) * (Rec (ofR EE))) + (cst (0))))) ![-1, -1, 0, 0, 0, -1] := Fr.add (s316 h) (s317 h) (h.add 277 275 276)
lemma s319 (h : OK) : Fr A (G.pl 278) (C.MR * ((((cst (17)) * (d0 (vR + (cst (Numerics.LL))))) * (Rec (vR + (cst (Numerics.LL))))) + ((((cst (12)) * (d0 ((vZ + vR) + (cst (Numerics.LL))))) * (Rec ((vZ + vR) + (cst (Numerics.LL))))) + ((((cst (1)) * (d0 (ofR EE))) * (Rec (ofR EE))) + (cst (0)))))) ![-18, -13, 0, 0, 0, -2] := Fr.mul (s278 h) (s318 h) (h.mul 278 241 277) _
lemma s320 (h : OK) : Fr A (G.pl 263) ((d0 C.MR) + (C.MR * ((((cst (17)) * (d0 (vR + (cst (Numerics.LL))))) * (Rec (vR + (cst (Numerics.LL))))) + ((((cst (12)) * (d0 ((vZ + vR) + (cst (Numerics.LL))))) * (Rec ((vZ + vR) + (cst (Numerics.LL))))) + ((((cst (1)) * (d0 (ofR EE))) * (Rec (ofR EE))) + (cst (0))))))) ![-17, -12, 0, 0, 0, -1] := (s278 h).der h.atoms (h.der 263 241 0) [(0, 17), (1, 12), (5, 1)] (by exponents)
lemma s321 (h : OK) : Fr A (G.pl 279) ((d0 C.MR) + (C.MR * ((((cst (17)) * (d0 (vR + (cst (Numerics.LL))))) * (Rec (vR + (cst (Numerics.LL))))) + ((((cst (12)) * (d0 ((vZ + vR) + (cst (Numerics.LL))))) * (Rec ((vZ + vR) + (cst (Numerics.LL))))) + ((((cst (1)) * (d0 (ofR EE))) * (Rec (ofR EE))) + (cst (0))))))) ![-17, -13, 0, 0, 0, -1] := (s320 h).raise (s59 h.toOK) (h.mul 279 263 16) _
lemma s322 (h : OK) : Fr A (G.pl 280) ((d0 C.MR) + (C.MR * ((((cst (17)) * (d0 (vR + (cst (Numerics.LL))))) * (Rec (vR + (cst (Numerics.LL))))) + ((((cst (12)) * (d0 ((vZ + vR) + (cst (Numerics.LL))))) * (Rec ((vZ + vR) + (cst (Numerics.LL))))) + ((((cst (1)) * (d0 (ofR EE))) * (Rec (ofR EE))) + (cst (0))))))) ![-17, -13, 0, 0, 0, -2] := (s321 h).raise (s259 h.toOK) (h.mul 280 279 6) _
lemma s323 (h : OK) : Fr A (G.pl 281) ((d0 C.MR) + (C.MR * ((((cst (17)) * (d0 (vR + (cst (Numerics.LL))))) * (Rec (vR + (cst (Numerics.LL))))) + ((((cst (12)) * (d0 ((vZ + vR) + (cst (Numerics.LL))))) * (Rec ((vZ + vR) + (cst (Numerics.LL))))) + ((((cst (1)) * (d0 (ofR EE))) * (Rec (ofR EE))) + (cst (0))))))) ![-18, -13, 0, 0, 0, -2] := (s322 h).raise (s216 h.toOK) (h.mul 281 280 14) _
lemma s324 (h : OK) : Fr A (G.pl 282) (((d0 C.MR) + (C.MR * ((((cst (17)) * (d0 (vR + (cst (Numerics.LL))))) * (Rec (vR + (cst (Numerics.LL))))) + ((((cst (12)) * (d0 ((vZ + vR) + (cst (Numerics.LL))))) * (Rec ((vZ + vR) + (cst (Numerics.LL))))) + ((((cst (1)) * (d0 (ofR EE))) * (Rec (ofR EE))) + (cst (0))))))) - (C.MR * ((((cst (17)) * (d0 (vR + (cst (Numerics.LL))))) * (Rec (vR + (cst (Numerics.LL))))) + ((((cst (12)) * (d0 ((vZ + vR) + (cst (Numerics.LL))))) * (Rec ((vZ + vR) + (cst (Numerics.LL))))) + ((((cst (1)) * (d0 (ofR EE))) * (Rec (ofR EE))) + (cst (0))))))) ![-18, -13, 0, 0, 0, -2] := Fr.sub (s323 h) (s319 h) (h.sub 282 281 278)
lemma s325 (h : OK) : Fr A (G.pl 282) (d0 C.MR) ![-18, -13, 0, 0, 0, -2] := (s324 h).cancel
lemma s326 (h : OK) : Fr A (G.pl 283) (((cst (2)) - ((cst (3)) * vN)) * C.MN) ![-40, -11, 0, -3, 0, 0] := Fr.mul (Fr.of (s141 h.toOK)) (s289 h) (h.mul 283 123 251) _
lemma s327 (h : OK) : Fr A (G.pl 284) (d0 C.MR) ![-18, -13, 0, -3, 0, -2] := (s325 h).raise (s204 h.toOK) (h.mul 284 282 177) _
lemma s328 (h : G.OK) : G.pl 285 = A 0 ^ 11 := pow_step (s227 h) (s219 h) (h.mul 285 198 191)
lemma s329 (h : G.OK) : G.pl 286 = A 0 ^ 22 := pow_step (s328 h) (s328 h) (h.mul 286 285 285)
lemma s330 (h : OK) : Fr A (G.pl 287) (d0 C.MR) ![-40, -13, 0, -3, 0, -2] := (s327 h).raise (s329 h.toOK) (h.mul 287 284 286) _
lemma s331 (h : OK) : Fr A (G.pl 288) (((cst (2)) - ((cst (3)) * vN)) * C.MN) ![-40, -13, 0, -3, 0, 0] := (s326 h).raise (s166 h.toOK) (h.mul 288 283 144) _
lemma s332 (h : G.OK) : G.pl 168 = A 5 ^ 2 := pow_step (s259 h) (s259 h) (h.mul 168 6 6)
lemma s333 (h : OK) : Fr A (G.pl 289) (((cst (2)) - ((cst (3)) * vN)) * C.MN) ![-40, -13, 0, -3, 0, -2] := (s331 h).raise (s332 h.toOK) (h.mul 289 288 168) _
lemma s334 (h : OK) : Fr A (G.pl 290) ((d0 C.MR) + (((cst (2)) - ((cst (3)) * vN)) * C.MN)) ![-40, -13, 0, -3, 0, -2] := Fr.add (s330 h) (s333 h) (h.add 290 287 289)
lemma s335 (h : OK) : Fr A (G.pl 292) (C.MN * (cst (0))) ![-40, -11, 0, -3, 0, 0] := Fr.mul (s289 h) (Fr.of (s55 h.toOK)) (h.mul 292 251 51) _
lemma s336 (h : OK) : Fr A (G.pl 291) ((d1 C.MN) + (C.MN * (cst (0)))) ![-40, -11, 0, -3, 0, 0] := (s289 h).der h.atoms (h.der 291 251 1) [] (by exponents)
lemma s337 (h : OK) : Fr A (G.pl 293) (((d1 C.MN) + (C.MN * (cst (0)))) - (C.MN * (cst (0)))) ![-40, -11, 0, -3, 0, 0] := Fr.sub (s336 h) (s335 h) (h.sub 293 291 292)
lemma s338 (h : OK) : Fr A (G.pl 293) (d1 C.MN) ![-40, -11, 0, -3, 0, 0] := (s337 h).cancel
lemma s339 (h : OK) : Fr A (G.pl 294) (nn * (d1 C.MN)) ![-40, -11, 0, -3, 0, 0] := Fr.mul (Fr.of (s73 h.toOK)) (s338 h) (h.mul 294 64 293) _
lemma s340 (h : OK) : Fr A (G.pl 295) (nn * (d1 C.MN)) ![-40, -12, 0, -3, 0, 0] := (s339 h).raise (s59 h.toOK) (h.mul 295 294 16) _
lemma s341 (h : OK) : Fr A (G.pl 296) (nn * (d1 C.MN)) ![-40, -12, 0, -5, 0, 0] := (s340 h).raise (s203 h.toOK) (h.mul 296 295 176) _
lemma s342 (h : OK) : Fr A (G.pl 297) ((nn * (d1 C.MN)) + C.MZ) ![-40, -12, 0, -5, 0, 0] := Fr.add (s341 h) (s302 h) (h.add 297 296 262)
lemma s343 (h : G.OK) : G.pl 299 = (cst (5)) := h.const 299 20 rfl
lemma s344 (h : G.OK) : G.pl 300 = (d2 (vZ + (cst (1)))) := (h.der 300 24 2).trans (congrArg d2 (s26 h))
lemma s345 (h : G.OK) : G.pl 301 = ((cst (5)) * (d2 (vZ + (cst (1))))) := eq_op (· * ·) (s343 h) (s344 h) (h.mul 301 299 300)
lemma s346 (h : OK) : Fr A (G.pl 23) (Rec (vZ + (cst (1)))) ![0, 0, 0, -1, 0, 0] := Fr.inv (Fr.of (s26 h.toOK)) (s202 h.toOK) (s25 h.toOK) _
lemma s347 (h : OK) : Fr A (G.pl 302) (((cst (5)) * (d2 (vZ + (cst (1))))) * (Rec (vZ + (cst (1))))) ![0, 0, 0, -1, 0, 0] := Fr.mul (Fr.of (s345 h.toOK)) (s346 h) (h.mul 302 301 23) _
lemma s348 (h : OK) : Fr A (G.pl 303) (cst (0)) ![0, 0, 0, -1, 0, 0] := (Fr.of (s55 h.toOK)).raise (s202 h.toOK) (h.mul 303 51 24) _
lemma s349 (h : OK) : Fr A (G.pl 304) ((((cst (5)) * (d2 (vZ + (cst (1))))) * (Rec (vZ + (cst (1))))) + (cst (0))) ![0, 0, 0, -1, 0, 0] := Fr.add (s347 h) (s348 h) (h.add 304 302 303)
lemma s350 (h : OK) : Fr A (G.pl 305) (((cst (12)) * (d2 ((vZ + vR) + (cst (Numerics.LL))))) * (Rec ((vZ + vR) + (cst (Numerics.LL))))) ![0, -1, 0, -1, 0, 0] := (s152 h).raise (s202 h.toOK) (h.mul 305 134 24) _
lemma s351 (h : OK) : Fr A (G.pl 306) ((((cst (5)) * (d2 (vZ + (cst (1))))) * (Rec (vZ + (cst (1))))) + (cst (0))) ![0, -1, 0, -1, 0, 0] := (s349 h).raise (s59 h.toOK) (h.mul 306 304 16) _
lemma s352 (h : OK) : Fr A (G.pl 307) ((((cst (12)) * (d2 ((vZ + vR) + (cst (Numerics.LL))))) * (Rec ((vZ + vR) + (cst (Numerics.LL))))) + ((((cst (5)) * (d2 (vZ + (cst (1))))) * (Rec (vZ + (cst (1))))) + (cst (0)))) ![0, -1, 0, -1, 0, 0] := Fr.add (s350 h) (s351 h) (h.add 307 305 306)
lemma s353 (h : OK) : Fr A (G.pl 308) (C.MZ * ((((cst (12)) * (d2 ((vZ + vR) + (cst (Numerics.LL))))) * (Rec ((vZ + vR) + (cst (Numerics.LL))))) + ((((cst (5)) * (d2 (vZ + (cst (1))))) * (Rec (vZ + (cst (1))))) + (cst (0))))) ![-40, -13, 0, -6, 0, 0] := Fr.mul (s302 h) (s352 h) (h.mul 308 262 307) _
lemma s354 (h : OK) : Fr A (G.pl 298) ((d2 C.MZ) + (C.MZ * ((((cst (12)) * (d2 ((vZ + vR) + (cst (Numerics.LL))))) * (Rec ((vZ + vR) + (cst (Numerics.LL))))) + ((((cst (5)) * (d2 (vZ + (cst (1))))) * (Rec (vZ + (cst (1))))) + (cst (0)))))) ![-40, -12, 0, -5, 0, 0] := (s302 h).der h.atoms (h.der 298 262 2) [(1, 12), (3, 5)] (by exponents)
lemma s355 (h : OK) : Fr A (G.pl 309) ((d2 C.MZ) + (C.MZ * ((((cst (12)) * (d2 ((vZ + vR) + (cst (Numerics.LL))))) * (Rec ((vZ + vR) + (cst (Numerics.LL))))) + ((((cst (5)) * (d2 (vZ + (cst (1))))) * (Rec (vZ + (cst (1))))) + (cst (0)))))) ![-40, -13, 0, -5, 0, 0] := (s354 h).raise (s59 h.toOK) (h.mul 309 298 16) _
lemma s356 (h : OK) : Fr A (G.pl 310) ((d2 C.MZ) + (C.MZ * ((((cst (12)) * (d2 ((vZ + vR) + (cst (Numerics.LL))))) * (Rec ((vZ + vR) + (cst (Numerics.LL))))) + ((((cst (5)) * (d2 (vZ + (cst (1))))) * (Rec (vZ + (cst (1))))) + (cst (0)))))) ![-40, -13, 0, -6, 0, 0] := (s355 h).raise (s202 h.toOK) (h.mul 310 309 24) _
lemma s357 (h : OK) : Fr A (G.pl 311) (((d2 C.MZ) + (C.MZ * ((((cst (12)) * (d2 ((vZ + vR) + (cst (Numerics.LL))))) * (Rec ((vZ + vR) + (cst (Numerics.LL))))) + ((((cst (5)) * (d2 (vZ + (cst (1))))) * (Rec (vZ + (cst (1))))) + (cst (0)))))) - (C.MZ * ((((cst (12)) * (d2 ((vZ + vR) + (cst (Numerics.LL))))) * (Rec ((vZ + vR) + (cst (Numerics.LL))))) + ((((cst (5)) * (d2 (vZ + (cst (1))))) * (Rec (vZ + (cst (1))))) + (cst (0)))))) ![-40, -13, 0, -6, 0, 0] := Fr.sub (s356 h) (s353 h) (h.sub 311 310 308)
lemma s358 (h : OK) : Fr A (G.pl 311) (d2 C.MZ) ![-40, -13, 0, -6, 0, 0] := (s357 h).cancel
lemma s359 (h : OK) : Fr A (G.pl 312) (vZ * (d2 C.MZ)) ![-40, -13, 0, -6, 0, 0] := Fr.mul (Fr.of (s2 h.toOK)) (s358 h) (h.mul 312 3 311) _
lemma s360 (h : OK) : Fr A (G.pl 313) ((nn * (d1 C.MN)) + C.MZ) ![-40, -13, 0, -5, 0, 0] := (s342 h).raise (s59 h.toOK) (h.mul 313 297 16) _
lemma s361 (h : OK) : Fr A (G.pl 314) ((nn * (d1 C.MN)) + C.MZ) ![-40, -13, 0, -6, 0, 0] := (s360 h).raise (s202 h.toOK) (h.mul 314 313 24) _
lemma s362 (h : OK) : Fr A (G.pl 315) (((nn * (d1 C.MN)) + C.MZ) + (vZ * (d2 C.MZ))) ![-40, -13, 0, -6, 0, 0] := Fr.add (s361 h) (s359 h) (h.add 315 314 312)
lemma s363 (h : OK) : Fr A (G.pl 316) ((cst (2)) * (((nn * (d1 C.MN)) + C.MZ) + (vZ * (d2 C.MZ)))) ![-40, -13, 0, -6, 0, 0] := Fr.mul (Fr.of (s45 h.toOK)) (s362 h) (h.mul 316 41 315) _
lemma s364 (h : OK) : Fr A (G.pl 317) ((d0 C.MR) + (((cst (2)) - ((cst (3)) * vN)) * C.MN)) ![-40, -13, 0, -6, 0, -2] := (s334 h).raise (s204 h.toOK) (h.mul 317 290 177) _
lemma s365 (h : OK) : Fr A (G.pl 318) ((cst (2)) * (((nn * (d1 C.MN)) + C.MZ) + (vZ * (d2 C.MZ)))) ![-40, -13, 0, -6, 0, -2] := (s363 h).raise (s332 h.toOK) (h.mul 318 316 168) _
lemma s366 (h : OK) : Fr A (G.pl 319) (((d0 C.MR) + (((cst (2)) - ((cst (3)) * vN)) * C.MN)) + ((cst (2)) * (((nn * (d1 C.MN)) + C.MZ) + (vZ * (d2 C.MZ))))) ![-40, -13, 0, -6, 0, -2] := Fr.add (s364 h) (s365 h) (h.add 319 317 318)
lemma s367 (h : OK) : Fr A (G.pl 319) (Dv C.MR C.MN C.MZ) ![-40, -13, 0, -6, 0, -2] := (s366 h)
lemma s368 (h : OK) : Fr A (G.pl 320) (C.W0 + (Jf * C.M1)) ![-40, -24, 0, -6, 0, 0] := (s232 h).raise (s204 h.toOK) (h.mul 320 203 177) _
lemma s369 (h : OK) : Fr A (G.pl 321) (C.W0 + (Jf * C.M1)) ![-40, -24, 0, -6, 0, -2] := (s368 h).raise (s332 h.toOK) (h.mul 321 320 168) _
lemma s370 (h : OK) : Fr A (G.pl 322) (Dv C.MR C.MN C.MZ) ![-40, -24, 0, -6, 0, -2] := (s367 h).raise (s185 h.toOK) (h.mul 322 319 162) _
lemma s371 (h : OK) : Fr A (G.pl 323) ((C.W0 + (Jf * C.M1)) + (Dv C.MR C.MN C.MZ)) ![-40, -24, 0, -6, 0, -2] := Fr.add (s369 h) (s370 h) (h.add 323 321 322)
lemma s372 (h : G.OK) : G.pl 324 = (cst (4)) := h.const 324 21 rfl
lemma s373 (h : G.OK) : G.pl 325 = ((cst (4)) * Jf) := eq_op (· * ·) (s372 h) (s51 h) (h.mul 325 324 46)
lemma s374 (h : G.OK) : G.pl 39 = A 4 ^ 1 := (s43 h).trans (pow_one (A 4)).symm
lemma s375 (h : OK) : Fr A (G.pl 23) (Rec C.In) ![0, 0, 0, 0, -1, 0] := Fr.inv (Fr.of (s43 h.toOK)) (s374 h.toOK) (s25 h.toOK) _
lemma s376 (h : OK) : Fr A (G.pl 326) (((cst (4)) * Jf) * (Rec C.In)) ![0, 0, 0, 0, -1, 0] := Fr.mul (Fr.of (s373 h.toOK)) (s375 h) (h.mul 326 325 23) _
lemma s377 (h : OK) : Fr A (G.pl 327) (C.gR * C.gR) ![-18, 0, 0, 0, 0, -2] := Fr.mul (s272 h) (s272 h) (h.mul 327 236 236) _
lemma s378 (h : OK) : Fr A (G.pl 328) (R2 * C.q) ![-40, 0, 0, 0, 0, 0] := Fr.mul (Fr.of (s20 h.toOK)) (s195 h) (h.mul 328 19 169) _
lemma s379 (h : OK) : Fr A (G.pl 329) (C.gZ * C.gZ) ![0, 0, 0, -4, 0, 0] := Fr.mul (s296 h) (s296 h) (h.mul 329 257 257) _
lemma s380 (h : OK) : Fr A (G.pl 330) (((ofZ C.tau) * vZ) * (C.gZ * C.gZ)) ![0, 0, 0, -7, 0, 0] := Fr.mul (s196 h) (s379 h) (h.mul 330 170 329) _
lemma s381 (h : G.OK) : G.pl 331 = (cst (1 / 96)) := h.const 331 22 rfl
lemma s382 (h : OK) : Fr A (G.pl 332) ((cst (1 / 96)) * (ofZ C.io)) ![0, 0, 0, -3, 0, 0] := Fr.mul (Fr.of (s381 h.toOK)) (s9 h) (h.mul 332 331 10) _
lemma s383 (h : OK) : Fr A (G.pl 333) (((cst (1 / 96)) * (ofZ C.io)) * nn) ![0, 0, 0, -3, 0, 0] := Fr.mul (s382 h) (Fr.of (s73 h.toOK)) (h.mul 333 332 64) _
lemma s384 (h : G.OK) : G.pl 334 = (R2 * R2) := eq_op (· * ·) (s20 h) (s20 h) (h.mul 334 19 19)
lemma s385 (h : OK) : Fr A (G.pl 335) ((((cst (1 / 96)) * (ofZ C.io)) * nn) * (R2 * R2)) ![0, 0, 0, -3, 0, 0] := Fr.mul (s383 h) (Fr.of (s384 h.toOK)) (h.mul 335 333 334) _
lemma s386 (h : G.OK) : G.pl 336 = A 3 ^ 4 := pow_step (s203 h) (s203 h) (h.mul 336 176 176)
lemma s387 (h : OK) : Fr A (G.pl 337) ((((cst (1 / 96)) * (ofZ C.io)) * nn) * (R2 * R2)) ![0, 0, 0, -7, 0, 0] := (s385 h).raise (s386 h.toOK) (h.mul 337 335 336) _
lemma s388 (h : OK) : Fr A (G.pl 338) ((((ofZ C.tau) * vZ) * (C.gZ * C.gZ)) + ((((cst (1 / 96)) * (ofZ C.io)) * nn) * (R2 * R2))) ![0, 0, 0, -7, 0, 0] := Fr.add (s380 h) (s387 h) (h.add 338 330 337)
lemma s389 (h : OK) : Fr A (G.pl 339) ((R2 * C.q) * ((((ofZ C.tau) * vZ) * (C.gZ * C.gZ)) + ((((cst (1 / 96)) * (ofZ C.io)) * nn) * (R2 * R2)))) ![-40, 0, 0, -7, 0, 0] := Fr.mul (s378 h) (s388 h) (h.mul 339 328 338) _
lemma s390 (h : G.OK) : G.pl 340 = A 3 ^ 7 := pow_step (s204 h) (s386 h) (h.mul 340 177 336)
lemma s391 (h : OK) : Fr A (G.pl 341) (C.gR * C.gR) ![-18, 0, 0, -7, 0, -2] := (s377 h).raise (s390 h.toOK) (h.mul 341 327 340) _
lemma s392 (h : OK) : Fr A (G.pl 342) (C.gR * C.gR) ![-40, 0, 0, -7, 0, -2] := (s391 h).raise (s329 h.toOK) (h.mul 342 341 286) _
lemma s393 (h : OK) : Fr A (G.pl 343) ((R2 * C.q) * ((((ofZ C.tau) * vZ) * (C.gZ * C.gZ)) + ((((cst (1 / 96)) * (ofZ C.io)) * nn) * (R2 * R2)))) ![-40, 0, 0, -7, 0, -2] := (s389 h).raise (s332 h.toOK) (h.mul 343 339 168) _
lemma s394 (h : OK) : Fr A (G.pl 344) ((C.gR * C.gR) + ((R2 * C.q) * ((((ofZ C.tau) * vZ) * (C.gZ * C.gZ)) + ((((cst (1 / 96)) * (ofZ C.io)) * nn) * (R2 * R2))))) ![-40, 0, 0, -7, 0, -2] := Fr.add (s392 h) (s393 h) (h.add 344 342 343)
lemma s395 (h : OK) : Fr A (G.pl 344) C.M2 ![-40, 0, 0, -7, 0, -2] := (s394 h)
lemma s396 (h : G.OK) : G.pl 22 = A 2 ^ 1 := (s24 h).trans (pow_one (A 2)).symm
lemma s397 (h : OK) : Fr A (G.pl 23) (Rec pii) ![0, 0, -1, 0, 0, 0] := Fr.inv (Fr.of (s24 h.toOK)) (s396 h.toOK) (s25 h.toOK) _
lemma s398 (h : OK) : Fr A (G.pl 345) (C.M2 * (Rec pii)) ![-40, 0, -1, -7, 0, -2] := Fr.mul (s395 h) (s397 h) (h.mul 345 344 23) _
lemma s399 (h : OK) : Fr A (G.pl 346) (((cst (4)) * Jf) * (Rec C.In)) ![0, 0, -1, 0, -1, 0] := (s376 h).raise (s396 h.toOK) (h.mul 346 326 22) _
lemma s400 (h : OK) : Fr A (G.pl 347) (((cst (4)) * Jf) * (Rec C.In)) ![0, 0, -1, -7, -1, 0] := (s399 h).raise (s390 h.toOK) (h.mul 347 346 340) _
lemma s401 (h : OK) : Fr A (G.pl 348) (((cst (4)) * Jf) * (Rec C.In)) ![0, 0, -1, -7, -1, -2] := (s400 h).raise (s332 h.toOK) (h.mul 348 347 168) _
lemma s402 (h : OK) : Fr A (G.pl 349) (((cst (4)) * Jf) * (Rec C.In)) ![-40, 0, -1, -7, -1, -2] := (s401 h).raise (s230 h.toOK) (h.mul 349 348 201) _
lemma s403 (h : OK) : Fr A (G.pl 350) (C.M2 * (Rec pii)) ![-40, 0, -1, -7, -1, -2] := (s398 h).raise (s374 h.toOK) (h.mul 350 345 39) _
lemma s404 (h : OK) : Fr A (G.pl 351) ((((cst (4)) * Jf) * (Rec C.In)) - (C.M2 * (Rec pii))) ![-40, 0, -1, -7, -1, -2] := Fr.sub (s402 h) (s403 h) (h.sub 351 349 350)
lemma s405 (h : OK) : Fr A (G.pl 352) ((C.W0 + (Jf * C.M1)) + (Dv C.MR C.MN C.MZ)) ![-40, -24, -1, -6, 0, -2] := (s371 h).raise (s396 h.toOK) (h.mul 352 323 22) _
lemma s406 (h : OK) : Fr A (G.pl 353) ((C.W0 + (Jf * C.M1)) + (Dv C.MR C.MN C.MZ)) ![-40, -24, -1, -6, -1, -2] := (s405 h).raise (s374 h.toOK) (h.mul 353 352 39) _
lemma s407 (h : OK) : Fr A (G.pl 354) ((C.W0 + (Jf * C.M1)) + (Dv C.MR C.MN C.MZ)) ![-40, -24, -1, -7, -1, -2] := (s406 h).raise (s202 h.toOK) (h.mul 354 353 24) _
lemma s408 (h : OK) : Fr A (G.pl 355) ((((cst (4)) * Jf) * (Rec C.In)) - (C.M2 * (Rec pii))) ![-40, -24, -1, -7, -1, -2] := (s404 h).raise (s200 h.toOK) (h.mul 355 351 174) _
lemma s409 (h : OK) : Fr A (G.pl 356) (((C.W0 + (Jf * C.M1)) + (Dv C.MR C.MN C.MZ)) + ((((cst (4)) * Jf) * (Rec C.In)) - (C.M2 * (Rec pii)))) ![-40, -24, -1, -7, -1, -2] := Fr.add (s407 h) (s408 h) (h.add 356 354 355)
lemma s410 (h : OK) : Fr A (G.pl 356) C.Wa ![-40, -24, -1, -7, -1, -2] := (s409 h)
lemma s411 (h : G.OK) : G.pl 357 = ((vZ * (vZ + vR)) * vN) := eq_op (· * ·) (s17 h) (s1 h) (h.mul 357 17 2)
lemma s412 (h : OK) : Fr A (G.pl 358) (((vZ * (vZ + vR)) * vN) * C.W0) ![0, -24, 0, 0, 0, 0] := Fr.mul (Fr.of (s411 h.toOK)) (s188 h) (h.mul 358 357 164) _
lemma s413 (h : G.OK) : G.pl 359 = (cst (kap - C.eps)) := h.const 359 23 (by unfold kap; rw [iM_eq]; /-> ⊢ G.scal 23 = (2 + Numerics.iM) / 4 - C.eps -/ rfl)
lemma s414 (h : G.OK) : G.pl 360 = ((cst (kap - C.eps)) * Jf) := eq_op (· * ·) (s413 h) (s51 h) (h.mul 360 359 46)
lemma s415 (h : OK) : Fr A (G.pl 361) ((cst (kap - C.eps)) * Jf) ![0, -24, 0, 0, 0, 0] := (Fr.of (s414 h.toOK)).raise (s200 h.toOK) (h.mul 361 360 174) _
lemma s416 (h : OK) : Fr A (G.pl 362) ((((vZ * (vZ + vR)) * vN) * C.W0) + ((cst (kap - C.eps)) * Jf)) ![0, -24, 0, 0, 0, 0] := Fr.add (s412 h) (s415 h) (h.add 362 358 361)
lemma s417 (h : OK) : Fr A (G.pl 362) C.Wb ![0, -24, 0, 0, 0, 0] := (s416 h)
lemma s418 (h : G.OK) : G.pl 363 = (cst (C.k0 * iM)) := h.const 363 24 (by rw [iM_eq]; /-> ⊢ G.scal 24 = C.k0 * Numerics.iM -/ rfl)
lemma s419 (h : G.OK) : G.pl 364 = A 0 ^ 4 := pow_step (s217 h) (s217 h) (h.mul 364 189 189)
lemma s420 (h : G.OK) : G.pl 365 = A 0 ^ 8 := pow_step (s419 h) (s419 h) (h.mul 365 364 364)
lemma s421 (h : G.OK) : G.pl 366 = A 0 ^ 16 := pow_step (s420 h) (s420 h) (h.mul 366 365 365)
lemma s422 (h : OK) : Fr A (G.pl 367) (cst (C.k0 * iM)) ![-16, 0, 0, 0, 0, 0] := (Fr.of (s418 h.toOK)).raise (s421 h.toOK) (h.mul 367 363 366) _
lemma s423 (h : OK) : Fr A (G.pl 368) ((cst (C.k0 * iM)) - C.H2) ![-16, 0, 0, 0, 0, 0] := Fr.sub (s422 h) (s190 h) (h.sub 368 367 165)
lemma s424 (h : OK) : Fr A (G.pl 368) C.Wk ![-16, 0, 0, 0, 0, 0] := (s423 h)
lemma s425 (h : G.OK) : G.pl 369 = (cst (kap - C.k0 * iM / (4 * (1 - C.k0)))) := h.const 369 25 (by unfold kap; rw [iM_eq]; /-> ⊢ G.scal 25 = (2 + Numerics.iM) / 4 - C.k0 * Numerics.iM / (4 * (1 - C.k0)) -/ rfl)
lemma s426 (h : G.OK) : G.pl 369 = C.Kp := (s425 h)
lemma s427 (h : G.OK) : G.pl 370 = (cst (1 / 6)) := h.const 370 26 rfl
lemma s428 (h : OK) : Fr A (G.pl 371) ((cst (1 / 6)) * C.q) ![-40, 0, 0, 0, 0, 0] := Fr.mul (Fr.of (s427 h.toOK)) (s195 h) (h.mul 371 370 169) _
lemma s429 (h : OK) : Fr A (G.pl 372) (((cst (1 / 6)) * C.q) * (ofZ C.io)) ![-40, 0, 0, -3, 0, 0] := Fr.mul (s428 h) (s9 h) (h.mul 372 371 10) _
lemma s430 (h : OK) : Fr A (G.pl 373) ((((cst (1 / 6)) * C.q) * (ofZ C.io)) * pii) ![-40, 0, 0, -3, 0, 0] := Fr.mul (s429 h) (Fr.of (s24 h.toOK)) (h.mul 373 372 22) _
lemma s431 (h : OK) : Fr A (G.pl 374) C.Kp ![0, 0, 0, -3, 0, 0] := (Fr.of (s426 h.toOK)).raise (s204 h.toOK) (h.mul 374 369 177) _
lemma s432 (h : OK) : Fr A (G.pl 375) C.Kp ![-40, 0, 0, -3, 0, 0] := (s431 h).raise (s230 h.toOK) (h.mul 375 374 201) _
lemma s433 (h : OK) : Fr A (G.pl 376) (C.Kp - ((((cst (1 / 6)) * C.q) * (ofZ C.io)) * pii)) ![-40, 0, 0, -3, 0, 0] := Fr.sub (s432 h) (s430 h) (h.sub 376 375 373)
lemma s434 (h : OK) : Fr A (G.pl 376) C.Wt ![-40, 0, 0, -3, 0, 0] := (s433 h)
lemma s435 (h : G.OK) : G.pl 377 = (C.Kp * (vZ + vR)) := eq_op (· * ·) (s426 h) (s15 h) (h.mul 377 369 15)
lemma s436 (h : OK) : Fr A (G.pl 378) (C.q * (ofZ C.tau)) ![-40, 0, 0, -3, 0, 0] := Fr.mul (s195 h) (s8 h) (h.mul 378 169 9) _
lemma s437 (h : OK) : Fr A (G.pl 379) ((C.q * (ofZ C.tau)) * pii) ![-40, 0, 0, -3, 0, 0] := Fr.mul (s436 h) (Fr.of (s24 h.toOK)) (h.mul 379 378 22) _
lemma s438 (h : OK) : Fr A (G.pl 380) (C.Kp * (vZ + vR)) ![0, 0, 0, -3, 0, 0] := (Fr.of (s435 h.toOK)).raise (s204 h.toOK) (h.mul 380 377 177) _
lemma s439 (h : OK) : Fr A (G.pl 381) (C.Kp * (vZ + vR)) ![-40, 0, 0, -3, 0, 0] := (s438 h).raise (s230 h.toOK) (h.mul 381 380 201) _
lemma s440 (h : OK) : Fr A (G.pl 382) ((C.Kp * (vZ + vR)) - ((C.q * (ofZ C.tau)) * pii)) ![-40, 0, 0, -3, 0, 0] := Fr.sub (s439 h) (s437 h) (h.sub 382 381 379)
lemma s441 (h : OK) : Fr A (G.pl 382) C.Ws ![-40, 0, 0, -3, 0, 0] := (s440 h)
lemma s442 (h : OK) : Fr A (G.pl 383) (vZ * (ofZ C.Y)) ![0, 0, 0, -3, 0, 0] := Fr.mul (Fr.of (s2 h.toOK)) (s10 h) (h.mul 383 3 11) _
lemma s443 (h : G.OK) : G.pl 384 = (cst (C.z0)) := h.const 384 27 rfl
lemma s444 (h : G.OK) : G.pl 385 = (vZ - (cst (C.z0))) := eq_op (· - ·) (s2 h) (s443 h) (h.sub 385 3 384)
lemma s445 (h : G.OK) : G.pl 387 = ((cst (3)) * (d2 (vZ + (cst (1))))) := eq_op (· * ·) (s139 h) (s344 h) (h.mul 387 121 300)
lemma s446 (h : OK) : Fr A (G.pl 388) (((cst (3)) * (d2 (vZ + (cst (1))))) * (Rec (vZ + (cst (1))))) ![0, 0, 0, -1, 0, 0] := Fr.mul (Fr.of (s445 h.toOK)) (s346 h) (h.mul 388 387 23) _
lemma s447 (h : OK) : Fr A (G.pl 303) (cst (0)) ![0, 0, 0, -1, 0, 0] := (Fr.of (s55 h.toOK)).raise (s202 h.toOK) (h.mul 303 51 24) _
lemma s448 (h : OK) : Fr A (G.pl 389) ((((cst (3)) * (d2 (vZ + (cst (1))))) * (Rec (vZ + (cst (1))))) + (cst (0))) ![0, 0, 0, -1, 0, 0] := Fr.add (s446 h) (s447 h) (h.add 389 388 303)
lemma s449 (h : OK) : Fr A (G.pl 390) ((ofZ C.Y) * ((((cst (3)) * (d2 (vZ + (cst (1))))) * (Rec (vZ + (cst (1))))) + (cst (0)))) ![0, 0, 0, -4, 0, 0] := Fr.mul (s10 h) (s448 h) (h.mul 390 11 389) _
lemma s450 (h : OK) : Fr A (G.pl 386) ((d2 (ofZ C.Y)) + ((ofZ C.Y) * ((((cst (3)) * (d2 (vZ + (cst (1))))) * (Rec (vZ + (cst (1))))) + (cst (0))))) ![0, 0, 0, -3, 0, 0] := (s10 h).der h.atoms (h.der 386 11 2) [(3, 3)] (by exponents)
lemma s451 (h : OK) : Fr A (G.pl 391) ((d2 (ofZ C.Y)) + ((ofZ C.Y) * ((((cst (3)) * (d2 (vZ + (cst (1))))) * (Rec (vZ + (cst (1))))) + (cst (0))))) ![0, 0, 0, -4, 0, 0] := (s450 h).raise (s202 h.toOK) (h.mul 391 386 24) _
lemma s452 (h : OK) : Fr A (G.pl 392) (((d2 (ofZ C.Y)) + ((ofZ C.Y) * ((((cst (3)) * (d2 (vZ + (cst (1))))) * (Rec (vZ + (cst (1))))) + (cst (0))))) - ((ofZ C.Y) * ((((cst (3)) * (d2 (vZ + (cst (1))))) * (Rec (vZ + (cst (1))))) + (cst (0))))) ![0, 0, 0, -4, 0, 0] := Fr.sub (s451 h) (s449 h) (h.sub 392 391 390)
lemma s453 (h : OK) : Fr A (G.pl 392) (d2 (ofZ C.Y)) ![0, 0, 0, -4, 0, 0] := (s452 h).cancel
lemma s454 (h : OK) : Fr A (G.pl 393) ((ofZ C.Y) * (ofZ C.l)) ![0, 0, 0, -5, 0, 0] := Fr.mul (s10 h) (s7 h) (h.mul 393 11 8) _
lemma s455 (h : OK) : Fr A (G.pl 394) (d2 (ofZ C.Y)) ![0, 0, 0, -5, 0, 0] := (s453 h).raise (s202 h.toOK) (h.mul 394 392 24) _
lemma s456 (h : OK) : Fr A (G.pl 395) ((d2 (ofZ C.Y)) + ((ofZ C.Y) * (ofZ C.l))) ![0, 0, 0, -5, 0, 0] := Fr.add (s455 h) (s454 h) (h.add 395 394 393)
lemma s457 (h : OK) : Fr A (G.pl 396) (vZ * ((d2 (ofZ C.Y)) + ((ofZ C.Y) * (ofZ C.l)))) ![0, 0, 0, -5, 0, 0] := Fr.mul (Fr.of (s2 h.toOK)) (s456 h) (h.mul 396 3 395) _
lemma s458 (h : OK) : Fr A (G.pl 397) (ofZ C.Y) ![0, 0, 0, -5, 0, 0] := (s10 h).raise (s203 h.toOK) (h.mul 397 11 176) _
lemma s459 (h : OK) : Fr A (G.pl 398) ((ofZ C.Y) + (vZ * ((d2 (ofZ C.Y)) + ((ofZ C.Y) * (ofZ C.l))))) ![0, 0, 0, -5, 0, 0] := Fr.add (s458 h) (s457 h) (h.add 398 397 396)
lemma s460 (h : G.OK) : G.pl 399 = A 3 ^ 5 := pow_step (s203 h) (s204 h) (h.mul 399 176 177)
lemma s461 (h : OK) : Fr A (G.pl 400) (vZ - (cst (C.z0))) ![0, 0, 0, -5, 0, 0] := (Fr.of (s444 h.toOK)).raise (s460 h.toOK) (h.mul 400 385 399) _
lemma s462 (h : OK) : Fr A (G.pl 401) (((ofZ C.Y) + (vZ * ((d2 (ofZ C.Y)) + ((ofZ C.Y) * (ofZ C.l))))) + (vZ - (cst (C.z0)))) ![0, 0, 0, -5, 0, 0] := Fr.add (s459 h) (s461 h) (h.add 401 398 400)
lemma s463 (h : OK) : Fr A (G.pl 402) ((vZ - (cst (C.z0))) * (((ofZ C.Y) + (vZ * ((d2 (ofZ C.Y)) + ((ofZ C.Y) * (ofZ C.l))))) + (vZ - (cst (C.z0))))) ![0, 0, 0, -5, 0, 0] := Fr.mul (Fr.of (s444 h.toOK)) (s462 h) (h.mul 402 385 401) _
lemma s464 (h : OK) : Fr A (G.pl 403) (vZ * (ofZ C.Y)) ![0, 0, 0, -5, 0, 0] := (s442 h).raise (s203 h.toOK) (h.mul 403 383 176) _
lemma s465 (h : OK) : Fr A (G.pl 404) ((vZ * (ofZ C.Y)) - ((vZ - (cst (C.z0))) * (((ofZ C.Y) + (vZ * ((d2 (ofZ C.Y)) + ((ofZ C.Y) * (ofZ C.l))))) + (vZ - (cst (C.z0)))))) ![0, 0, 0, -5, 0, 0] := Fr.sub (s464 h) (s463 h) (h.sub 404 403 402)
lemma s466 (h : OK) : Fr A (G.pl 405) ((ofZ C.tau) * ((vZ * (ofZ C.Y)) - ((vZ - (cst (C.z0))) * (((ofZ C.Y) + (vZ * ((d2 (ofZ C.Y)) + ((ofZ C.Y) * (ofZ C.l))))) + (vZ - (cst (C.z0))))))) ![0, 0, 0, -8, 0, 0] := Fr.mul (s8 h) (s465 h) (h.mul 405 9 404) _
lemma s467 (h : OK) : Fr A (G.pl 406) ((vZ * (ofZ C.Y)) * (ofZ C.Y)) ![0, 0, 0, -6, 0, 0] := Fr.mul (s442 h) (s10 h) (h.mul 406 383 11) _
lemma s468 (h : OK) : Fr A (G.pl 407) ((vZ * (ofZ C.Y)) * (ofZ C.Y)) ![0, 0, 0, -8, 0, 0] := (s467 h).raise (s203 h.toOK) (h.mul 407 406 176) _
lemma s469 (h : OK) : Fr A (G.pl 408) (((ofZ C.tau) * ((vZ * (ofZ C.Y)) - ((vZ - (cst (C.z0))) * (((ofZ C.Y) + (vZ * ((d2 (ofZ C.Y)) + ((ofZ C.Y) * (ofZ C.l))))) + (vZ - (cst (C.z0))))))) - ((vZ * (ofZ C.Y)) * (ofZ C.Y))) ![0, 0, 0, -8, 0, 0] := Fr.sub (s466 h) (s468 h) (h.sub 408 405 407)
lemma s470 (h : OK) : Fr A (G.pl 408) C.Ric ![0, 0, 0, -8, 0, 0] := (s469 h)
lemma s471 (h : OK) : Fr A (G.pl 409) (cst (1)) ![0, 0, 0, -2, 0, 0] := (Fr.of (s25 h.toOK)).raise (s203 h.toOK) (h.mul 409 23 176) _
lemma s472 (h : OK) : Fr A (G.pl 410) ((cst (1)) - (ofZ C.B)) ![0, 0, 0, -2, 0, 0] := Fr.sub (s471 h) (s11 h) (h.sub 410 409 12)
lemma s473 (h : G.OK) : G.pl 412 = ((cst (2)) * (d2 (vZ + (cst (1))))) := eq_op (· * ·) (s45 h) (s344 h) (h.mul 412 41 300)
lemma s474 (h : OK) : Fr A (G.pl 413) (((cst (2)) * (d2 (vZ + (cst (1))))) * (Rec (vZ + (cst (1))))) ![0, 0, 0, -1, 0, 0] := Fr.mul (Fr.of (s473 h.toOK)) (s346 h) (h.mul 413 412 23) _
lemma s475 (h : OK) : Fr A (G.pl 303) (cst (0)) ![0, 0, 0, -1, 0, 0] := (Fr.of (s55 h.toOK)).raise (s202 h.toOK) (h.mul 303 51 24) _
lemma s476 (h : OK) : Fr A (G.pl 414) ((((cst (2)) * (d2 (vZ + (cst (1))))) * (Rec (vZ + (cst (1))))) + (cst (0))) ![0, 0, 0, -1, 0, 0] := Fr.add (s474 h) (s475 h) (h.add 414 413 303)
lemma s477 (h : OK) : Fr A (G.pl 415) ((ofZ C.B) * ((((cst (2)) * (d2 (vZ + (cst (1))))) * (Rec (vZ + (cst (1))))) + (cst (0)))) ![0, 0, 0, -3, 0, 0] := Fr.mul (s11 h) (s476 h) (h.mul 415 12 414) _
lemma s478 (h : OK) : Fr A (G.pl 411) ((d2 (ofZ C.B)) + ((ofZ C.B) * ((((cst (2)) * (d2 (vZ + (cst (1))))) * (Rec (vZ + (cst (1))))) + (cst (0))))) ![0, 0, 0, -2, 0, 0] := (s11 h).der h.atoms (h.der 411 12 2) [(3, 2)] (by exponents)
lemma s479 (h : OK) : Fr A (G.pl 416) ((d2 (ofZ C.B)) + ((ofZ C.B) * ((((cst (2)) * (d2 (vZ + (cst (1))))) * (Rec (vZ + (cst (1))))) + (cst (0))))) ![0, 0, 0, -3, 0, 0] := (s478 h).raise (s202 h.toOK) (h.mul 416 411 24) _
lemma s480 (h : OK) : Fr A (G.pl 417) (((d2 (ofZ C.B)) + ((ofZ C.B) * ((((cst (2)) * (d2 (vZ + (cst (1))))) * (Rec (vZ + (cst (1))))) + (cst (0))))) - ((ofZ C.B) * ((((cst (2)) * (d2 (vZ + (cst (1))))) * (Rec (vZ + (cst (1))))) + (cst (0))))) ![0, 0, 0, -3, 0, 0] := Fr.sub (s479 h) (s477 h) (h.sub 417 416 415)
lemma s481 (h : OK) : Fr A (G.pl 417) (d2 (ofZ C.B)) ![0, 0, 0, -3, 0, 0] := (s480 h).cancel
lemma s482 (h : OK) : Fr A (G.pl 418) ((ofZ C.B) * (ofZ C.l)) ![0, 0, 0, -4, 0, 0] := Fr.mul (s11 h) (s7 h) (h.mul 418 12 8) _
lemma s483 (h : OK) : Fr A (G.pl 419) (d2 (ofZ C.B)) ![0, 0, 0, -4, 0, 0] := (s481 h).raise (s202 h.toOK) (h.mul 419 417 24) _
lemma s484 (h : OK) : Fr A (G.pl 420) ((d2 (ofZ C.B)) + ((ofZ C.B) * (ofZ C.l))) ![0, 0, 0, -4, 0, 0] := Fr.add (s483 h) (s482 h) (h.add 420 419 418)
lemma s485 (h : OK) : Fr A (G.pl 421) (vZ * ((d2 (ofZ C.B)) + ((ofZ C.B) * (ofZ C.l)))) ![0, 0, 0, -4, 0, 0] := Fr.mul (Fr.of (s2 h.toOK)) (s484 h) (h.mul 421 3 420) _
lemma s486 (h : OK) : Fr A (G.pl 422) ((cst (1)) - (ofZ C.B)) ![0, 0, 0, -4, 0, 0] := (s472 h).raise (s203 h.toOK) (h.mul 422 410 176) _
lemma s487 (h : OK) : Fr A (G.pl 423) (((cst (1)) - (ofZ C.B)) - (vZ * ((d2 (ofZ C.B)) + ((ofZ C.B) * (ofZ C.l))))) ![0, 0, 0, -4, 0, 0] := Fr.sub (s486 h) (s485 h) (h.sub 423 422 421)
lemma s488 (h : OK) : Fr A (G.pl 424) ((ofZ C.io) * (((cst (1)) - (ofZ C.B)) - (vZ * ((d2 (ofZ C.B)) + ((ofZ C.B) * (ofZ C.l)))))) ![0, 0, 0, -7, 0, 0] := Fr.mul (s9 h) (s487 h) (h.mul 424 10 423) _
lemma s489 (h : OK) : Fr A (G.pl 425) (cst (1)) ![0, 0, 0, -7, 0, 0] := (Fr.of (s25 h.toOK)).raise (s390 h.toOK) (h.mul 425 23 340) _
lemma s490 (h : OK) : Fr A (G.pl 426) (((ofZ C.io) * (((cst (1)) - (ofZ C.B)) - (vZ * ((d2 (ofZ C.B)) + ((ofZ C.B) * (ofZ C.l)))))) - (cst (1))) ![0, 0, 0, -7, 0, 0] := Fr.sub (s488 h) (s489 h) (h.sub 426 424 425)
lemma s491 (h : OK) : Fr A (G.pl 426) C.Mean ![0, 0, 0, -7, 0, 0] := (s490 h)
lemma s492 (h : OK) : Fr A (G.pl 427) ((ofZ C.tau) * (vZ + (cst (1)))) ![0, 0, 0, -3, 0, 0] := Fr.mul (s8 h) (Fr.of (s26 h.toOK)) (h.mul 427 9 24) _
lemma s493 (h : G.OK) : G.pl 428 = (cst (1 / 10000)) := h.const 428 28 rfl
lemma s494 (h : OK) : Fr A (G.pl 429) (cst (1 / 10000)) ![0, 0, 0, -3, 0, 0] := (Fr.of (s493 h.toOK)).raise (s204 h.toOK) (h.mul 429 428 177) _
lemma s495 (h : OK) : Fr A (G.pl 430) (((ofZ C.tau) * (vZ + (cst (1)))) - (cst (1 / 10000))) ![0, 0, 0, -3, 0, 0] := Fr.sub (s492 h) (s494 h) (h.sub 430 427 429)
lemma s496 (h : OK) : Fr A (G.pl 430) C.Pt ![0, 0, 0, -3, 0, 0] := (s495 h)
lemma s497 (h : G.OK) : G.pl 176 = ((vZ + (cst (1))) * (vZ + (cst (1)))) := eq_op (· * ·) (s26 h) (s26 h) (h.mul 176 24 24)
lemma s498 (h : OK) : Fr A (G.pl 431) ((ofZ C.io) * ((vZ + (cst (1))) * (vZ + (cst (1))))) ![0, 0, 0, -3, 0, 0] := Fr.mul (s9 h) (Fr.of (s497 h.toOK)) (h.mul 431 10 176) _
lemma s499 (h : OK) : Fr A (G.pl 429) (cst (1 / 10000)) ![0, 0, 0, -3, 0, 0] := (Fr.of (s493 h.toOK)).raise (s204 h.toOK) (h.mul 429 428 177) _
lemma s500 (h : OK) : Fr A (G.pl 432) (((ofZ C.io) * ((vZ + (cst (1))) * (vZ + (cst (1))))) - (cst (1 / 10000))) ![0, 0, 0, -3, 0, 0] := Fr.sub (s498 h) (s499 h) (h.sub 432 431 429)
lemma s501 (h : OK) : Fr A (G.pl 432) C.Pi ![0, 0, 0, -3, 0, 0] := (s500 h)
lemma s502 (h : OK) : Fr A (G.pl 11) C.PY ![0, 0, 0, -3, 0, 0] := (s10 h)
lemma s503 (h : OK) : Fr A (G.pl 12) C.PB ![0, 0, 0, -2, 0, 0] := (s11 h)
lemma s504 (h : OK) : Fr A (G.pl 433) (cst (1 / 10000)) ![-11, 0, 0, 0, 0, 0] := (Fr.of (s493 h.toOK)).raise (s328 h.toOK) (h.mul 433 428 285) _
lemma s505 (h : OK) : Fr A (G.pl 434) ((ofR C.Ph) - (cst (1 / 10000))) ![-11, 0, 0, 0, 0, 0] := Fr.sub (s6 h) (s504 h) (h.sub 434 7 433)
lemma s506 (h : OK) : Fr A (G.pl 434) C.P0 ![-11, 0, 0, 0, 0, 0] := (s505 h)
lemma s507 (h : G.OK) : G.pl 435 = (cst (C.top)) := h.const 435 29 rfl
lemma s508 (h : OK) : Fr A (G.pl 436) (cst (C.top)) ![-11, 0, 0, 0, 0, 0] := (Fr.of (s507 h.toOK)).raise (s328 h.toOK) (h.mul 436 435 285) _
lemma s509 (h : OK) : Fr A (G.pl 437) ((cst (C.top)) - (ofR C.Ph)) ![-11, 0, 0, 0, 0, 0] := Fr.sub (s508 h) (s6 h) (h.sub 437 436 7)
lemma s510 (h : OK) : Fr A (G.pl 437) C.P1 ![-11, 0, 0, 0, 0, 0] := (s509 h)
lemma s511 (h : G.OK) : G.pl 439 = ((cst (11)) * (d0 (vR + (cst (Numerics.LL))))) := eq_op (· * ·) (s56 h) (s237 h) (h.mul 439 52 209)
lemma s512 (h : OK) : Fr A (G.pl 440) (((cst (11)) * (d0 (vR + (cst (Numerics.LL))))) * (Rec (vR + (cst (Numerics.LL))))) ![-1, 0, 0, 0, 0, 0] := Fr.mul (Fr.of (s511 h.toOK)) (s239 h) (h.mul 440 439 23) _
lemma s513 (h : OK) : Fr A (G.pl 212) (cst (0)) ![-1, 0, 0, 0, 0, 0] := (Fr.of (s55 h.toOK)).raise (s216 h.toOK) (h.mul 212 51 14) _
lemma s514 (h : OK) : Fr A (G.pl 441) ((((cst (11)) * (d0 (vR + (cst (Numerics.LL))))) * (Rec (vR + (cst (Numerics.LL))))) + (cst (0))) ![-1, 0, 0, 0, 0, 0] := Fr.add (s512 h) (s513 h) (h.add 441 440 212)
lemma s515 (h : OK) : Fr A (G.pl 442) ((ofR C.Ph) * ((((cst (11)) * (d0 (vR + (cst (Numerics.LL))))) * (Rec (vR + (cst (Numerics.LL))))) + (cst (0)))) ![-12, 0, 0, 0, 0, 0] := Fr.mul (s6 h) (s514 h) (h.mul 442 7 441) _
lemma s516 (h : OK) : Fr A (G.pl 438) ((d0 (ofR C.Ph)) + ((ofR C.Ph) * ((((cst (11)) * (d0 (vR + (cst (Numerics.LL))))) * (Rec (vR + (cst (Numerics.LL))))) + (cst (0))))) ![-11, 0, 0, 0, 0, 0] := (s6 h).der h.atoms (h.der 438 7 0) [(0, 11)] (by exponents)
lemma s517 (h : OK) : Fr A (G.pl 443) ((d0 (ofR C.Ph)) + ((ofR C.Ph) * ((((cst (11)) * (d0 (vR + (cst (Numerics.LL))))) * (Rec (vR + (cst (Numerics.LL))))) + (cst (0))))) ![-12, 0, 0, 0, 0, 0] := (s516 h).raise (s216 h.toOK) (h.mul 443 438 14) _
lemma s518 (h : OK) : Fr A (G.pl 444) (((d0 (ofR C.Ph)) + ((ofR C.Ph) * ((((cst (11)) * (d0 (vR + (cst (Numerics.LL))))) * (Rec (vR + (cst (Numerics.LL))))) + (cst (0))))) - ((ofR C.Ph) * ((((cst (11)) * (d0 (vR + (cst (Numerics.LL))))) * (Rec (vR + (cst (Numerics.LL))))) + (cst (0))))) ![-12, 0, 0, 0, 0, 0] := Fr.sub (s517 h) (s515 h) (h.sub 444 443 442)
lemma s519 (h : OK) : Fr A (G.pl 444) (d0 (ofR C.Ph)) ![-12, 0, 0, 0, 0, 0] := (s518 h).cancel
lemma s520 (h : OK) : Fr A (G.pl 445) ((d0 (ofR C.Ph)) - (ofR C.e)) ![-12, 0, 0, 0, 0, 0] := Fr.sub (s519 h) (s5 h) (h.sub 445 444 6)
lemma s521 (h : OK) : Fr A (G.pl 445) C.P2 ![-12, 0, 0, 0, 0, 0] := (s520 h)
lemma s522 (h : G.OK) : G.pl 446 = ((cst (1 / 10000)) * vR) := eq_op (· * ·) (s493 h) (s0 h) (h.mul 446 428 1)
lemma s523 (h : G.OK) : G.pl 447 = ((ofR EE) - ((cst (1 / 10000)) * vR)) := eq_op (· - ·) (s12 h) (s522 h) (h.sub 447 6 446)
theorem levels (hF : Facts) : Count 2 Numerics.crho := by
  obtain ⟨hn, hd, hg, hp, -⟩ := hF
  --> hn : 0 < Numerics.LL ∧ 0 < Numerics.cz0 ∧ 0 < Numerics.ceps ∧ 0 < Numerics.ck0 ∧ Numerics.ck0 < 1 ∧ Numerics.ctop < (↑(2 + 0) + 1) * Real.pi
  --> hg : ∀ g < Numerics.grids + 1, 0 < Numerics.parts g ∧ Numerics.brk g 0 ≤ 0 ∧ 1 ≤ Numerics.brk g (Numerics.parts g)
  --> hp : ∀ a < 3, ∀ b < 5, Numerics.negatives (Numerics.goal (5 * a + b)) (5 * a + b) = 0
  have h : G.OK := ⟨G_eq, hd⟩
  have sm : ∀ {n f}, G.pl n = f → ContDiff ℝ ∞ f := fun e => e ▸ G.pl_smooth _
  have a : Atoms A := atoms_ok hn.1 hn.2.2.1 (fun i => by fin_cases i; /-> ⊢ ContDiff ℝ ∞ (atoms C Numerics.LL EE ((fun i => i) ⟨0, ⋯⟩)) -/ exacts [sm (s14 h), sm (s16 h), sm (s24 h), sm (s26 h), sm (s43 h), sm (s12 h)])
    (by rw [← (s523 h)]; /-> ⊢ ∀ {p : P3}, 0 ≤ p.1 → 0 ≤ p.2.1 → p.2.1 < 1 → 0 ≤ p.2.2 → 0 ≤ G.pl 447 p -/ exact (node_pos hg hn.1 (n := 447) (hp 2 (by decide) 4 (by decide))))
  replace h : OK := ⟨h, a⟩
  exact Cert.Valid.count (C := C) ⟨hn.2, fun R hR => div_pos (a.pos _ (domR hR) 5) (pow_pos (add_pos hR hn.1) _),
    ⟨(s102 h).sm a,
      (s117 h).sm a,
      (s128 h).sm a,
      (s278 h).sm a,
      (s289 h).sm a,
      (s302 h).sm a⟩,
    ⟨(s4 h).sm a,
      (s5 h).sm a,
      (s6 h).sm a⟩,
    ⟨(s7 h).sm a,
      (s8 h).sm a,
      (s9 h).sm a,
      (s10 h).sm a,
      (s11 h).sm a⟩,
    ⟨(s410 h).pos a (node_pos hg hn.1 (n := 356) (hp 0 (by decide) 0 (by decide))),
      (s417 h).pos a (node_pos hg hn.1 (n := 362) (hp 0 (by decide) 1 (by decide))),
      (s424 h).pos a (node_pos hg hn.1 (n := 368) (hp 0 (by decide) 2 (by decide))),
      (s434 h).pos a (node_pos hg hn.1 (n := 376) (hp 0 (by decide) 3 (by decide))),
      (s441 h).pos a (node_pos hg hn.1 (n := 382) (hp 0 (by decide) 4 (by decide)))⟩,
    ⟨(s470 h).pos a (node_pos hg hn.1 (n := 408) (hp 1 (by decide) 0 (by decide))),
      (s491 h).pos a (node_pos hg hn.1 (n := 426) (hp 1 (by decide) 1 (by decide))),
      (s496 h).pos a (node_pos hg hn.1 (n := 430) (hp 1 (by decide) 2 (by decide))),
      (s501 h).pos a (node_pos hg hn.1 (n := 432) (hp 1 (by decide) 3 (by decide))),
      (s502 h).pos a (node_pos hg hn.1 (n := 11) (hp 1 (by decide) 4 (by decide))),
      (s503 h).pos a (node_pos hg hn.1 (n := 12) (hp 2 (by decide) 0 (by decide)))⟩,
    ⟨(s506 h).pos a (node_pos hg hn.1 (n := 434) (hp 2 (by decide) 1 (by decide))),
      (s510 h).pos a (node_pos hg hn.1 (n := 437) (hp 2 (by decide) 2 (by decide))),
      (s521 h).pos a (node_pos hg hn.1 (n := 445) (hp 2 (by decide) 3 (by decide)))⟩⟩

end Mu
end

/-! ## Polynomials in two variables, as tables of coefficients -/
noncomputable section
open Finset
namespace Mu

abbrev Tab := ℕ → ℕ → ℝ
def ev (K J : ℕ) (c : Tab) (X Y : ℝ) : ℝ := ∑ j ∈ range J, ∑ i ∈ range (K - j), c i j * X ^ i * Y ^ j
def dpow (i p : ℕ) (X : ℝ) : ℝ := i.descFactorial p * X ^ (i - p)
def evD (K J : ℕ) (c : Tab) (p q : ℕ) (X Y : ℝ) : ℝ :=
  ∑ j ∈ range J, ∑ i ∈ range (K - j), c i j * dpow i p X * dpow j q Y
lemma evD_zero (K J c) : evD K J c 0 0 = ev K J c := by ext; /-> x✝¹ x✝ : ℝ  ⊢ evD K J c 0 0 x✝¹ x✝ = ev K J c x✝¹ x✝ -/ simp [evD, ev, dpow]
lemma dpow_deriv {X : ℝ → ℝ} {X' t} (h : HasDerivAt X X' t) (i p) :
    HasDerivAt (fun t => dpow i p (X t)) (dpow i (p + 1) (X t) * X') t := by
  refine ((h.fun_pow (i - p)).const_mul _).congr_deriv ?_
  --> ⊢ ↑(i.descFactorial p) * (↑(i - p) * X t ^ (i - p - 1) * X') = dpow i (p + 1) (X t) * X'
  simp only [dpow, Nat.descFactorial_succ, Nat.cast_mul, Nat.sub_sub]; /-> ⊢ ↑(i.descFactorial p) * (↑(i - p) * X t ^ (i - (p + 1)) * X') = ↑(i - p) * ↑(i.descFactorial p) * X t ^ (i - (p + 1)) * X' -/ ring
lemma evD_deriv {X Y : ℝ → ℝ} {X' Y' t} (h : HasDerivAt X X' t) (h2 : HasDerivAt Y Y' t) (K J c p q) :
    HasDerivAt (fun t => evD K J c p q (X t) (Y t))
      (evD K J c (p + 1) q (X t) (Y t) * X' + evD K J c p (q + 1) (X t) (Y t) * Y') t := by
  simp only [evD, sum_mul, ← sum_add_distrib]
  --> ⊢ HasDerivAt (fun t => ∑ j ∈ range J, ∑ i ∈ range (K - j), c i j * dpow i p (X t) * dpow j q (Y t)) (∑ x ∈ range J, ∑ x_1 ∈ range (K - x), (c x_1 x * dpow x_1 (p + 1) (X t) * dpow x q (Y t) * X' + c x_1 x * dpow x_1 p (X t) * dpow x (q + 1) (Y t) * Y')) t
  exact .fun_sum fun j _ => .fun_sum fun i _ =>
    (((dpow_deriv h i p).const_mul _).fun_mul (dpow_deriv h2 j q)).congr_deriv (by ring)
def flp (c : Tab) : Tab := fun i j => if j % 2 = 0 then -c i j else c i j
lemma flp_eq (c i j) : flp c i j = -(-1) ^ j * c i j := by
  rw [flp, neg_one_pow_eq_pow_mod_two]; /-> ⊢ (if j % 2 = 0 then -c i j else c i j) = -(-1) ^ (j % 2) * c i j -/ rcases Nat.mod_two_eq_zero_or_one j with h | h <;> simp [h]
lemma flp_flp (c) : flp (flp c) = c := by ext i j; simp only [flp]; /-> i j : ℕ  ⊢ (if j % 2 = 0 then -if j % 2 = 0 then -c i j else c i j else if j % 2 = 0 then -c i j else c i j) = c i j -/ split_ifs <;> simp
lemma evD_neg (K J c p q X Y) : evD K J c p q X (-Y) = -(-1) ^ q * evD K J (flp c) p q X Y := by
  simp only [evD, mul_sum, flp_eq]
  --> ⊢ ∑ j ∈ range J, ∑ i ∈ range (K - j), c i j * dpow i p X * dpow j q (-Y) = ∑ x ∈ range J, ∑ i ∈ range (K - x), -(-1) ^ q * (-(-1) ^ x * c i x * dpow i p X * dpow x q Y)
  refine sum_congr rfl fun j _ => sum_congr rfl fun i _ => ?_
  --> j : ℕ;  x✝¹ : j ∈ range J;  i : ℕ;  x✝ : i ∈ range (K - j)
  --> ⊢ c i j * dpow i p X * dpow j q (-Y) = -(-1) ^ q * (-(-1) ^ j * c i j * dpow i p X * dpow j q Y)
  rcases lt_or_ge j q with h | h
  --> h : j < q
  · simp [dpow, Nat.descFactorial_of_lt h]
  --> h : q ≤ j
  obtain ⟨k, rfl⟩ := Nat.exists_eq_add_of_le h
  --> k : ℕ;  x✝¹ : q + k ∈ range J;  x✝ : i ∈ range (K - (q + k));  h : q ≤ q + k
  --> ⊢ c i (q + k) * dpow i p X * dpow (q + k) q (-Y) = -(-1) ^ q * (-(-1) ^ (q + k) * c i (q + k) * dpow i p X * dpow (q + k) q Y)
  simp only [dpow, Nat.add_sub_cancel_left, pow_add, neg_pow Y]
  --> ⊢ c i (q + k) * (↑(i.descFactorial p) * X ^ (i - p)) * (↑((q + k).descFactorial q) * ((-1) ^ k * Y ^ k)) = -(-1) ^ q * (-((-1) ^ q * (-1) ^ k) * c i (q + k) * (↑(i.descFactorial p) * X ^ (i - p)) * (↑((q + k).descFactorial q) * Y ^ k))
  rcases neg_one_pow_eq_or ℝ q with h | h <;> rw [h] <;> ring

def Supp (K J : ℕ) (c : Tab) : Prop := ∀ i j, ¬(j < J ∧ i + j < K) → c i j = 0
lemma Supp.flp {K J c} (h : Supp K J c) : Supp K J (flp c) := fun i j k => by simp [Mu.flp, h i j k]
lemma Supp.hasSum {K J c} (h : Supp K J c) (A B : ℕ → ℝ) :
    HasSum (fun p : ℕ × ℕ => c p.1 p.2 * A p.1 * B p.2) (∑ j ∈ range J, ∑ i ∈ range (K - j), c i j * A i * B j) := by
  rw [← sum_finset_product_right' ((range K ×ˢ range J).filter fun p => p.1 + p.2 < K) _ _
    (by intro p; simp only [mem_filter, mem_product, mem_range]; /-> p : ℕ × ℕ  ⊢ (p.1 < K ∧ p.2 < J) ∧ p.1 + p.2 < K ↔ p.2 < J ∧ p.1 < K - p.2 -/ omega)]
  --> ⊢ HasSum … (∑ p ∈ range K ×ˢ range J with p.1 + p.2 < K, c p.1 p.2 * A p.1 * B p.2)
  refine hasSum_sum_of_ne_finset_zero fun p hp => ?_
  --> p : ℕ × ℕ;  hp : p ∉ {p ∈ range K ×ˢ range J | p.1 + p.2 < K}  ⊢ c p.1 p.2 * A p.1 * B p.2 = 0
  simp only [mem_filter, mem_product, mem_range] at hp
  --> hp : ¬((p.1 < K ∧ p.2 < J) ∧ p.1 + p.2 < K)
  rw [h _ _ (by omega)]; /-> ⊢ 0 * A p.1 * B p.2 = 0 -/ simp
def Rep (K J : ℕ) (X Y : ℝ) (c : Tab) (v : ℝ) : Prop := Supp K J c ∧ ev K J c X Y = v
section
variable {K J K' J' : ℕ} {X Y v w : ℝ} {c d : Tab}
lemma Rep.add (h : Rep K J X Y c v) (k : Rep K J X Y d w) : Rep K J X Y (fun i j => c i j + d i j) (v + w) :=
  ⟨fun i j e => by simp [h.1 i j e, k.1 i j e], by simp only [← h.2, ← k.2, ev, add_mul, sum_add_distrib]⟩
lemma Rep.smul (h : Rep K J X Y c v) (a : ℝ) : Rep K J X Y (fun i j => a * c i j) (a * v) :=
  ⟨fun i j e => by simp [h.1 i j e], by simp only [← h.2, ev, mul_sum, mul_assoc]⟩
lemma Rep.congr (h : Rep K J X Y c v) (h1 : ∀ i j, c i j = d i j) (h2 : v = w) : Rep K J X Y d w := by
  rwa [← h2, ← funext₂ h1]
lemma Rep.eq (h : Rep K J X Y c v) (h1 : ∀ i j, j < J ∧ i + j < K → d i j = c i j) : ev K J d X Y = v := by
  rw [← h.2]
  --> ⊢ ev K J d X Y = ev K J c X Y
  refine sum_congr rfl fun j hj => sum_congr rfl fun i hi => ?_
  --> j : ℕ;  hj : j ∈ range J;  i : ℕ;  hi : i ∈ range (K - j)
  --> ⊢ d i j * X ^ i * Y ^ j = c i j * X ^ i * Y ^ j
  rw [mem_range] at hi hj; /-> hj : j < J;  hi : i < K - j -/ rw [h1 i j (by omega)]
def shf (c : Tab) (a b : ℕ) : Tab := fun i j => if a ≤ i ∧ b ≤ j then c (i - a) (j - b) else 0
lemma rep_shf (h : Supp K J c) (a b) (hd : K + a + b ≤ K' ∧ J + b ≤ J' ∨ Supp K' J' (shf c a b)) :
    Rep K' J' X Y (shf c a b) (X ^ a * Y ^ b * ev K J c X Y) := by
  have hs : Supp K' J' (shf c a b) := hd.elim (fun hd i j e => ite_eq_right_iff.2 fun _ => h _ _ (by omega)) id
  refine ⟨hs, (hs.hasSum _ _).unique ?_⟩
  --> ⊢ HasSum (fun p => shf c a b p.1 p.2 * X ^ p.1 * Y ^ p.2) (X ^ a * Y ^ b * ev K J c X Y)
  rw [← (add_left_injective (a, b)).hasSum_iff]
  --> ⊢ HasSum ((fun p => shf c a b p.1 p.2 * X ^ p.1 * Y ^ p.2) ∘ fun x => x + (a, b)) (X ^ a * Y ^ b * ev K J c X Y)
  · refine ((h.hasSum (X ^ ·) (Y ^ ·)).mul_left (X ^ a * Y ^ b)).congr_fun fun p => ?_
    --> p : ℕ × ℕ  ⊢ … p = X ^ a * Y ^ b * (c p.1 p.2 * X ^ p.1 * Y ^ p.2)
    simp [shf]; /-> ⊢ c p.1 p.2 * X ^ (p.1 + a) * Y ^ (p.2 + b) = X ^ a * Y ^ b * (c p.1 p.2 * X ^ p.1 * Y ^ p.2) -/ ring
  --> ⊢ ∀ x ∉ Set.range fun x => x + (a, b), shf c a b x.1 x.2 * X ^ x.1 * Y ^ x.2 = 0
  · intro p hp
    --> p : ℕ × ℕ;  hp : p ∉ Set.range fun x => x + (a, b)  ⊢ shf c a b p.1 p.2 * X ^ p.1 * Y ^ p.2 = 0
    rw [shf, if_neg fun e => hp ⟨(p.1 - a, p.2 - b), by ext <;> simp <;> omega⟩]; /-> ⊢ 0 * X ^ p.1 * Y ^ p.2 = 0 -/ simp
def rise (i p : ℕ) : ℕ := ∏ l ∈ range p, (i + l + 1)
lemma rise_eq (i p) : rise i p = (i + p).descFactorial p := by
  induction p with
  --> ⊢ rise i 0 = (i + 0).descFactorial 0
  | zero => simp [rise]
  --> ih : rise i p = (i + p).descFactorial p  ⊢ rise i (p + 1) = (i + (p + 1)).descFactorial (p + 1)
  | succ p ih => rw [← add_assoc, Nat.succ_descFactorial_succ, ← ih, rise, prod_range_succ, mul_comm, rise]
def tm (c : Tab) (i j a b p q : ℕ) : ℝ :=
  if a ≤ i ∧ b ≤ j then ((rise (i - a) p * rise (j - b) q : ℕ) : ℝ) * c (i - a + p) (j - b + q) else 0
def tv (K J : ℕ) (c : Tab) (X Y : ℝ) (a b p q : ℕ) : ℝ := X ^ a * Y ^ b * evD K J c p q X Y
lemma rep_tm (h : Supp K J c) (a b p q) (hd : a + b ≤ p + q + 3 ∧ b ≤ q + 2) :
    Rep (K + 3) (J + 2) X Y (fun i j => tm c i j a b p q) (tv K J c X Y a b p q) := by
  have hs : Supp K J fun i j => ((rise i p * rise j q : ℕ) : ℝ) * c (i + p) (j + q) := fun i j e =>
    mul_eq_zero_of_right _ (h _ _ (by omega))
  refine (rep_shf hs a b (.inr fun i j e => ite_eq_right_iff.2 fun _ => mul_eq_zero_of_right _ (h _ _ (by omega)))).congr
    (fun _ _ => rfl) (congrArg _ (HasSum.unique ?_ (h.hasSum (dpow · p X) (dpow · q Y))))
  --> ⊢ HasSum (fun p_1 => c p_1.1 p_1.2 * dpow p_1.1 p X * dpow p_1.2 q Y) (ev K J (fun i j => ↑(rise i p * rise j q) * c (i + p) (j + q)) X Y)
  rw [← (add_left_injective (p, q)).hasSum_iff]
  --> ⊢ HasSum (… ∘ fun x => x + (p, q)) …
  · refine (hs.hasSum (X ^ ·) (Y ^ ·)).congr_fun fun p => ?_
    --> hd : a + b ≤ p✝ + q + 3 ∧ b ≤ q + 2
    --> hs : Supp K J fun i j => ↑(rise i p✝ * rise j q) * c (i + p✝) (j + q);  p : ℕ × ℕ
    --> ⊢ ((fun p => c p.1 p.2 * dpow p.1 p✝ X * dpow p.2 q Y) ∘ fun x => x + (p✝, q)) p = ↑(rise p.1 p✝ * rise p.2 q) * c (p.1 + p✝) (p.2 + q) * X ^ p.1 * Y ^ p.2
    simp [dpow, rise_eq]; /-> ⊢ c (p.1 + p✝) (p.2 + q) * (↑((p.1 + p✝).descFactorial p✝) * X ^ p.1) * (↑((p.2 + q).descFactorial q) * Y ^ p.2) = ↑((p.1 + p✝).descFactorial p✝) * ↑((p.2 + q).descFactorial q) * c (p.1 + p✝) (p.2 + q) * X ^ p.1 * Y ^ p.2 -/ ring
  --> ⊢ ∀ x ∉ Set.range fun x => x + (p, q), c x.1 x.2 * dpow x.1 p X * dpow x.2 q Y = 0
  · intro r hp
    --> r : ℕ × ℕ;  hp : r ∉ Set.range fun x => x + (p, q)  ⊢ c r.1 r.2 * dpow r.1 p X * dpow r.2 q Y = 0
    have : r.1 < p ∨ r.2 < q := by
      by_contra e; /-> e : ¬(r.1 < p ∨ r.2 < q)  ⊢ False -/ exact hp ⟨(r.1 - p, r.2 - q), by ext <;> simp <;> omega⟩
    rcases this with e | e <;> simp [dpow, Nat.descFactorial_of_lt e]
end

def opB (iM cc : ℝ) (f g : ℕ → ℕ → ℕ → ℕ → ℝ) : ℝ :=
  ((1) / (1 * cc * cc)) * f 1 0 0 0
  + ((-1) / (4)) * f 1 2 0 0
  + ((1 * cc - 2) / (1 * cc * cc)) * f 2 0 0 0
  + ((1 * cc * cc - 4 * cc + 4) / (4 * cc * cc)) * f 3 0 0 0

def opT (iM cc : ℝ) (f g : ℕ → ℕ → ℕ → ℕ → ℝ) : ℝ :=
  ((-3 * iM) / (1 * cc * cc)) * f 0 0 1 0
  + ((-5 * iM * cc + 10 * iM) / (2 * cc * cc)) * f 0 1 0 1
  + ((-2 * iM) / (1 * cc * cc)) * f 0 1 1 1
  + ((-1 * iM * cc + 2 * iM) / (1 * cc * cc)) * f 0 2 0 2
  + ((1 * iM) / (4)) * f 0 2 1 0
  + ((-1 * iM * cc + 2 * iM) / (8)) * f 0 3 0 1
  + ((-1 * iM) / (2)) * f 0 3 1 1
  + ((-1 * iM * cc + 2 * iM) / (4)) * f 0 4 0 2
  + ((-1 * iM - 1) / (1 * cc)) * f 1 0 0 1
  + ((-1 * iM) / (1 * cc * cc)) * f 1 0 0 2
  + ((-11 * iM * cc + 22 * iM) / (2 * cc * cc)) * f 1 0 1 0
  + ((-1 * iM) / (1 * cc * cc)) * f 1 0 2 0
  + ((-1 * iM * cc * cc + 24 * iM * cc - 24 * iM + 4 * cc * cc) / (2 * cc * cc)) * f 1 1 0 1
  + ((-4 * iM * cc + 8 * iM) / (1 * cc * cc)) * f 1 1 1 1
  + ((-1 * iM * cc - 1 * cc) / (4)) * f 1 2 0 1
  + ((-5 * iM * cc * cc + 20 * iM * cc - 20 * iM) / (4 * cc * cc)) * f 1 2 0 2
  + ((-1 * iM * cc + 2 * iM) / (8)) * f 1 2 1 0
  + ((-1 * iM) / (4)) * f 1 2 2 0
  + ((1 * iM * cc - 1 * iM) / (2)) * f 1 3 0 1
  + ((-1 * iM * cc + 2 * iM) / (2)) * f 1 3 1 1
  + ((1 * iM * cc - 1 * iM) / (4)) * f 1 4 0 2
  + ((-1 * iM * cc + 2 * iM - 1 * cc + 2) / (2 * cc)) * f 2 0 0 1
  + ((-1 * iM * cc + 2 * iM) / (1 * cc * cc)) * f 2 0 0 2
  + ((-9 * iM * cc * cc + 60 * iM * cc - 60 * iM + 2 * cc * cc) / (4 * cc * cc)) * f 2 0 1 0
  + ((-2 * iM * cc + 4 * iM) / (1 * cc * cc)) * f 2 0 2 0
  + ((-1 * iM * cc * cc * cc + 38 * iM * cc * cc - 108 * iM * cc + 72 * iM - 2 * cc * cc * cc + 4 * cc * cc) / (8 * cc * cc)) * f 2 1 0 1
  + ((-1 * iM * cc - 1 * cc) / (4)) * f 2 1 1 0
  + ((-5 * iM * cc * cc + 24 * iM * cc - 24 * iM - 2 * cc * cc) / (2 * cc * cc)) * f 2 1 1 1
  + ((-1 * iM * cc * cc * cc + 10 * iM * cc * cc - 24 * iM * cc + 16 * iM - 2 * cc * cc * cc + 4 * cc * cc) / (4 * cc * cc)) * f 2 2 0 2
  + ((1 * iM * cc - 1 * iM) / (2)) * f 2 2 1 0
  + ((-1 * iM * cc + 2 * iM) / (4)) * f 2 2 2 0
  + ((1 * iM * cc - 1 * iM) / (2)) * f 2 3 1 1
  + ((-1 * iM * cc * cc + 4 * iM * cc - 4 * iM - 2 * cc * cc) / (4 * cc * cc)) * f 3 0 0 2
  + ((-1 * iM * cc * cc * cc + 38 * iM * cc * cc - 108 * iM * cc + 72 * iM - 2 * cc * cc * cc + 4 * cc * cc) / (8 * cc * cc)) * f 3 0 1 0
  + ((-5 * iM * cc * cc + 24 * iM * cc - 24 * iM - 2 * cc * cc) / (4 * cc * cc)) * f 3 0 2 0
  + ((1 * iM * cc * cc * cc - 5 * iM * cc * cc + 8 * iM * cc - 4 * iM + 2 * cc * cc * cc - 2 * cc * cc) / (2 * cc * cc)) * f 3 1 0 1
  + ((-1 * iM * cc * cc * cc + 10 * iM * cc * cc - 24 * iM * cc + 16 * iM - 2 * cc * cc * cc + 4 * cc * cc) / (2 * cc * cc)) * f 3 1 1 1
  + ((1 * iM * cc * cc * cc - 5 * iM * cc * cc + 8 * iM * cc - 4 * iM + 2 * cc * cc * cc - 2 * cc * cc) / (4 * cc * cc)) * f 3 2 0 2
  + ((1 * iM * cc - 1 * iM) / (4)) * f 3 2 2 0
  + ((1 * iM * cc * cc * cc - 5 * iM * cc * cc + 8 * iM * cc - 4 * iM + 2 * cc * cc * cc - 2 * cc * cc) / (2 * cc * cc)) * f 4 0 1 0
  + ((-1 * iM * cc * cc * cc + 10 * iM * cc * cc - 24 * iM * cc + 16 * iM - 2 * cc * cc * cc + 4 * cc * cc) / (4 * cc * cc)) * f 4 0 2 0
  + ((1 * iM * cc * cc * cc - 5 * iM * cc * cc + 8 * iM * cc - 4 * iM + 2 * cc * cc * cc - 2 * cc * cc) / (2 * cc * cc)) * f 4 1 1 1
  + ((1 * iM * cc * cc * cc - 5 * iM * cc * cc + 8 * iM * cc - 4 * iM + 2 * cc * cc * cc - 2 * cc * cc) / (4 * cc * cc)) * f 5 0 2 0
  + ((1 * iM) / (1 * cc * cc)) * g 0 0 1 0
  + ((1 * iM * cc - 2 * iM) / (2 * cc * cc)) * g 0 1 0 1
  + ((-1 * iM) / (4)) * g 0 2 1 0
  + ((-1 * iM * cc + 2 * iM) / (8)) * g 0 3 0 1
  + ((-1) / (1 * cc)) * g 1 0 0 1
  + ((3 * iM * cc - 6 * iM) / (2 * cc * cc)) * g 1 0 1 0
  + ((1 * iM * cc * cc - 4 * iM * cc + 4 * iM + 2 * cc * cc) / (2 * cc * cc)) * g 1 1 0 1
  + ((-1 * cc) / (4)) * g 1 2 0 1
  + ((-1 * iM * cc + 2 * iM) / (8)) * g 1 2 1 0
  + ((-1 * cc + 2) / (2 * cc)) * g 2 0 0 1
  + ((3 * iM * cc * cc - 12 * iM * cc + 12 * iM + 2 * cc * cc) / (4 * cc * cc)) * g 2 0 1 0
  + ((1 * iM * cc * cc * cc - 6 * iM * cc * cc + 12 * iM * cc - 8 * iM + 2 * cc * cc * cc - 4 * cc * cc) / (8 * cc * cc)) * g 2 1 0 1
  + ((-1 * cc) / (4)) * g 2 1 1 0
  + ((1 * iM * cc * cc * cc - 6 * iM * cc * cc + 12 * iM * cc - 8 * iM + 2 * cc * cc * cc - 4 * cc * cc) / (8 * cc * cc)) * g 3 0 1 0

def opV (iM cc : ℝ) (f g : ℕ → ℕ → ℕ → ℕ → ℝ) : ℝ :=
  ((1) / (1 * cc * cc)) * f 0 0 0 0
  + ((-1) / (4)) * f 0 2 0 0
  + ((-1 * cc - 2) / (1 * cc * cc)) * f 1 0 0 0
  + ((-3 * cc * cc + 4 * cc + 4) / (4 * cc * cc)) * f 2 0 0 0

def opU (iM cc : ℝ) (f g : ℕ → ℕ → ℕ → ℕ → ℝ) : ℝ :=
  ((-3 * iM * cc + 6 * iM) / (2 * cc * cc)) * f 0 0 0 0
  + ((-1 * iM * cc + 2 * iM) / (1 * cc * cc)) * f 0 1 0 1
  + ((3 * iM * cc - 6 * iM) / (8)) * f 0 2 0 0
  + ((-1 * iM) / (2)) * f 0 2 1 0
  + ((-1 * iM * cc + 2 * iM) / (2)) * f 0 3 0 1
  + ((12 * iM * cc - 12 * iM + 3 * cc * cc) / (2 * cc * cc)) * f 1 0 0 0
  + ((-1 * iM * cc + 2 * iM) / (1 * cc * cc)) * f 1 0 1 0
  + ((-1 * iM * cc - 1 * cc) / (4)) * f 1 1 0 0
  + ((-2 * iM * cc * cc + 6 * iM * cc - 6 * iM - 1 * cc * cc) / (1 * cc * cc)) * f 1 1 0 1
  + ((-1 * iM * cc + 2 * iM) / (2)) * f 1 2 1 0
  + ((1 * iM * cc - 1 * iM) / (2)) * f 1 3 0 1
  + ((3 * iM * cc * cc * cc + 6 * iM * cc * cc - 36 * iM * cc + 24 * iM + 6 * cc * cc * cc - 12 * cc * cc) / (8 * cc * cc)) * f 2 0 0 0
  + ((-3 * iM * cc * cc + 12 * iM * cc - 12 * iM - 2 * cc * cc) / (2 * cc * cc)) * f 2 0 1 0
  + ((-1 * iM * cc * cc * cc + 8 * iM * cc * cc - 18 * iM * cc + 12 * iM - 2 * cc * cc * cc + 4 * cc * cc) / (2 * cc * cc)) * f 2 1 0 1
  + ((1 * iM * cc - 1 * iM) / (2)) * f 2 2 1 0
  + ((-1 * iM * cc * cc * cc + 8 * iM * cc * cc - 18 * iM * cc + 12 * iM - 2 * cc * cc * cc + 4 * cc * cc) / (2 * cc * cc)) * f 3 0 1 0
  + ((1 * iM * cc * cc * cc - 5 * iM * cc * cc + 8 * iM * cc - 4 * iM + 2 * cc * cc * cc - 2 * cc * cc) / (2 * cc * cc)) * f 3 1 0 1
  + ((1 * iM * cc * cc * cc - 5 * iM * cc * cc + 8 * iM * cc - 4 * iM + 2 * cc * cc * cc - 2 * cc * cc) / (2 * cc * cc)) * f 4 0 1 0
  + ((1 * iM * cc - 2 * iM) / (2 * cc * cc)) * g 0 0 0 0
  + ((-1 * iM * cc + 2 * iM) / (8)) * g 0 2 0 0
  + ((1 * iM * cc * cc - 4 * iM * cc + 4 * iM + 1 * cc * cc) / (2 * cc * cc)) * g 1 0 0 0
  + ((-1 * cc) / (4)) * g 1 1 0 0
  + ((1 * iM * cc * cc * cc - 6 * iM * cc * cc + 12 * iM * cc - 8 * iM + 2 * cc * cc * cc - 4 * cc * cc) / (8 * cc * cc)) * g 2 0 0 0

def opW (iM cc : ℝ) (f g : ℕ → ℕ → ℕ → ℕ → ℝ) : ℝ :=
  ((-1 * iM * cc + 2 * iM) / (4)) * f 0 2 0 0
  + ((-1 * iM * cc * cc + 2 * iM * cc - 2 * iM - 1 * cc * cc) / (2 * cc * cc)) * f 1 0 0 0
  + ((1 * iM * cc - 1 * iM) / (4)) * f 1 2 0 0
  + ((-1 * iM * cc * cc * cc + 6 * iM * cc * cc - 12 * iM * cc + 8 * iM - 2 * cc * cc * cc + 4 * cc * cc) / (4 * cc * cc)) * f 2 0 0 0
  + ((1 * iM * cc * cc * cc - 5 * iM * cc * cc + 8 * iM * cc - 4 * iM + 2 * cc * cc * cc - 2 * cc * cc) / (4 * cc * cc)) * f 3 0 0 0

def opQ (iM cc a lam : ℝ) (p : ℕ) (f g : ℕ → ℕ → ℕ → ℕ → ℝ) : ℝ :=
  if p = 3 then opB iM cc f g else if p = 0 then opT iM cc f g else
  if p = 1 then opV iM cc f g + a * opU iM cc f g else a * a * opW iM cc f g - lam * opB iM cc f g
lemma rep_opQ {K J c} (h : Supp K J c) (iM cc a lam p X Y) :
    Rep (K + 3) (J + 2) X Y (fun i j => opQ iM cc a lam p (tm c i j) (tm (flp c) i j))
      (opQ iM cc a lam p (tv K J c X Y) (tv K J (flp c) X Y)) := by
  have h1 := rep_tm (X := X) (Y := Y) h
  --> h1 : ∀ (a b p q : ℕ), a + b ≤ p + q + 3 ∧ b ≤ q + 2 → Rep (K + 3) (J + 2) X Y (fun i j => tm c i j a b p q) (tv K J c X Y a b p q)
  have h2 := rep_tm (X := X) (Y := Y) h.flp
  --> h2 : ∀ (a b p q : ℕ), a + b ≤ p + q + 3 ∧ b ≤ q + 2 → Rep (K + 3) (J + 2) X Y (fun i j => tm (flp c) i j a b p q) (tv K J (flp c) X Y a b p q)
  simp only [opQ, sub_eq_add_neg, ← neg_mul]
  split_ifs <;> simp only [opB, opT, opV, opU, opW] <;>
    repeat' first | (with_reducible apply Rep.add) | (with_reducible apply Rep.smul) | ((with_reducible apply h1); decide) | ((with_reducible apply h2); decide)

def sg (cc X : ℝ) : ℝ := 1 / cc + (1 / 2 - 1 / cc) * X
def Gam (cc : ℝ) (f : ℝ → ℝ → ℝ) (X Y : ℝ) : ℝ :=
  (sg cc X + Y / 2) ^ 2 * f X Y - (sg cc X ^ 2 + Y ^ 2 / 4 - X ^ 2 / 2) * f X (-Y)
def gram (cc : ℝ) (c : Tab) : Tab := fun i j =>
  1 / cc * shf c 0 1 i j + (1 / 2 - 1 / cc) * shf c 1 1 i j + (if j % 2 = 0 then 0.5 * shf c 2 0 i j else
    2 * (1 / cc) * (1 / cc) * shf c 0 0 i j + 4 * (1 / cc) * (1 / 2 - 1 / cc) * shf c 1 0 i j
      + (2 * (1 / 2 - 1 / cc) * (1 / 2 - 1 / cc) - 0.5) * shf c 2 0 i j + 0.5 * shf c 0 2 i j)
lemma ev_gram {K J c} (h : Supp K J c) (cc X Y) : ev (K + 2) (J + 2) (gram cc c) X Y = Gam cc (ev K J c) X Y := by
  have f := fun a b (e : a + b ≤ 2) k => (rep_shf (K' := K + 2) (J' := J + 2) (X := X) (Y := Y) h a b (.inl (by omega))).smul k
  --> f : ∀ (a b : ℕ), a + b ≤ 2 → ∀ (k : ℝ), Rep (K + 2) (J + 2) X Y (fun i j => k * shf c a b i j) (k * (X ^ a * Y ^ b * ev K J c X Y))
  have g := fun a b (e : a + b ≤ 2) k =>
    (f a b e k).add ((rep_shf (K' := K + 2) (J' := J + 2) (X := X) (Y := Y) h.flp a b (.inl (by omega))).smul k)
  --> g : ∀ (a b : ℕ), a + b ≤ 2 → ∀ (k : ℝ), Rep (K + 2) (J + 2) X Y (fun i j => k * shf c a b i j + k * shf (flp c) a b i j) (k * (X ^ a * Y ^ b * ev K J c X Y) + k * (X ^ a * Y ^ b * ev K J (flp c) X Y))
  refine (((((((((f 0 1 (by omega) (1 / cc)).add (f 1 1 (by omega) (1 / 2 - 1 / cc))).add (f 2 0 (by omega) (1 / 2))).add
    (g 0 0 (by omega) ((1 / cc) ^ 2))).add (g 1 0 (by omega) (2 / cc * (1 / 2 - 1 / cc)))).add
    (g 2 0 (by omega) ((1 / 2 - 1 / cc) ^ 2 - 1 / 2))).add (g 0 2 (by omega) (1 / 4))).eq fun i j _ => ?_)).trans ?_
  --> i j : ℕ;  x✝ : j < J + 2 ∧ i + j < K + 2  ⊢ (long)
  · have e : ∀ a b, b % 2 = 0 → shf (flp c) a b i j = flp (shf c a b) i j := fun a b hb => by
      --> a b : ℕ;  hb : b % 2 = 0  ⊢ shf (flp c) a b i j = flp (shf c a b) i j
      simp only [shf, flp]; /-> ⊢ (if a ≤ i ∧ b ≤ j then if (j - b) % 2 = 0 then -c (i - a) (j - b) else c (i - a) (j - b) else 0) = if j % 2 = 0 then -if a ≤ i ∧ b ≤ j then c (i - a) (j - b) else 0 else if a ≤ i ∧ b ≤ j then c (i - a) (j - b) else 0 -/ split_ifs <;> first | rfl | omega | simp
    simp only [gram, e _ 0 rfl, e _ 2 rfl, flp]; split_ifs <;> ring
  · simp only [Gam, sg, ← evD_zero, evD_neg]; ring
lemma gram_congr {c d : Tab} {i j} (h : ∀ a ≤ i, ∀ b ≤ j, c a b = d a b) (cc) : gram cc c i j = gram cc d i j := by
  have : ∀ a b, shf c a b i j = shf d a b i j := fun a b => by simp only [shf, h _ (Nat.sub_le i a) _ (Nat.sub_le j b)]
  simp only [gram, this]

def mom (μ η : ℕ → ℝ) (K J : ℕ) (g : Tab) : Tab := fun i j =>
  ∑ h ∈ range ((J + 1 - j % 2) / 2), (∑ l ∈ range (K - (2 * h + j % 2)),
    g l (2 * h + j % 2) * μ (l + (2 * h + j % 2) + (i + j))) * η (h + (j + 1) / 2)
def dot (K J : ℕ) (c d : Tab) : ℝ := ∑ j ∈ range J, ∑ i ∈ range (K - j), c i j * d i j
lemma mom_eq (μ η K J g i j) : mom μ η K J g i j = ∑ b ∈ range J, ∑ a ∈ range (K - b),
    g a b * (μ (a + i + (b + j)) * if (b + j) % 2 = 0 then η ((b + j) / 2) else 0) := by
  refine sum_of_injOn (fun h => 2 * h + j % 2) (fun _ _ _ _ e => by simp only at e; /-> x✝² : x✝³ ∈ ↑(range ((J + 1 - j % 2) / 2));  x✝ : x✝¹ ∈ ↑(range ((J + 1 - j % 2) / 2));  e : 2 * x✝³ + j % 2 = 2 * x✝¹ + j % 2  ⊢ x✝³ = x✝¹ -/ omega)
    (fun h e => by simp only [coe_range, Set.mem_Iio] at *; omega) (fun b h1 h2 => ?_) fun h _ => ?_
  --> b : ℕ;  h1 : b ∈ range J;  h2 : b ∉ (fun h => 2 * h + j % 2) '' ↑(range ((J + 1 - j % 2) / 2))
  --> ⊢ ∑ a ∈ range (K - b), g a b * (μ (a + i + (b + j)) * if (b + j) % 2 = 0 then η ((b + j) / 2) else 0) = 0
  · rw [if_neg]; /-> ⊢ ∑ a ∈ range (K - b), g a b * (μ (a + i + (b + j)) * 0) = 0 -/ simp
    --> ⊢ ¬(b + j) % 2 = 0
    rw [mem_range] at h1
    --> h1 : b < J
    exact fun e => h2 ⟨b / 2, by simp only [coe_range, Set.mem_Iio]; omega, by simp only; /-> e : (b + j) % 2 = 0  ⊢ 2 * (b / 2) + j % 2 = b -/ omega⟩
  --> h : ℕ;  x✝ : h ∈ range ((J + 1 - j % 2) / 2)
  --> ⊢ (∑ l ∈ range (K - (2 * h + j % 2)), g l (2 * h + j % 2) * μ (l + (2 * h + j % 2) + (i + j))) * η (h + (j + 1) / 2) = ∑ a ∈ range (K - (2 * h + j % 2)), g a (2 * h + j % 2) * (μ (a + i + (2 * h + j % 2 + j)) * if (2 * h + j % 2 + j) % 2 = 0 then η ((2 * h + j % 2 + j) / 2) else 0)
  · rw [if_pos (by omega), sum_mul]
    --> ⊢ ∑ i_1 ∈ range (K - (2 * h + j % 2)), g i_1 (2 * h + j % 2) * μ (i_1 + (2 * h + j % 2) + (i + j)) * η (h + (j + 1) / 2) = ∑ a ∈ range (K - (2 * h + j % 2)), g a (2 * h + j % 2) * (μ (a + i + (2 * h + j % 2 + j)) * η ((2 * h + j % 2 + j) / 2))
    refine sum_congr rfl fun a _ => ?_
    --> a : ℕ;  x✝ : a ∈ range (K - (2 * h + j % 2))
    --> ⊢ g a (2 * h + j % 2) * μ (a + (2 * h + j % 2) + (i + j)) * η (h + (j + 1) / 2) = …
    rw [mul_assoc]; /-> ⊢ g a (2 * h + j % 2) * (μ (a + (2 * h + j % 2) + (i + j)) * η (h + (j + 1) / 2)) = … -/ congr 3 <;> omega

end Mu
end

/-! ## The trial functions, the action of the Hamiltonian on them, and their integrals -/
noncomputable section
open MeasureTheory Filter Topology Set Real
open scoped ContDiff
namespace Mu

def LD (j : Fin 3 × Fin 3) (f f' : E6 → ℝ) : Prop :=
  ∀ x ∈ Om, HasDerivAt (fun t : ℝ => f (x + t • dir j)) (f' x) 0
section
variable {j : Fin 3 × Fin 3} {f g f' g' : E6 → ℝ}
lemma LD.add (h : LD j f f') (k : LD j g g') : LD j (fun x => f x + g x) fun x => f' x + g' x :=
  fun x hx => (h x hx).add (k x hx)
lemma LD.sub (h : LD j f f') (k : LD j g g') : LD j (fun x => f x - g x) fun x => f' x - g' x :=
  fun x hx => (h x hx).sub (k x hx)
lemma LD.smul (h : LD j f f') (a : ℝ) : LD j (fun x => a * f x) fun x => a * f' x :=
  fun x hx => (h x hx).const_mul a
lemma LD.mul (h : LD j f f') (k : LD j g g') : LD j (fun x => f x * g x) fun x => f' x * g x + f x * g' x :=
  fun x hx => ((h x hx).fun_mul (k x hx)).congr_deriv (by simp)
lemma LD.div (h : LD j f f') (k : LD j g g') (h0 : ∀ x ∈ Om, 0 < g x) :
    LD j (fun x => f x / g x) fun x => (f' x - f x / g x * g' x) / g x := fun x hx =>
  ((h x hx).fun_div (k x hx) (by simpa using (h0 x hx).ne')).congr_deriv (by
    --> ⊢ (f' x * g (x + 0 • dir j) - f (x + 0 • dir j) * g' x) / g (x + 0 • dir j) ^ 2 = (fun x => (f' x - f x / g x * g' x) / g x) x
    have := h0 x hx; simp only [zero_smul, add_zero]; /-> this : 0 < g x  ⊢ (f' x * g x - f x * g' x) / g x ^ 2 = (f' x - f x / g x * g' x) / g x -/ field_simp)
lemma LD.exp (h : LD j f f') : LD j (fun x => exp (f x)) fun x => exp (f x) * f' x :=
  fun x hx => (h x hx).exp.congr_deriv (by simp)
lemma LD.evD (h : LD j f f') (k : LD j g g') (K J c p q) : LD j (fun x => evD K J c p q (f x) (g x))
    fun x => evD K J c (p + 1) q (f x) (g x) * f' x + evD K J c p (q + 1) (f x) (g x) * g' x :=
  fun x hx => (evD_deriv (h x hx) (k x hx) K J c p q).congr_deriv (by simp)
lemma LD.congr (h : LD j f f') (k : ∀ x, f' x = g' x) : LD j f g' := funext k ▸ h
lemma LD.dd (h : LD j f f') (k : LD j f' g) (hf : Smooth f) {x} (hx : x ∈ Om) : DD j (DD j f) x = g x := by
  refine DD_of_line (hf.dd j) hx ((k x hx).congr_of_eventuallyEq ?_)
  --> ⊢ (fun t => DD j f (x + t • dir j)) =ᶠ[𝓝 0] fun t => f' (x + t • dir j)
  have : Tendsto (fun t : ℝ => x + t • dir j) (𝓝 0) (𝓝 x) := Continuous.tendsto' (by fun_prop) _ _ (by simp)
  filter_upwards [this.eventually (Om_open.mem_nhds hx)] with t ht using DD_of_line hf ht (h _ ht)
end
lemma LD_const (j) (a : ℝ) : LD j (fun _ => a) fun _ => 0 := fun _ _ => hasDerivAt_const _ _
lemma LD_yy (a j k) : LD j (fun x => yy a x k) fun _ => wt a j.1 * ee j.2 k := fun x _ => by
  --> ⊢ HasDerivAt (fun t => (fun x => (yy a x).ofLp k) (x + t • dir j)) ((fun x => wt a j.1 * (ee j.2).ofLp k) x) 0
  simp only [yy_line, PiLp.add_apply, PiLp.smul_apply, smul_eq_mul, mul_assoc]
  --> ⊢ HasDerivAt (fun t => (yy a x).ofLp k + t * (wt a j.1 * (ee j.2).ofLp k)) (wt a j.1 * (ee j.2).ofLp k) 0
  exact (hasDerivAt_mul_const _).const_add _
def ddr (a : Fin 3) (j : Fin 3 × Fin 3) (x : E6) : ℝ := (wt a j.1 ^ 2 - dr a j x * dr a j x) / rr a x
lemma LD_rr (a j) : LD j (rr a) (dr a j) := fun _ hx => rr_line a j hx
lemma LD_dr (a j) : LD j (dr a j) (ddr a j) :=
  (((LD_yy a j j.2).smul (wt a j.1)).div (LD_rr a j) fun x hx => hx a).congr fun x => by
    --> ⊢ (wt a j.1 * (wt a j.1 * (ee j.2).ofLp j.2) - wt a j.1 * (yy a x).ofLp j.2 / rr a x * dr a j x) / rr a x = ddr a j x
    simp only [ddr, dr, ee_apply, if_true]; /-> ⊢ (wt a j.1 * (wt a j.1 * 1) - … * (wt a j.1 * (yy a x).ofLp j.2 / rr a x)) / rr a x = (wt a j.1 ^ 2 - wt a j.1 * (yy a x).ofLp j.2 / rr a x * (wt a j.1 * (yy a x).ofLp j.2 / rr a x)) / rr a x -/ ring

structure Blk where
  cc : ℝ
  a : ℝ
  K : ℕ
  J : ℕ
abbrev V3 := Fin 3 → ℝ
def sL (cc : ℝ) (r : V3) : ℝ := r 2 + cc / 2 * (r 0 + r 1 - r 2)
def XX (cc : ℝ) (r : V3) : ℝ := r 2 / sL cc r
def YY (cc : ℝ) (r : V3) : ℝ := (r 0 - r 1) / sL cc r
def dX (cc : ℝ) (r d : V3) : ℝ := (d 2 - XX cc r * sL cc d) / sL cc r
def dY (cc : ℝ) (r d : V3) : ℝ := (d 0 - d 1 - YY cc r * sL cc d) / sL cc r
def Ph (b : Blk) (c : Tab) (p q : ℕ) (r : V3) : ℝ := evD b.K b.J c p q (XX b.cc r) (YY b.cc r) * exp (-b.a * sL b.cc r)
def Ph1 (b : Blk) (c : Tab) (p q : ℕ) (r d : V3) : ℝ :=
  Ph b c (p + 1) q r * dX b.cc r d + Ph b c p (q + 1) r * dY b.cc r d - b.a * (Ph b c p q r * sL b.cc d)
def Ph2 (b : Blk) (c : Tab) (r d e : V3) : ℝ :=
  (Ph1 b c 1 0 r d - 2 * sL b.cc d / sL b.cc r * Ph b c 1 0 r) * dX b.cc r e
  + (Ph1 b c 0 1 r d - 2 * sL b.cc d / sL b.cc r * Ph b c 0 1 r) * dY b.cc r e - b.a * Ph1 b c 0 0 r d * sL b.cc e
def rv (x : E6) : V3 := fun a => rr a x
def dv (j : Fin 3 × Fin 3) (x : E6) : V3 := fun a => dr a j x
def ddv (j : Fin 3 × Fin 3) (x : E6) : V3 := fun a => ddr a j x
lemma triangle (x) : rr 2 x ≤ rr 0 x + rr 1 x ∧ |rr 0 x - rr 1 x| ≤ rr 2 x :=
  ⟨norm_sub_le (x 0) (x 1), abs_norm_sub_norm_le (x 0) (x 1)⟩
lemma sL_ge {cc} (h : 0 < cc) (x) : rr 2 x ≤ sL cc (rv x) := by
  simp only [sL, rv]; /-> ⊢ rr 2 x ≤ rr 2 x + cc / 2 * (rr 0 x + rr 1 x - rr 2 x) -/ nlinarith [(triangle x).1]
lemma sL_pos {cc} (h : 0 < cc) : ∀ x ∈ Om, 0 < sL cc (rv x) := fun x hx => (hx 2).trans_le (sL_ge h x)

def cp (b : Blk) (c : Tab) (m : Fin 3) (x : E6) : ℝ := Ph b c 0 0 (rv x) * yy m x 2
def cp1 (b : Blk) (c : Tab) (m : Fin 3) (j : Fin 3 × Fin 3) (x : E6) : ℝ :=
  Ph1 b c 0 0 (rv x) (dv j x) * yy m x 2 + Ph b c 0 0 (rv x) * (wt m j.1 * ee j.2 2)
def cp2 (b : Blk) (c : Tab) (m : Fin 3) (j : Fin 3 × Fin 3) (x : E6) : ℝ :=
  (Ph2 b c (rv x) (dv j x) (dv j x) + Ph1 b c 0 0 (rv x) (ddv j x)) * yy m x 2
    + 2 * Ph1 b c 0 0 (rv x) (dv j x) * (wt m j.1 * ee j.2 2)
lemma LD_cp {b : Blk} (h : 0 < b.cc) (c m j) : LD j (cp b c m) (cp1 b c m j) ∧ LD j (cp1 b c m j) (cp2 b c m j) := by
  have r := fun a => LD_rr a j
  --> r : ∀ (a : Fin 3), LD j (rr a) (dr a j)
  have d := fun a => LD_dr a j
  --> d : ∀ (a : Fin 3), LD j (dr a j) (ddr a j)
  have s : LD j (fun x => sL b.cc (rv x)) fun x => sL b.cc (dv j x) := (r 2).add ((((r 0).add (r 1)).sub (r 2)).smul _)
  have s1 : LD j (fun x => sL b.cc (dv j x)) fun x => sL b.cc (ddv j x) := (d 2).add ((((d 0).add (d 1)).sub (d 2)).smul _)
  have X : LD j (fun x => XX b.cc (rv x)) fun x => dX b.cc (rv x) (dv j x) := (r 2).div s (sL_pos h)
  have Y : LD j (fun x => YY b.cc (rv x)) fun x => dY b.cc (rv x) (dv j x) := ((r 0).sub (r 1)).div s (sL_pos h)
  have X1 : LD j (fun x => dX b.cc (rv x) (dv j x)) fun x =>
      dX b.cc (rv x) (ddv j x) - 2 * sL b.cc (dv j x) / sL b.cc (rv x) * dX b.cc (rv x) (dv j x) :=
    (((d 2).sub (X.mul s1)).div s (sL_pos h)).congr fun x => by simp only [dX, dv, ddv]; ring
  have Y1 : LD j (fun x => dY b.cc (rv x) (dv j x)) fun x =>
      dY b.cc (rv x) (ddv j x) - 2 * sL b.cc (dv j x) / sL b.cc (rv x) * dY b.cc (rv x) (dv j x) :=
    ((((d 0).sub (d 1)).sub (Y.mul s1)).div s (sL_pos h)).congr fun x => by simp only [dY, dv, ddv]; /-> x : E6  ⊢ (long) -/ ring
  have P : ∀ p q, LD j (fun x => Ph b c p q (rv x)) fun x => Ph1 b c p q (rv x) (dv j x) := fun p q =>
    ((X.evD Y b.K b.J c p q).mul (s.smul (-b.a)).exp).congr fun x => by simp only [Ph1, Ph]; /-> p q : ℕ;  x : E6  ⊢ (long) -/ ring
  have P1 : LD j (fun x => Ph1 b c 0 0 (rv x) (dv j x)) fun x =>
      Ph2 b c (rv x) (dv j x) (dv j x) + Ph1 b c 0 0 (rv x) (ddv j x) :=
    ((((P 1 0).mul X1).add ((P 0 1).mul Y1)).sub (((P 0 0).mul s1).smul b.a)).congr fun x => by
      --> x : E6  ⊢ (long)
      simp only [Ph2, Ph1, Nat.reduceAdd]; ring
  exact ⟨(P 0 0).mul (LD_yy m j 2), ((P1.mul (LD_yy m j 2)).add ((P 0 0).mul (LD_const j _))).congr fun x => by
    --> x : E6
    --> ⊢ (Ph2 b c (rv x) (dv j x) (dv j x) + Ph1 b c 0 0 (rv x) (ddv j x)) * (yy m x).ofLp 2 + Ph1 b c 0 0 (rv x) (dv j x) * (wt m j.1 * (ee j.2).ofLp 2) + (Ph1 b c 0 0 (rv x) (dv j x) * (wt m j.1 * (ee j.2).ofLp 2) + Ph b c 0 0 (rv x) * 0) = cp2 b c m j x
    simp only [cp2]; /-> ⊢ … = (Ph2 b c (rv x) (dv j x) (dv j x) + Ph1 b c 0 0 (rv x) (ddv j x)) * (yy m x).ofLp 2 + 2 * Ph1 b c 0 0 (rv x) (dv j x) * (wt m j.1 * (ee j.2).ofLp 2) -/ ring⟩
lemma cp_smooth {b : Blk} (h : 0 < b.cc) (c m) : Smooth (cp b c m) := fun x hx => by
  --> ⊢ ContDiffAt ℝ ∞ (cp b c m) x
  have r := fun a => rr_smooth a hx
  --> r : ∀ (a : Fin 3), ContDiffAt ℝ ∞ (rr a) x
  have s : ContDiffAt ℝ ∞ (fun x => sL b.cc (rv x)) x := (r 2).add (contDiffAt_const.mul (((r 0).add (r 1)).sub (r 2)))
  have e : ContDiff ℝ ∞ fun p : ℝ × ℝ => evD b.K b.J c 0 0 p.1 p.2 := by unfold evD dpow; /-> ⊢ ContDiff ℝ ∞ fun p => ∑ j ∈ Finset.range b.J, ∑ i ∈ Finset.range (b.K - j), c i j * (↑(i.descFactorial 0) * p.1 ^ (i - 0)) * (↑(j.descFactorial 0) * p.2 ^ (j - 0)) -/ fun_prop
  have y : ContDiff ℝ ∞ fun x => yy m x 2 := by rw [yy_eq]; /-> ⊢ ContDiff ℝ ∞ fun x => ((yL m) x).ofLp 2 -/ exact (EuclideanSpace.proj (2 : Fin 3) : Space →L[ℝ] ℝ).contDiff.comp (yL m).contDiff
  have h0 := (sL_pos h x hx).ne'
  --> h0 : sL b.cc (rv x) ≠ 0
  exact ((e.contDiffAt.comp x (((r 2).div s h0).prodMk (((r 0).sub (r 1)).div s h0))).mul (contDiffAt_const.mul s).exp).mul y.contDiffAt

def gm (a b : Fin 3) : ℝ := iM / 2 * (wt a 0 * wt b 0 + wt a 1 * wt b 1) + wt a 2 * wt b 2 / 2
def oth (r : V3) (a : Fin 3) : ℝ := ![r 1 * r 2, r 0 * r 2, r 0 * r 1] a
def cs (r : V3) (a b : Fin 3) : ℝ :=
  ![![r 0 * r 1 * r 2, r 2 * (r 0 ^ 2 + r 1 ^ 2 - r 2 ^ 2) / 2, r 1 * (r 0 ^ 2 - r 1 ^ 2 + r 2 ^ 2) / 2],
    ![r 2 * (r 0 ^ 2 + r 1 ^ 2 - r 2 ^ 2) / 2, r 0 * r 1 * r 2, r 0 * (r 0 ^ 2 - r 1 ^ 2 - r 2 ^ 2) / 2],
    ![r 1 * (r 0 ^ 2 - r 1 ^ 2 + r 2 ^ 2) / 2, r 0 * (r 0 ^ 2 - r 1 ^ 2 - r 2 ^ 2) / 2, r 0 * r 1 * r 2]] a b
def JJ (r : V3) : ℝ := r 0 * r 1 * r 2
def un (a : Fin 3) : V3 := ![![1, 0, 0], ![0, 1, 0], ![0, 0, 1]] a
lemma sum_cp2 (b c m) {x} (hx : x ∈ Om) : ∑ j, ms j * cp2 b c m j x =
    (∑ a, ((∑ e, gm a e * cs (rv x) a e * Ph2 b c (rv x) (un a) (un e)) * yy m x 2
      + 2 * oth (rv x) a * Ph1 b c 0 0 (rv x) (un a) * (gm a a * yy m x 2 + gm a m * yy a x 2))) / JJ (rv x) := by
  have := hx 0; have := hx 1; have := hx 2
  --> this✝¹ : 0 < rr 0 x;  this✝ : 0 < rr 1 x;  this : 0 < rr 2 x
  have l1 : ∀ d, Ph1 b c 0 0 (rv x) d = ∑ a, d a * Ph1 b c 0 0 (rv x) (un a) := fun d => by
    --> d : V3  ⊢ Ph1 b c 0 0 (rv x) d = ∑ a, d a * Ph1 b c 0 0 (rv x) (un a)
    simp only [Ph1, dX, dY]; generalize sL b.cc (rv x) = s
    --> s : ℝ
    --> ⊢ Ph b c (0 + 1) 0 (rv x) * ((d 2 - XX b.cc (rv x) * sL b.cc d) / s) + Ph b c 0 (0 + 1) (rv x) * ((d 0 - d 1 - YY b.cc (rv x) * sL b.cc d) / s) - b.a * (Ph b c 0 0 (rv x) * sL b.cc d) = ∑ a, d a * (Ph b c (0 + 1) 0 (rv x) * ((un a 2 - XX b.cc (rv x) * sL b.cc (un a)) / s) + Ph b c 0 (0 + 1) (rv x) * ((un a 0 - un a 1 - YY b.cc (rv x) * sL b.cc (un a)) / s) - b.a * (Ph b c 0 0 (rv x) * sL b.cc (un a)))
    simp only [Fin.sum_univ_three, sL, un, Matrix.cons_val]; ring
  have l2 : ∀ d, Ph2 b c (rv x) d d = ∑ a, ∑ e, d a * d e * Ph2 b c (rv x) (un a) (un e) := fun d => by
    --> d : V3  ⊢ Ph2 b c (rv x) d d = ∑ a, ∑ e, d a * d e * Ph2 b c (rv x) (un a) (un e)
    simp only [Ph2, Ph1, dX, dY]; generalize sL b.cc (rv x) = s
    --> s : ℝ  ⊢ (long)
    simp only [Fin.sum_univ_three, sL, un, Matrix.cons_val]; ring
  have g0 : ∀ a, oth (rv x) a / JJ (rv x) = 1 / rr a x := fun a => by
    --> a : Fin 3  ⊢ oth (rv x) a / JJ (rv x) = 1 / rr a x
    fin_cases a <;> simp [oth, JJ, rv] <;> field_simp
  have g1 : ∀ a e, ∑ j, ms j * (dr a j x * dr e j x) = gm a e * (cs (rv x) a e / JJ (rv x)) := fun a e => by
    --> a e : Fin 3  ⊢ ∑ j, ms j * (dr a j x * dr e j x) = gm a e * (cs (rv x) a e / JJ (rv x))
    have : cs (rv x) a e / JJ (rv x) = (∑ k, yy a x k * yy e x k) / (rr a x * rr e x) := by
      fin_cases a <;> fin_cases e <;> simp only [Fin.zero_eta, Fin.mk_one, Fin.reduceFinMk, cs, JJ, rv, Matrix.cons_val] <;>
        field_simp <;> simp only [rr, norm_sq3, yy, Matrix.cons_val, PiLp.sub_apply, Fin.sum_univ_three] <;> ring
    rw [this]; simp only [Fintype.sum_prod_type, Fin.sum_univ_three, ms, dr, gm, Matrix.cons_val]; ring
  have g2 : ∀ a, ∑ j, ms j * ddr a j x = 2 * gm a a * (oth (rv x) a / JJ (rv x)) := fun a => by
    --> a : Fin 3  ⊢ ∑ j, ms j * ddr a j x = 2 * gm a a * (oth (rv x) a / JJ (rv x))
    have : cs (rv x) a a / JJ (rv x) = 1 := by fin_cases a <;> exact div_self (a := rr 0 x * rr 1 x * rr 2 x) (by positivity)
    simp only [ddr, ← mul_div_assoc (ms _), ← Finset.sum_div, mul_sub, Finset.sum_sub_distrib, g1, g0, this]
    --> ⊢ (∑ x, ms x * wt a x.1 ^ 2 - gm a a * 1) / rr a x = 2 * gm a a * (1 / rr a x)
    simp only [Fintype.sum_prod_type, Fin.sum_univ_three, ms, gm, Matrix.cons_val]; /-> ⊢ (iM / 2 * wt a 0 ^ 2 + iM / 2 * wt a 0 ^ 2 + iM / 2 * wt a 0 ^ 2 + (iM / 2 * wt a 1 ^ 2 + iM / 2 * wt a 1 ^ 2 + iM / 2 * wt a 1 ^ 2) + (1 / 2 * wt a 2 ^ 2 + 1 / 2 * wt a 2 ^ 2 + 1 / 2 * wt a 2 ^ 2) - (iM / 2 * (wt a 0 * wt a 0 + wt a 1 * wt a 1) + wt a 2 * wt a 2 / 2) * 1) / rr a x = 2 * (iM / 2 * (wt a 0 * wt a 0 + wt a 1 * wt a 1) + wt a 2 * wt a 2 / 2) * (1 / rr a x) -/ ring
  have g3 : ∀ a, ∑ j, ms j * (dr a j x * (wt m j.1 * ee j.2 2)) = gm a m * yy a x 2 * (oth (rv x) a / JJ (rv x)) := fun a => by
    --> a : Fin 3
    --> ⊢ ∑ j, ms j * (dr a j x * (wt m j.1 * (ee j.2).ofLp 2)) = gm a m * (yy a x).ofLp 2 * (oth (rv x) a / JJ (rv x))
    simp only [g0, Fintype.sum_prod_type, Fin.sum_univ_three, ms, dr, gm, Matrix.cons_val, ee_apply, Fin.reduceEq, if_true, if_false]; ring
  trans ∑ a, ((∑ e, (∑ j, ms j * (dr a j x * dr e j x)) * Ph2 b c (rv x) (un a) (un e)) * yy m x 2
    + ((∑ j, ms j * ddr a j x) * yy m x 2 + (∑ j, ms j * (dr a j x * (wt m j.1 * ee j.2 2))) * 2) * Ph1 b c 0 0 (rv x) (un a))
  --> ⊢ ∑ j, ms j * cp2 b c m j x = ∑ a, ((∑ e, (∑ j, ms j * (dr a j x * dr e j x)) * Ph2 b c (rv x) (un a) (un e)) * (yy m x).ofLp 2 + ((∑ j, ms j * ddr a j x) * (yy m x).ofLp 2 + (∑ j, ms j * (dr a j x * (wt m j.1 * (ee j.2).ofLp 2))) * 2) * Ph1 b c 0 0 (rv x) (un a))
  · simp only [Fin.sum_univ_three]; simp only [Finset.sum_mul, ← Finset.sum_add_distrib]
    refine Finset.sum_congr rfl fun j _ => ?_
    --> j : Fin 3 × Fin 3;  x✝ : j ∈ Finset.univ  ⊢ (long)
    rw [cp2, l1 (dv j x), l1 (ddv j x), l2 (dv j x)]; simp only [Fin.sum_univ_three, dv, ddv]; ring
  --> ⊢ ∑ a, ((∑ e, (∑ j, ms j * (dr a j x * dr e j x)) * Ph2 b c (rv x) (un a) (un e)) * (yy m x).ofLp 2 + ((∑ j, ms j * ddr a j x) * (yy m x).ofLp 2 + (∑ j, ms j * (dr a j x * (wt m j.1 * (ee j.2).ofLp 2))) * 2) * Ph1 b c 0 0 (rv x) (un a)) = …
  · simp only [g1, g2, g3, Fin.sum_univ_three]; ring

def vec (cc : ℝ) (F : ℝ → ℝ → ℝ → ℝ) (x : E6) : Space :=
  F (sL cc (rv x)) (XX cc (rv x)) (YY cc (rv x)) • x 0 - F (sL cc (rv x)) (XX cc (rv x)) (-YY cc (rv x)) • x 1
def BB (cc X Y : ℝ) : ℝ := X * (sg cc X ^ 2 - Y ^ 2 / 4)
def trial (b : Blk) (c : Tab) (x : E6) : ℝ := vec b.cc (fun s X Y => ev b.K b.J c X Y * exp (-b.a * s)) x 2
def pF (cc a : ℝ) (p : ℕ) (f : ℝ → ℝ → ℝ) (s X Y : ℝ) : ℝ := f X Y * s ^ (p + 1) * exp (-a * s) / (s ^ 3 * BB cc X Y)
def piece (cc a : ℝ) (p : ℕ) (f : ℝ → ℝ → ℝ) (x : E6) : ℝ := vec cc (pF cc a p f) x 2
lemma trial_eq (b c) : trial b c = fun x => cp b c 0 x + cp b (flp c) 1 x := by
  ext x; /-> x : E6  ⊢ trial b c x = cp b c 0 x + cp b (flp c) 1 x -/ simp [trial, vec, cp, Ph, ← evD_zero, evD_neg, yy]
lemma coords {cc} (h : 0 < cc) {r : V3} (hs : 0 < sL cc r) : r 0 = sL cc r * (sg cc (XX cc r) + YY cc r / 2) ∧
    r 1 = sL cc r * (sg cc (XX cc r) - YY cc r / 2) ∧ r 2 = sL cc r * XX cc r := by
  simp only [sg, XX, YY]
  --> ⊢ r 0 = sL cc r * (1 / cc + (1 / 2 - 1 / cc) * (r 2 / sL cc r) + (r 0 - r 1) / sL cc r / 2) ∧ r 1 = sL cc r * (1 / cc + (1 / 2 - 1 / cc) * (r 2 / sL cc r) - (r 0 - r 1) / sL cc r / 2) ∧ r 2 = sL cc r * (r 2 / sL cc r)
  refine ⟨?_, ?_, ?_⟩ <;> field_simp <;> simp only [sL] <;> ring
lemma piece_eq {cc} (h : 0 < cc) (a p f) {x} (hx : x ∈ Om) : piece cc a p f x =
    (f (XX cc (rv x)) (YY cc (rv x)) * x 0 2 - f (XX cc (rv x)) (-YY cc (rv x)) * x 1 2)
      * sL cc (rv x) ^ (p + 1) * exp (-a * sL cc (rv x)) / JJ (rv x) := by
  obtain ⟨e0, e1, e2⟩ := coords h (sL_pos h x hx)
  --> e0 : rv x 0 = sL cc (rv x) * (sg cc (XX cc (rv x)) + YY cc (rv x) / 2)
  --> e1 : rv x 1 = sL cc (rv x) * (sg cc (XX cc (rv x)) - YY cc (rv x) / 2)
  --> e2 : rv x 2 = sL cc (rv x) * XX cc (rv x)
  have : JJ (rv x) = sL cc (rv x) ^ 3 * BB cc (XX cc (rv x)) (YY cc (rv x)) := by rw [JJ, e0, e1, e2, BB]; /-> ⊢ sL cc (rv x) * (sg cc (XX cc (rv x)) + YY cc (rv x) / 2) * (sL cc (rv x) * (sg cc (XX cc (rv x)) - YY cc (rv x) / 2)) * (sL cc (rv x) * XX cc (rv x)) = sL cc (rv x) ^ 3 * (XX cc (rv x) * (sg cc (XX cc (rv x)) ^ 2 - YY cc (rv x) ^ 2 / 4)) -/ ring
  have e : ∀ X Y, BB cc X (-Y) = BB cc X Y := by simp [BB]
  simp only [piece, vec, pF, e, ← this, PiLp.sub_apply, PiLp.smul_apply, smul_eq_mul]; /-> ⊢ f (XX cc (rv x)) (YY cc (rv x)) * sL cc (rv x) ^ (p + 1) * rexp (-a * sL cc (rv x)) / JJ (rv x) * (x 0).ofLp 2 - f (XX cc (rv x)) (-YY cc (rv x)) * sL cc (rv x) ^ (p + 1) * rexp (-a * sL cc (rv x)) / JJ (rv x) * (x 1).ofLp 2 = … -/ ring
def QQ (b : Blk) (c : Tab) (lam : ℝ) (p : ℕ) (X Y : ℝ) : ℝ :=
  opQ iM b.cc b.a lam p (tv b.K b.J c X Y) (tv b.K b.J (flp c) X Y)

set_option maxHeartbeats 4000000 in
lemma HH_trial {b : Blk} (h : 0 < b.cc) (c lam) {x} (hx : x ∈ Om) :
    HH lam (trial b c) x = ∑ p : Fin 3, piece b.cc b.a p (QQ b c lam p) x ∧
    trial b c x = piece b.cc b.a 2 (QQ b c lam 3) x := by
  have := hx 0; have := hx 1; have := hx 2
  --> this✝¹ : 0 < rr 0 x;  this✝ : 0 < rr 1 x;  this : 0 < rr 2 x
  have hJ : JJ (rv x) ≠ 0 := by simp only [JJ, rv]; /-> ⊢ rr 0 x * rr 1 x * rr 2 x ≠ 0 -/ positivity
  have h1 := fun j => ((LD_cp h c 0 j).1.add (LD_cp h (flp c) 1 j).1).dd ((LD_cp h c 0 j).2.add (LD_cp h (flp c) 1 j).2)
    (fun x hx => (cp_smooth h c 0 x hx).add (cp_smooth h _ 1 x hx)) hx
  --> h1 : ∀ (j : Fin 3 × Fin 3), DD j (DD j fun x => cp b c 0 x + cp b (flp c) 1 x) x = cp2 b c 0 j x + cp2 b (flp c) 1 j x
  have h2 : pot x - lam = (oth (rv x) 2 - oth (rv x) 0 - oth (rv x) 1 - lam * JJ (rv x)) / JJ (rv x) := by
    simp only [pot, oth, JJ, rv, Matrix.cons_val]; /-> ⊢ 1 / rr 2 x - 1 / rr 0 x - 1 / rr 1 x - lam = (rr 0 x * rr 1 x - rr 1 x * rr 2 x - rr 0 x * rr 2 x - lam * (rr 0 x * rr 1 x * rr 2 x)) / (rr 0 x * rr 1 x * rr 2 x) -/ field_simp
  have hs := sL_pos h x hx
  --> hs : 0 < sL b.cc (rv x)
  obtain ⟨e0, e1, e2⟩ := coords h hs
  --> e0 : rv x 0 = sL b.cc (rv x) * (sg b.cc (XX b.cc (rv x)) + YY b.cc (rv x) / 2)
  --> e1 : rv x 1 = sL b.cc (rv x) * (sg b.cc (XX b.cc (rv x)) - YY b.cc (rv x) / 2)
  --> e2 : rv x 2 = sL b.cc (rv x) * XX b.cc (rv x)
  simp only [trial_eq, HH, h1, mul_add (ms _), Finset.sum_add_distrib (f := fun j => ms j * _), sum_cp2 _ _ _ hx, piece_eq h _ _ _ hx, h2]
  rw [← Finset.sum_div, ← add_div, ← neg_div, div_mul_eq_mul_div, ← add_div, div_left_inj' hJ, eq_div_iff hJ]
  simp only [cp, Ph2, Ph1, Ph, dX, dY]
  clear h1 h2 hJ
  generalize sL b.cc (rv x) = s, XX b.cc (rv x) = X, YY b.cc (rv x) = Y at *
  --> s X Y : ℝ;  hs : 0 < s;  e0 : rv x 0 = s * (sg b.cc X + Y / 2);  e1 : rv x 1 = s * (sg b.cc X - Y / 2)
  --> e2 : rv x 2 = s * X  ⊢ (long)
  simp only [Fin.sum_univ_three, sL, un, gm, wt, cs, oth, JJ, yy, Matrix.cons_val, e0, e1, e2, sg, PiLp.sub_apply, Nat.reduceAdd,
    QQ, opQ, Fin.val_zero, Fin.val_one, Fin.val_two, Nat.reduceEqDiff, if_true, if_false, opB, opT, opV, opU, opW, tv, evD_neg, flp_flp]
  generalize exp (-b.a * s) = E, evD b.K b.J c = F, evD b.K b.J (flp c) = G
  --> E : ℝ;  F G : ℕ → ℕ → ℝ → ℝ → ℝ  ⊢ (long)
  constructor <;> field_simp <;> ring

def tot (x : E6) : ℝ := rr 0 x + rr 1 x + rr 2 x
lemma tot_ge (a x) : rr a x ≤ tot x := by
  have := rr_nonneg 0 x; have := rr_nonneg 1 x; have := rr_nonneg 2 x
  --> this✝¹ : 0 ≤ rr 0 x;  this✝ : 0 ≤ rr 1 x;  this : 0 ≤ rr 2 x
  fin_cases a <;> simp [tot] <;> linarith
def Tame (f : E6 → ℝ) : Prop := ∀ d > 0, ∃ C, ∀ x ∈ Om, |f x| ≤ C * exp (d * tot x)
section
variable {f g : E6 → ℝ}
lemma tame_bdd (C) (h : ∀ x ∈ Om, |f x| ≤ C) : Tame f := fun d hd => ⟨C, fun x hx => (h x hx).trans
  (le_mul_of_one_le_right ((abs_nonneg _).trans (h x hx)) (one_le_exp (mul_nonneg hd.le ((rr_nonneg 0 x).trans (tot_ge 0 x)))))⟩
lemma tame_const (a : ℝ) : Tame fun _ => a := tame_bdd _ fun _ _ => le_rfl
lemma Tame.add (h : Tame f) (k : Tame g) : Tame fun x => f x + g x := fun d hd =>
  let ⟨A, a⟩ := h d hd; let ⟨B, b⟩ := k d hd
  ⟨A + B, fun x hx => (abs_add_le _ _).trans (by linarith [a x hx, b x hx])⟩
lemma Tame.mul (h : Tame f) (k : Tame g) : Tame fun x => f x * g x := fun d hd => by
  --> ⊢ ∃ C, ∀ x ∈ Om, |(fun x => f x * g x) x| ≤ C * rexp (d * tot x)
  obtain ⟨A, a⟩ := h _ (half_pos hd); obtain ⟨B, b⟩ := k _ (half_pos hd)
  --> A : ℝ;  a : ∀ x ∈ Om, |f x| ≤ A * rexp (d / 2 * tot x);  B : ℝ
  --> b : ∀ x ∈ Om, |g x| ≤ B * rexp (d / 2 * tot x)
  refine ⟨A * B, fun x hx => ?_⟩
  --> x : E6;  hx : x ∈ Om  ⊢ |(fun x => f x * g x) x| ≤ A * B * rexp (d * tot x)
  rw [abs_mul, ← add_halves d, add_mul, exp_add, mul_mul_mul_comm]
  --> ⊢ |f x| * |g x| ≤ A * rexp (d / 2 * tot x) * (B * rexp (d / 2 * tot x))
  exact mul_le_mul (a x hx) (b x hx) (abs_nonneg _) ((abs_nonneg _).trans (a x hx))
lemma Tame.neg (h : Tame f) : Tame fun x => -f x := by simpa [Tame] using h
lemma Tame.sub (h : Tame f) (k : Tame g) : Tame fun x => f x - g x := h.add k.neg
lemma Tame.pow (h : Tame f) (n : ℕ) : Tame fun x => f x ^ n := by
  induction n with
  --> ⊢ Tame fun x => f x ^ 0
  | zero => simpa using tame_const 1
  --> ih : Tame fun x => f x ^ n  ⊢ Tame fun x => f x ^ (n + 1)
  | succ n ih => exact ih.mul h
lemma Tame.sum {f : ℕ → E6 → ℝ} (h : ∀ i, Tame (f i)) (n) : Tame fun x => ∑ i ∈ Finset.range n, f i x := by
  induction n with
  --> ⊢ Tame fun x => ∑ i ∈ Finset.range 0, f i x
  | zero => exact tame_const 0
  --> ih : Tame fun x => ∑ i ∈ Finset.range n, f i x  ⊢ Tame fun x => ∑ i ∈ Finset.range (n + 1), f i x
  | succ n ih => simp only [Finset.sum_range_succ]; /-> ⊢ Tame fun x => ∑ i ∈ Finset.range n, f i x + f n x -/ exact ih.add (h n)
lemma Tame.l2 {cc a} (h : Tame g) (hc : 0 < cc ∧ cc ≤ 1) (ha : 0 < a) (hm : AEStronglyMeasurable f)
    (k : ∀ x ∈ Om, ∃ w, 0 ≤ w ∧ w ≤ WW x ∧ f x = w * g x * exp (-a * sL cc (rv x))) : L2 f := by
  have hd : 0 < a * cc / 4 := by have := hc.1; /-> this : 0 < cc -/ positivity
  obtain ⟨C, hC⟩ := h _ hd
  --> C : ℝ;  hC : ∀ x ∈ Om, |g x| ≤ C * rexp (a * cc / 4 * tot x)
  refine L2_of_le ((L2_decay hd).const_mul C) hm fun x hx => ?_
  --> x : E6;  hx : x ∈ Om  ⊢ |f x| ≤ C * (WW x * rexp (-(a * cc / 4) * (rr 0 x + rr 1 x + rr 2 x)))
  obtain ⟨w, h0, h1, h2⟩ := k x hx
  --> w : ℝ;  h0 : 0 ≤ w;  h1 : w ≤ WW x;  h2 : f x = w * g x * rexp (-a * sL cc (rv x))
  have h3 := hC x hx
  --> h3 : |g x| ≤ C * rexp (a * cc / 4 * tot x)
  have h4 := (abs_nonneg _).trans h3
  --> h4 : 0 ≤ C * rexp (a * cc / 4 * tot x)
  have h5 := h0.trans h1
  --> h5 : 0 ≤ WW x
  rw [h2, abs_mul, abs_mul, abs_of_nonneg h0, abs_exp]
  --> ⊢ w * |g x| * rexp (-a * sL cc (rv x)) ≤ C * (WW x * rexp (-(a * cc / 4) * (rr 0 x + rr 1 x + rr 2 x)))
  calc _ ≤ WW x * (C * exp (a * cc / 4 * tot x)) * exp (-(a * cc / 4) * tot x - a * cc / 4 * tot x) := by
        gcongr ?_ * ?_ * exp ?_
        --> ⊢ -a * sL cc (rv x) ≤ -(a * cc / 4) * tot x - a * cc / 4 * tot x
        simp only [sL, rv, tot]; /-> ⊢ -a * (rr 2 x + cc / 2 * (rr 0 x + rr 1 x - rr 2 x)) ≤ -(a * cc / 4) * (rr 0 x + rr 1 x + rr 2 x) - a * cc / 4 * (rr 0 x + rr 1 x + rr 2 x) -/ nlinarith [mul_nonneg (mul_pos ha (hx 2)).le (sub_nonneg.2 hc.2)]
    _ = _ := by rw [exp_sub, ← tot]; /-> ⊢ … * (rexp (-(a * cc / 4) * tot x) / rexp (a * cc / 4 * tot x)) = C * (WW x * rexp (-(a * cc / 4) * tot x)) -/ field_simp
end
lemma tame_rr (a) : Tame (rr a) := fun d hd => ⟨d⁻¹, fun x hx => by
  --> ⊢ |rr a x| ≤ d⁻¹ * rexp (d * tot x)
  rw [abs_of_pos (hx a), le_inv_mul_iff₀ hd]; /-> ⊢ d * rr a x ≤ rexp (d * tot x) -/ nlinarith [add_one_le_exp (d * tot x), tot_ge a x]⟩
lemma tame_ratio {cc} (h : 0 < cc) {f : E6 → ℝ} (hf : ∀ x, |f x| ≤ tot x) : Tame fun x => f x / sL cc (rv x) := by
  refine tame_bdd (2 + 2 / cc) fun x hx => ?_
  --> x : E6;  hx : x ∈ Om  ⊢ |f x / sL cc (rv x)| ≤ 2 + 2 / cc
  have hs := sL_pos h x hx
  --> hs : 0 < sL cc (rv x)
  have : rr 0 x + rr 1 x - rr 2 x ≤ 2 / cc * sL cc (rv x) := by
    rw [div_mul_eq_mul_div, le_div_iff₀ h]; simp only [sL, rv]; /-> ⊢ (rr 0 x + rr 1 x - rr 2 x) * cc ≤ 2 * (rr 2 x + cc / 2 * (rr 0 x + rr 1 x - rr 2 x)) -/ linarith [hx 2]
  rw [abs_div, abs_of_pos hs, div_le_iff₀ hs]
  --> ⊢ |f x| ≤ (2 + 2 / cc) * sL cc (rv x)
  refine (hf x).trans ?_
  --> ⊢ tot x ≤ (2 + 2 / cc) * sL cc (rv x)
  unfold tot; /-> ⊢ rr 0 x + rr 1 x + rr 2 x ≤ (2 + 2 / cc) * sL cc (rv x) -/ linarith [sL_ge h x]
lemma tame_basic {cc} (h : 0 < cc) : Tame (fun x => sL cc (rv x)) ∧ Tame (fun x => XX cc (rv x)) ∧ Tame (fun x => YY cc (rv x))
    ∧ (∀ m, Tame fun x => yy m x 2 / sL cc (rv x)) ∧ ∀ K J c p q, Tame fun x => evD K J c p q (XX cc (rv x)) (YY cc (rv x)) := by
  have X : Tame fun x => XX cc (rv x) := tame_ratio h fun x => (abs_of_nonneg (rr_nonneg 2 x)).trans_le (tot_ge 2 x)
  have Y : Tame fun x => YY cc (rv x) := tame_ratio h fun x => (triangle x).2.trans (tot_ge 2 x)
  exact ⟨(tame_rr 2).add ((tame_const _).mul (((tame_rr 0).add (tame_rr 1)).sub (tame_rr 2))), X, Y,
    fun m => tame_ratio h fun x => (PiLp.norm_apply_le (yy m x) 2).trans (tot_ge m x),
    fun K J c p q => Tame.sum (fun j => Tame.sum (fun i =>
      ((tame_const _).mul ((tame_const _).mul (X.pow _))).mul ((tame_const _).mul (Y.pow _))) _) _⟩
lemma rv_rot (R : Space ≃ₗᵢ[ℝ] Space) (x) : rv (R ∘ x) = rv x := funext fun a => rr_rot R a x
lemma vec_rot (cc F) (R : Space ≃ₗᵢ[ℝ] Space) (x) : vec cc F (R ∘ x) = R (vec cc F x) := by simp [vec, rv_rot]
lemma trial_adm {b : Blk} (hc : 0 < b.cc ∧ b.cc ≤ 1) (ha : 0 < b.a) (c) : Adm (trial b c) := by
  have h := hc.1
  --> h : 0 < b.cc
  obtain ⟨s, X, Y, Z, P⟩ := tame_basic h
  --> s : Tame fun x => sL b.cc (rv x);  X : Tame fun x => XX b.cc (rv x);  Y : Tame fun x => YY b.cc (rv x)
  --> Z : ∀ (m : Fin 3), Tame fun x => (yy m x).ofLp 2 / sL b.cc (rv x)
  --> P : ∀ (K J : ℕ) (c : Tab) (p q : ℕ), Tame fun x => evD K J c p q (XX b.cc (rv x)) (YY b.cc (rv x))
  have sm : Smooth (trial b c) := trial_eq b c ▸ fun x hx => (cp_smooth h c 0 x hx).add (cp_smooth h _ 1 x hx)
  refine ⟨sm, ⟨fun x => ?_, _, fun _ => rfl, vec_rot _ _⟩, ?_, fun j => ?_⟩
  --> x : Fin 2 → Space  ⊢ trial b c (x ∘ ⇑(Equiv.swap 0 1)) = -trial b c x
  · have e1 : sL b.cc (rv (x ∘ Equiv.swap 0 1)) = sL b.cc (rv x) := by simp only [sL, rv, rr_swap x]; /-> ⊢ rr 2 x + b.cc / 2 * (rr 1 x + rr 0 x - rr 2 x) = rr 2 x + b.cc / 2 * (rr 0 x + rr 1 x - rr 2 x) -/ ring
    have e2 : YY b.cc (rv (x ∘ Equiv.swap 0 1)) = -YY b.cc (rv x) := by simp only [YY, e1, rv, rr_swap x]; /-> ⊢ (rr 1 x - rr 0 x) / sL b.cc (rv x) = -((rr 0 x - rr 1 x) / sL b.cc (rv x)) -/ ring
    simp [trial, vec, XX, e1, e2, rv, rr_swap x]
  --> ⊢ L2 fun x => WW x * trial b c x
  · refine ((((P b.K b.J c 0 0).mul (Z 0)).add ((P b.K b.J (flp c) 0 0).mul (Z 1))).mul s).l2 hc ha
      (AEStronglyMeasurable.mul (Measurable.aestronglyMeasurable (by unfold WW; fun_prop)) sm.meas)
      fun x hx => ⟨_, zero_le_one.trans (WW_ge x).1, le_rfl, ?_⟩
    --> x : E6;  hx : x ∈ Om
    --> ⊢ WW x * trial b c x = WW x * ((evD b.K b.J c 0 0 (XX b.cc (rv x)) (YY b.cc (rv x)) * ((yy 0 x).ofLp 2 / sL b.cc (rv x)) + evD b.K b.J (flp c) 0 0 (XX b.cc (rv x)) (YY b.cc (rv x)) * ((yy 1 x).ofLp 2 / sL b.cc (rv x))) * sL b.cc (rv x)) * rexp (-b.a * sL b.cc (rv x))
    have := sL_pos h x hx
    --> this : 0 < sL b.cc (rv x)
    simp only [trial_eq, cp, Ph]; /-> ⊢ WW x * (… * rexp (-b.a * sL b.cc (rv x)) * (yy 0 x).ofLp 2 + … * rexp (-b.a * sL b.cc (rv x)) * (yy 1 x).ofLp 2) = WW x * ((evD b.K b.J c 0 0 (XX b.cc (rv x)) (YY b.cc (rv x)) * ((yy 0 x).ofLp 2 / sL b.cc (rv x)) + evD b.K b.J (flp c) 0 0 (XX b.cc (rv x)) (YY b.cc (rv x)) * ((yy 1 x).ofLp 2 / sL b.cc (rv x))) * sL b.cc (rv x)) * rexp (-b.a * sL b.cc (rv x)) -/ field_simp
  --> j : Fin 3 × Fin 3  ⊢ L2 (DD j (trial b c))
  · have d := fun a => tame_bdd 1 fun x _ => dr_le a j x
    --> d : ∀ (a : Fin 3), Tame (dr a j)
    have s1 : Tame fun x => sL b.cc (dv j x) := (d 2).add ((tame_const _).mul (((d 0).add (d 1)).sub (d 2)))
    have T := fun c m => (((((P b.K b.J c 1 0).mul ((d 2).sub (X.mul s1))).add ((P b.K b.J c 0 1).mul (((d 0).sub (d 1)).sub (Y.mul s1)))).sub
      (((P b.K b.J c 0 0).mul s1).mul (s.mul (tame_const b.a)))).mul (Z m)).add ((P b.K b.J c 0 0).mul (tame_const (wt m j.1 * ee j.2 2)))
    refine ((T c 0).add (T (flp c) 1)).l2 hc ha (sm.dd j).meas fun x hx => ⟨1, zero_le_one, (WW_ge x).1, ?_⟩
    --> x : E6;  hx : x ∈ Om  ⊢ (long)
    have := sL_pos h x hx
    --> this : 0 < sL b.cc (rv x)  ⊢ (long)
    rw [trial_eq] at sm ⊢
    --> sm : Smooth fun x => cp b c 0 x + cp b (flp c) 1 x  ⊢ (long)
    rw [DD_of_line sm hx ((LD_cp h c 0 j).1.add (LD_cp h (flp c) 1 j).1 x hx)]
    simp only [cp1, Ph1, Ph, dX, dY, dv, Nat.reduceAdd]; field_simp
lemma piece_l2 {cc a} (hc : 0 < cc ∧ cc ≤ 1) (ha : 0 < a) (p K J c) : L2 (piece cc a p (ev K J c)) := by
  have h := hc.1
  --> h : 0 < cc
  obtain ⟨s, X, Y, Z, P⟩ := tame_basic h
  --> s : Tame fun x => sL cc (rv x);  X : Tame fun x => XX cc (rv x);  Y : Tame fun x => YY cc (rv x)
  --> Z : ∀ (m : Fin 3), Tame fun x => (yy m x).ofLp 2 / sL cc (rv x)
  --> P : ∀ (K J : ℕ) (c : Tab) (p q : ℕ), Tame fun x => evD K J c p q (XX cc (rv x)) (YY cc (rv x))
  have T : Tame fun x => sL cc (rv x) ^ 2 / (JJ (rv x) * WW x) := by
    refine tame_bdd 4 fun x hx => ?_
    --> x : E6;  hx : x ∈ Om  ⊢ |sL cc (rv x) ^ 2 / (JJ (rv x) * WW x)| ≤ 4
    have h0 := hx 0; have h1 := hx 1; have h2 := hx 2
    --> h0 : 0 < rr 0 x;  h1 : 0 < rr 1 x;  h2 : 0 < rr 2 x
    have e : JJ (rv x) * WW x = rr 0 x * rr 1 x * rr 2 x + (rr 0 x * rr 1 x + rr 0 x * rr 2 x + rr 1 x * rr 2 x) := by
      simp only [JJ, rv, WW]; field_simp; /-> ⊢ rr 2 x * (rr 1 x * (rr 0 x + 1) + rr 0 x) + rr 0 x * rr 1 x = rr 0 x * rr 1 x * rr 2 x + (rr 0 x * (rr 1 x + rr 2 x) + rr 1 x * rr 2 x) -/ ring
    obtain ⟨t1, t2⟩ := triangle x
    --> t1 : rr 2 x ≤ rr 0 x + rr 1 x;  t2 : |rr 0 x - rr 1 x| ≤ rr 2 x
    obtain ⟨t2, t3⟩ := abs_le.1 t2
    --> t2 : -rr 2 x ≤ rr 0 x - rr 1 x;  t3 : rr 0 x - rr 1 x ≤ rr 2 x
    have : sL cc (rv x) ^ 2 ≤ tot x ^ 2 := pow_le_pow_left₀ (sL_pos h x hx).le (by simp only [sL, rv, tot]; nlinarith [hc.2]) 2
    rw [e, abs_of_nonneg (by positivity), div_le_iff₀ (by positivity)]
    --> ⊢ sL cc (rv x) ^ 2 ≤ 4 * (rr 0 x * rr 1 x * rr 2 x + (rr 0 x * rr 1 x + rr 0 x * rr 2 x + rr 1 x * rr 2 x))
    refine this.trans ?_
    --> ⊢ tot x ^ 2 ≤ 4 * (rr 0 x * rr 1 x * rr 2 x + (rr 0 x * rr 1 x + rr 0 x * rr 2 x + rr 1 x * rr 2 x))
    unfold tot; /-> ⊢ (rr 0 x + rr 1 x + rr 2 x) ^ 2 ≤ … -/ nlinarith [mul_pos (mul_pos h0 h1) h2]
  refine (((((P K J c 0 0).mul (Z 0)).add ((P K J (flp c) 0 0).mul (Z 1))).mul (s.pow p)).mul T).l2 hc ha
    (Measurable.aestronglyMeasurable ?_) fun x hx => ⟨_, zero_le_one.trans (WW_ge x).1, le_rfl, ?_⟩
  --> ⊢ Measurable (piece cc a p (ev K J c))
  · unfold piece; simp only [vec, pF, ev, BB, sg, XX, YY, sL, rv, PiLp.sub_apply, PiLp.smul_apply, smul_eq_mul]; fun_prop
  --> x : E6;  hx : x ∈ Om
  --> ⊢ piece cc a p (ev K J c) x = WW x * ((evD K J c 0 0 (XX cc (rv x)) (YY cc (rv x)) * ((yy 0 x).ofLp 2 / sL cc (rv x)) + evD K J (flp c) 0 0 (XX cc (rv x)) (YY cc (rv x)) * ((yy 1 x).ofLp 2 / sL cc (rv x))) * sL cc (rv x) ^ p * (sL cc (rv x) ^ 2 / (JJ (rv x) * WW x))) * rexp (-a * sL cc (rv x))
  · have := sL_pos h x hx
    --> this : 0 < sL cc (rv x)
    have := zero_lt_one.trans_le (WW_ge x).1
    --> this : 0 < WW x
    simp only [piece_eq h _ _ _ hx, ← evD_zero, evD_neg, yy, Matrix.cons_val]; field_simp; /-> ⊢ (… * (x 0).ofLp 2 - -(… * (x 1).ofLp 2)) * sL cc (rv x) ^ (p + 1) / JJ (rv x) = sL cc (rv x) * (evD K J c 0 0 (XX cc (rv x)) (YY cc (rv x)) * (x 0).ofLp 2 + evD K J (flp c) 0 0 (XX cc (rv x)) (YY cc (rv x)) * (x 1).ofLp 2) * sL cc (rv x) ^ p / JJ (rv x) -/ ring

end Mu
end

noncomputable section
open MeasureTheory Filter Topology Set Real
namespace Mu

def box2 : Set (ℝ × ℝ) := Ioo 0 π ×ˢ Ioo 0 1
def UX (q : ℝ × ℝ) : ℝ := 1 - q.2 ^ 2
def UY (q : ℝ × ℝ) : ℝ := (1 - q.2 ^ 2) * cos q.1
def Form (cc : ℝ) (f g : ℝ → ℝ → ℝ) (q : ℝ × ℝ) : ℝ :=
  g (UX q) (UY q) * Gam cc f (UX q) (UY q) + g (UX q) (-UY q) * Gam cc f (UX q) (-UY q)
def W0 (q : ℝ × ℝ) : ℝ := sin q.1 * (q.2 * (1 - q.2 ^ 2))
lemma box2_meas : MeasurableSet box2 := measurableSet_Ioo.prod measurableSet_Ioo
lemma box2_int {g : ℝ × ℝ → ℝ} (h : Continuous g) : IntegrableOn g box2 :=
  (h.continuousOn.integrableOn_compact (isCompact_Icc.prod isCompact_Icc)).mono_set (prod_mono Ioo_subset_Icc_self Ioo_subset_Icc_self)
lemma BB_neg (cc X Y) : BB cc X (-Y) = BB cc X Y := by simp [BB]
lemma BB_pos {cc} (hc : 0 < cc ∧ cc ≤ 1) {q} (hq : q ∈ box2) :
    0 < BB cc (UX q) (UY q) ∧ 0 < W0 q ∧ W0 q ≤ 1.3 * BB cc (UX q) (UY q) := by
  obtain ⟨θ, w⟩ := q
  --> θ w : ℝ;  hq : (θ, w) ∈ box2
  --> ⊢ 0 < BB cc (UX (θ, w)) (UY (θ, w)) ∧ 0 < W0 (θ, w) ∧ W0 (θ, w) ≤ 1.3 * BB cc (UX (θ, w)) (UY (θ, w))
  obtain ⟨h1, (h2 : 0 < w), (h3 : w < 1)⟩ := hq
  --> h1 : (θ, w).1 ∈ Ioo 0 π;  h2 : 0 < w;  h3 : w < 1
  have hs : 0 < sin θ := sin_pos_of_mem_Ioo h1
  have hX : 0 < 1 - w ^ 2 := by nlinarith
  have h0 : 0 < W0 (θ, w) := by simp only [W0]; /-> ⊢ 0 < sin θ * (w * (1 - w ^ 2)) -/ positivity
  have key : W0 (θ, w) ≤ 1.3 * BB cc (UX (θ, w)) (UY (θ, w)) := by
    have e : BB cc (UX (θ, w)) (UY (θ, w)) = (1 - w ^ 2) * (w ^ 2 / cc * (w ^ 2 / cc + (1 - w ^ 2)) + (1 - w ^ 2) ^ 2 * sin θ ^ 2 / 4) := by
      simp only [BB, sg, UX, UY, sin_sq]; /-> ⊢ (1 - w ^ 2) * ((1 / cc + (1 / 2 - 1 / cc) * (1 - w ^ 2)) ^ 2 - ((1 - w ^ 2) * cos θ) ^ 2 / 4) = (1 - w ^ 2) * (… + (1 - w ^ 2) ^ 2 * (1 - cos θ ^ 2) / 4) -/ ring
    have h4 : w ^ 2 ≤ w ^ 2 / cc := le_div_self (sq_nonneg _) hc.1 hc.2
    have h5 : w ^ 2 ≤ w ^ 2 / cc * (w ^ 2 / cc + (1 - w ^ 2)) := by nlinarith [sq_nonneg w]
    have h6 : sin θ * w ≤ 1.3 * (w ^ 2 + (1 - w ^ 2) ^ 2 * sin θ ^ 2 / 4) := by
      have s1 := sin_le_one θ
      --> s1 : sin θ ≤ 1
      generalize sin θ = S at *
      --> S : ℝ;  hs : 0 < S
      --> e : BB cc (UX (θ, w)) (UY (θ, w)) = (1 - w ^ 2) * (… + (1 - w ^ 2) ^ 2 * S ^ 2 / 4);  s1 : S ≤ 1
      --> ⊢ S * w ≤ 1.3 * (w ^ 2 + (1 - w ^ 2) ^ 2 * S ^ 2 / 4)
      rcases le_total (w ^ 2) (1 / 5) with h | h
      --> h : w ^ 2 ≤ 1 / 5
      · nlinarith [sq_nonneg (w - (1 - w ^ 2) * S / 2), mul_nonneg (mul_pos hs h2).le (sub_nonneg.2 h), mul_pos hs h2]
      --> h : 1 / 5 ≤ w ^ 2
      · have a1 : 0.44 ≤ w := by nlinarith
        have a2 : (1 - w ^ 2) ^ 2 ≤ 0.64 := by nlinarith
        have a3 : w ≤ 1.3 * (w ^ 2 + (1 - w ^ 2) ^ 2 / 4) := by nlinarith [sq_nonneg (w ^ 2 - 1 / 3), sq_nonneg (w - 15 / 26)]
        nlinarith [mul_nonneg (sub_nonneg.2 s1) (by linarith : 0 ≤ w - 0.65 * (1 - w ^ 2) ^ 2), sq_nonneg ((1 - w ^ 2) * (1 - S))]
    rw [e]; simp only [W0]; /-> ⊢ sin θ * (w * (1 - w ^ 2)) ≤ 1.3 * ((1 - w ^ 2) * (w ^ 2 / cc * (w ^ 2 / cc + (1 - w ^ 2)) + (1 - w ^ 2) ^ 2 * sin θ ^ 2 / 4)) -/ nlinarith
  exact ⟨by linarith, h0, key⟩

lemma inner_vec {cc} (h : 0 < cc) {S} (hS : 0 < S) {q} (hq : q ∈ box2) (F G) :
    inner ℝ (vec cc F (cfg (S * (1 - q.2 ^ 2)) q.1 (√cc⁻¹ * √S * q.2))) (vec cc G (cfg (S * (1 - q.2 ^ 2)) q.1 (√cc⁻¹ * √S * q.2)))
      = S ^ 2 * Form cc (F S) (G S) q := by
  obtain ⟨r0, r1, r2⟩ := rr_cfg (R := S * (1 - q.2 ^ 2)) (mul_nonneg hS.le (by nlinarith [hq.2.1, hq.2.2])) q.1 (√cc⁻¹ * √S * q.2)
  --> r0 : rr 0 (cfg (S * (1 - q.2 ^ 2)) q.1 (√cc⁻¹ * √S * q.2)) = (√cc⁻¹ * √S * q.2) ^ 2 + S * (1 - q.2 ^ 2) / 2 + S * (1 - q.2 ^ 2) * cos q.1 / 2
  --> r1 : rr 1 (cfg (S * (1 - q.2 ^ 2)) q.1 (√cc⁻¹ * √S * q.2)) = (√cc⁻¹ * √S * q.2) ^ 2 + S * (1 - q.2 ^ 2) / 2 - S * (1 - q.2 ^ 2) * cos q.1 / 2
  --> r2 : rr 2 (cfg (S * (1 - q.2 ^ 2)) q.1 (√cc⁻¹ * √S * q.2)) = S * (1 - q.2 ^ 2)
  generalize cfg _ _ _ = x at *
  --> x : E6
  --> r0 : rr 0 x = (√cc⁻¹ * √S * q.2) ^ 2 + S * (1 - q.2 ^ 2) / 2 + S * (1 - q.2 ^ 2) * cos q.1 / 2
  --> r1 : rr 1 x = (√cc⁻¹ * √S * q.2) ^ 2 + S * (1 - q.2 ^ 2) / 2 - S * (1 - q.2 ^ 2) * cos q.1 / 2
  --> r2 : rr 2 x = S * (1 - q.2 ^ 2)  ⊢ inner ℝ (vec cc F x) (vec cc G x) = S ^ 2 * Form cc (F S) (G S) q
  rw [mul_pow, mul_pow, sq_sqrt hS.le, sq_sqrt (by positivity)] at r0 r1
  --> r0 : rr 0 x = cc⁻¹ * S * q.2 ^ 2 + S * (1 - q.2 ^ 2) / 2 + S * (1 - q.2 ^ 2) * cos q.1 / 2
  --> r1 : rr 1 x = cc⁻¹ * S * q.2 ^ 2 + S * (1 - q.2 ^ 2) / 2 - S * (1 - q.2 ^ 2) * cos q.1 / 2
  have e1 : sL cc (rv x) = S := by simp only [sL, rv, r0, r1, r2]; field_simp; /-> ⊢ (1 - q.2 ^ 2) * 2 ^ 2 + (q.2 ^ 2 * 2 + (1 - q.2 ^ 2) * cc + (1 - q.2 ^ 2) * cc * cos q.1 + (q.2 ^ 2 * 2 + (1 - q.2 ^ 2) * cc - (1 - q.2 ^ 2) * cc * cos q.1) - (1 - q.2 ^ 2) * cc * 2) = 2 ^ 2 -/ ring
  have e2 : XX cc (rv x) = UX q := by simp only [XX, e1, rv, r2, UX]; /-> ⊢ S * (1 - q.2 ^ 2) / S = 1 - q.2 ^ 2 -/ field_simp
  have e3 : YY cc (rv x) = UY q := by simp only [YY, e1, rv, r0, r1, UY]; field_simp; /-> ⊢ q.2 ^ 2 * 2 + cc * (1 - q.2 ^ 2) + cc * (1 - q.2 ^ 2) * cos q.1 - (q.2 ^ 2 * 2 + cc * (1 - q.2 ^ 2) - cc * (1 - q.2 ^ 2) * cos q.1) = cc * (1 - q.2 ^ 2) * 2 * cos q.1 -/ ring
  have i0 : inner ℝ (x 0) (x 0) = rr 0 x ^ 2 := real_inner_self_eq_norm_sq _
  have i1 : inner ℝ (x 1) (x 1) = rr 1 x ^ 2 := real_inner_self_eq_norm_sq _
  have i2 : inner ℝ (x 0) (x 1) = (rr 0 x ^ 2 + rr 1 x ^ 2 - rr 2 x ^ 2) / 2 := by
    simp only [rr, yy, Matrix.cons_val, norm_sub_sq_real]; /-> ⊢ inner ℝ (x 0) (x 1) = (‖x 0‖ ^ 2 + ‖x 1‖ ^ 2 - (‖x 0‖ ^ 2 - 2 * inner ℝ (x 0) (x 1) + ‖x 1‖ ^ 2)) / 2 -/ ring
  simp only [vec, e1, e2, e3, inner_sub_left, inner_sub_right, real_inner_smul_left, real_inner_smul_right,
    real_inner_comm (x 0) (x 1), i0, i1, i2, r0, r1, r2, Form, Gam]
  simp only [sg, UX, UY]; ring

def M3 (F : ℝ → ℝ → ℝ → ℝ) : Prop := Measurable fun p : P3 => F p.1 p.2.1 p.2.2
lemma ip_vec {cc} (h : 0 < cc) : ∃ K > 0, ∀ F G, M3 F → M3 G → L2 (vec cc F · 2) → L2 (vec cc G · 2) →
    ip (vec cc F · 2) (vec cc G · 2) =
      K * ∫ p in Ioi (0:ℝ) ×ˢ box2, p.1 ^ 7 * W0 p.2 * BB cc (UX p.2) (UY p.2) * Form cc (F p.1) (G p.1) p.2 := by
  obtain ⟨K, k0, hK⟩ := (chart2 (k := √cc⁻¹) (by positivity)).real (measurableSet_Ioi.prod box2_meas)
    (by unfold wgt; fun_prop) (by unfold cfg pos jac; fun_prop) (by
      --> ⊢ ∀ p ∈ Ioi 0 ×ˢ Ioo 0 π ×ˢ Ioo 0 1, 0 ≤ √cc⁻¹ * √p.1 * wgt (p.1 * (1 - p.2.2 ^ 2)) p.2.1 (√cc⁻¹ * √p.1 * p.2.2)
      rintro ⟨S, θ, w⟩ ⟨(h0 : 0 < S), h1, (h2 : 0 < w), (h3 : w < 1)⟩
      --> S θ w : ℝ;  h0 : 0 < S;  h1 : (S, θ, w).2.1 ∈ Ioo 0 π;  h2 : 0 < w;  h3 : w < 1
      --> ⊢ 0 ≤ √cc⁻¹ * √(S, θ, w).1 * wgt ((S, θ, w).1 * (1 - (S, θ, w).2.2 ^ 2)) (S, θ, w).2.1 (√cc⁻¹ * √(S, θ, w).1 * (S, θ, w).2.2)
      have : 0 < sin θ := sin_pos_of_mem_Ioo h1
      have : 0 < 1 - w ^ 2 := by nlinarith
      simp only [wgt]; /-> ⊢ 0 ≤ √cc⁻¹ * √S * (√cc⁻¹ * √S * w * sin θ * ((S * (1 - w ^ 2)) ^ 2 * ((√cc⁻¹ * √S * w) ^ 2 * ((√cc⁻¹ * √S * w) ^ 2 + S * (1 - w ^ 2)) + (S * (1 - w ^ 2)) ^ 2 * sin θ ^ 2 / 4))) -/ positivity)
  --> K : ℝ;  k0 : 0 < K
  --> hK : ∀ (F : E6 → ℝ), Measurable F → Invar F → ∫ (x : E6), F x = K * ∫ (p : ℝ × ℝ × ℝ) in Ioi 0 ×ˢ Ioo 0 π ×ˢ Ioo 0 1, √cc⁻¹ * √p.1 * wgt (p.1 * (1 - p.2.2 ^ 2)) p.2.1 (√cc⁻¹ * √p.1 * p.2.2) * F (cfg (p.1 * (1 - p.2.2 ^ 2)) p.2.1 (√cc⁻¹ * √p.1 * p.2.2))
  refine ⟨K / 3 * cc⁻¹, by positivity, fun F G hF hG lF lG => ?_⟩
  --> F G : ℝ → ℝ → ℝ → ℝ;  hF : M3 F;  hG : M3 G;  lF : L2 fun x => (vec cc F x).ofLp 2
  --> lG : L2 fun x => (vec cc G x).ofLp 2  ⊢ … = K / 3 * cc⁻¹ * …
  have m : ∀ F, M3 F → Measurable (vec cc F) := fun F hF =>
    ((hF.comp (f := fun x => (sL cc (rv x), XX cc (rv x), YY cc (rv x))) (by simp only [XX, YY, sL, rv]; fun_prop)).smul (measurable_pi_apply 0)).sub
    ((hF.comp (f := fun x => (sL cc (rv x), XX cc (rv x), -YY cc (rv x))) (by simp only [XX, YY, sL, rv]; fun_prop)).smul (measurable_pi_apply 1))
  have h1 := average (F := fun k x => vec cc F x k * vec cc G x k) (lF.int lG) fun R k hR x => by simp only [vec_rot, hR]
  --> h1 : ∫ (x : E6), ∑ k, (vec cc F x).ofLp k * (vec cc G x).ofLp k = 3 * ∫ (x : E6), (vec cc F x).ofLp 2 * (vec cc G x).ofLp 2
  have h2 := hK (fun x => inner ℝ (vec cc F x) (vec cc G x)) ((m F hF).inner (m G hG)) fun R x => by simp [vec_rot]
  --> h2 : ∫ (x : E6), inner ℝ (vec cc F x) (vec cc G x) = K * ∫ (p : ℝ × ℝ × ℝ) in Ioi 0 ×ˢ Ioo 0 π ×ˢ Ioo 0 1, √cc⁻¹ * √p.1 * wgt (p.1 * (1 - p.2.2 ^ 2)) p.2.1 (√cc⁻¹ * √p.1 * p.2.2) * inner ℝ (vec cc F (cfg (p.1 * (1 - p.2.2 ^ 2)) p.2.1 (√cc⁻¹ * √p.1 * p.2.2))) (vec cc G (cfg (p.1 * (1 - p.2.2 ^ 2)) p.2.1 (√cc⁻¹ * √p.1 * p.2.2)))
  have h3 : ∀ a b : Space, ∑ k, a k * b k = inner ℝ a b := fun a b => by simp [PiLp.inner_apply, mul_comm]
  simp only [h3, h2] at h1
  --> h1 : K * ∫ (p : ℝ × ℝ × ℝ) in Ioi 0 ×ˢ Ioo 0 π ×ˢ Ioo 0 1, √cc⁻¹ * √p.1 * wgt (p.1 * (1 - p.2.2 ^ 2)) p.2.1 (√cc⁻¹ * √p.1 * p.2.2) * inner ℝ (vec cc F (cfg (p.1 * (1 - p.2.2 ^ 2)) p.2.1 (√cc⁻¹ * √p.1 * p.2.2))) (vec cc G (cfg (p.1 * (1 - p.2.2 ^ 2)) p.2.1 (√cc⁻¹ * √p.1 * p.2.2))) = …
  rw [ip, ← mul_right_inj' three_ne_zero, ← h1, mul_assoc (K / 3), ← mul_assoc 3, mul_div_cancel₀ _ three_ne_zero, ← integral_const_mul cc⁻¹]
  --> ⊢ K * ∫ (p : ℝ × ℝ × ℝ) in Ioi 0 ×ˢ Ioo 0 π ×ˢ Ioo 0 1, √cc⁻¹ * √p.1 * wgt (p.1 * (1 - p.2.2 ^ 2)) p.2.1 (√cc⁻¹ * √p.1 * p.2.2) * inner ℝ (vec cc F (cfg (p.1 * (1 - p.2.2 ^ 2)) p.2.1 (√cc⁻¹ * √p.1 * p.2.2))) (vec cc G (cfg (p.1 * (1 - p.2.2 ^ 2)) p.2.1 (√cc⁻¹ * √p.1 * p.2.2))) = K * ∫ (a : ℝ × ℝ × ℝ) in Ioi 0 ×ˢ box2, cc⁻¹ * (a.1 ^ 7 * W0 a.2 * BB cc (UX a.2) (UY a.2) * Form cc (F a.1) (G a.1) a.2)
  congr 1
  --> ⊢ ∫ (p : ℝ × ℝ × ℝ) in Ioi 0 ×ˢ Ioo 0 π ×ˢ Ioo 0 1, √cc⁻¹ * √p.1 * wgt (p.1 * (1 - p.2.2 ^ 2)) p.2.1 (√cc⁻¹ * √p.1 * p.2.2) * inner ℝ (vec cc F (cfg (p.1 * (1 - p.2.2 ^ 2)) p.2.1 (√cc⁻¹ * √p.1 * p.2.2))) (vec cc G (cfg (p.1 * (1 - p.2.2 ^ 2)) p.2.1 (√cc⁻¹ * √p.1 * p.2.2))) = ∫ (a : ℝ × ℝ × ℝ) in Ioi 0 ×ˢ box2, cc⁻¹ * (a.1 ^ 7 * W0 a.2 * BB cc (UX a.2) (UY a.2) * Form cc (F a.1) (G a.1) a.2)
  refine setIntegral_congr_fun (measurableSet_Ioi.prod box2_meas) fun p hp => ?_
  --> p : ℝ × ℝ × ℝ;  hp : p ∈ Ioi 0 ×ˢ Ioo 0 π ×ˢ Ioo 0 1
  --> ⊢ … = cc⁻¹ * (p.1 ^ 7 * W0 p.2 * BB cc (UX p.2) (UY p.2) * Form cc (F p.1) (G p.1) p.2)
  have h0 : 0 < p.1 := hp.1
  have e : ∀ t R θ w, t * wgt R θ (t * w) = t ^ 2 * w * sin θ * (R ^ 2 * (t ^ 2 * w ^ 2 * (t ^ 2 * w ^ 2 + R) + R ^ 2 * sin θ ^ 2 / 4)) :=
    fun _ _ _ _ => by unfold wgt; /-> ⊢ x✝³ * (x✝³ * x✝ * sin x✝¹ * (x✝² ^ 2 * ((x✝³ * x✝) ^ 2 * ((x✝³ * x✝) ^ 2 + x✝²) + x✝² ^ 2 * sin x✝¹ ^ 2 / 4))) = x✝³ ^ 2 * x✝ * sin x✝¹ * (x✝² ^ 2 * (x✝³ ^ 2 * x✝ ^ 2 * (x✝³ ^ 2 * x✝ ^ 2 + x✝²) + x✝² ^ 2 * sin x✝¹ ^ 2 / 4)) -/ ring
  simp only [inner_vec h h0 hp.2, e]
  --> ⊢ (√cc⁻¹ * √p.1) ^ 2 * p.2.2 * sin p.2.1 * ((p.1 * (1 - p.2.2 ^ 2)) ^ 2 * ((√cc⁻¹ * √p.1) ^ 2 * p.2.2 ^ 2 * ((√cc⁻¹ * √p.1) ^ 2 * p.2.2 ^ 2 + p.1 * (1 - p.2.2 ^ 2)) + (p.1 * (1 - p.2.2 ^ 2)) ^ 2 * sin p.2.1 ^ 2 / 4)) * (p.1 ^ 2 * Form cc (F p.1) (G p.1) p.2) = …
  rw [mul_pow, sq_sqrt h0.le, sq_sqrt (by positivity), sin_sq]
  --> ⊢ cc⁻¹ * p.1 * p.2.2 * sin p.2.1 * ((p.1 * (1 - p.2.2 ^ 2)) ^ 2 * (cc⁻¹ * p.1 * p.2.2 ^ 2 * (cc⁻¹ * p.1 * p.2.2 ^ 2 + p.1 * (1 - p.2.2 ^ 2)) + (p.1 * (1 - p.2.2 ^ 2)) ^ 2 * (1 - cos p.2.1 ^ 2) / 4)) * … = …
  simp only [W0, BB, sg, UX, UY]; /-> ⊢ … = cc⁻¹ * (p.1 ^ 7 * (sin p.2.1 * (p.2.2 * (1 - p.2.2 ^ 2))) * ((1 - p.2.2 ^ 2) * ((1 / cc + (1 / 2 - 1 / cc) * (1 - p.2.2 ^ 2)) ^ 2 - ((1 - p.2.2 ^ 2) * cos p.2.1) ^ 2 / 4)) * Form cc (F p.1) (G p.1) p.2) -/ ring

def rad (k : ℕ) (a b : ℝ) : ℝ := k.factorial / (a + b) ^ (k + 1)
def sepf (k : ℕ) (a b : ℝ) (g : ℝ × ℝ → ℝ) (p : P3) : ℝ := p.1 ^ k * (exp (-a * p.1) * exp (-b * p.1)) * g p.2
lemma sep_int (k) {a b : ℝ} (ha : 0 < a) (hb : 0 < b) {g} (hg : Continuous g) :
    IntegrableOn (sepf k a b g) (Ioi 0 ×ˢ box2) ∧ ∫ p in Ioi 0 ×ˢ box2, sepf k a b g p = rad k a b * ∫ q in box2, g q := by
  have h : ∫ s in Ioi (0:ℝ), s ^ k * (exp (-a * s) * exp (-b * s)) = rad k a b := by
    have := integral_rpow_mul_exp_neg_mul_Ioi (a := k + 1) (by positivity) (add_pos ha hb)
    --> this : ∫ (t : ℝ) in Ioi 0, t ^ (↑k + 1 - 1) * rexp (-((a + b) * t)) = (1 / (a + b)) ^ (↑k + 1) * Gamma (↑k + 1)
    rw [Gamma_nat_eq_factorial, add_sub_cancel_right, ← Nat.cast_add_one] at this
    --> this : ∫ (t : ℝ) in Ioi 0, t ^ ↑k * rexp (-((a + b) * t)) = (1 / (a + b)) ^ ↑(k + 1) * ↑k.factorial
    simp only [rpow_natCast, add_mul, neg_add, exp_add, ← neg_mul] at this
    --> this : ∫ (t : ℝ) in Ioi 0, t ^ k * (rexp (-a * t) * rexp (-b * t)) = (1 / (a + b)) ^ (k + 1) * ↑k.factorial
    rw [this, rad, one_div_pow]; /-> ⊢ 1 / (a + b) ^ (k + 1) * ↑k.factorial = ↑k.factorial / (a + b) ^ (k + 1) -/ ring
  refine ⟨?_, h ▸ setIntegral_prod_mul (fun s : ℝ => s ^ k * (exp (-a * s) * exp (-b * s))) g _ _⟩
  --> ⊢ IntegrableOn (sepf k a b g) (Ioi 0 ×ˢ box2) volume
  rw [IntegrableOn, Measure.volume_eq_prod, ← Measure.prod_restrict]
  --> ⊢ Integrable (sepf k a b g) ((volume.restrict (Ioi 0)).prod (volume.restrict box2))
  exact (Integrable.of_integral_ne_zero (h.trans_ne (by unfold rad; positivity))).mul_prod (box2_int hg)

def Moments (W : ℝ × ℝ → ℝ) (μ η : ℕ → ℝ) : Prop :=
  Continuous W ∧ ∀ m h, ∫ q in box2, W q * (cos q.1 ^ (2 * h) * (1 - q.2 ^ 2) ^ m) = η h * μ m
def mu0 (m : ℕ) : ℝ := 1 / (2 * (m : ℝ) + 4)
def mu1 (m : ℕ) : ℝ := ∏ l ∈ Finset.range m, (2 * (l : ℝ) + 2) / (2 * l + 3)
def eta0 (h : ℕ) : ℝ := 2 / (2 * (h : ℝ) + 1)
def eta1 (h : ℕ) : ℝ := π * ∏ l ∈ Finset.range h, (2 * (l : ℝ) + 1) / (2 * l + 2)
lemma box2_mul (f g : ℝ → ℝ) : ∫ q in box2, f q.1 * g q.2 = (∫ θ in 0..π, f θ) * ∫ w in 0..1, g w := by
  rw [intervalIntegral.integral_of_le pi_pos.le, intervalIntegral.integral_of_le zero_le_one, integral_Ioc_eq_integral_Ioo,
    integral_Ioc_eq_integral_Ioo]
  --> ⊢ ∫ (q : ℝ × ℝ) in box2, f q.1 * g q.2 = (∫ (t : ℝ) in Ioo 0 π, f t ∂volume) * ∫ (t : ℝ) in Ioo 0 1, g t ∂volume
  exact setIntegral_prod_mul f g _ _
lemma moments0 : Moments W0 mu0 eta0 := by
  refine ⟨by unfold W0; fun_prop, fun m h => ?_⟩
  --> m h : ℕ  ⊢ ∫ (q : ℝ × ℝ) in box2, W0 q * (cos q.1 ^ (2 * h) * (1 - q.2 ^ 2) ^ m) = eta0 h * mu0 m
  have := box2_mul (fun θ => cos θ ^ (2 * h) * sin θ) (fun w => (1 - w ^ 2) ^ (m + 1) * w)
  --> this : ∫ (q : ℝ × ℝ) in box2, cos q.1 ^ (2 * h) * sin q.1 * ((1 - q.2 ^ 2) ^ (m + 1) * q.2) = (∫ (θ : ℝ) in 0..π, cos θ ^ (2 * h) * sin θ) * ∫ (w : ℝ) in 0..1, (1 - w ^ 2) ^ (m + 1) * w
  rw [intervalIntegral.integral_eq_sub_of_hasDerivAt (f := fun θ => -cos θ ^ (2 * h + 1) / (2 * h + 1))
      (fun θ _ => (((hasDerivAt_cos θ).fun_pow _).fun_neg.div_const _).congr_deriv (by simp; /-> θ : ℝ;  x✝ : θ ∈ uIcc 0 π  ⊢ (2 * ↑h + 1) * cos θ ^ (2 * h) * sin θ / (2 * ↑h + 1) = cos θ ^ (2 * h) * sin θ -/ field_simp))
      (Continuous.intervalIntegrable (by fun_prop) _ _),
    intervalIntegral.integral_eq_sub_of_hasDerivAt (f := fun w : ℝ => -(1 - w ^ 2) ^ (m + 2) / (2 * m + 4))
      (fun w _ => ((((hasDerivAt_pow 2 w).const_sub 1).fun_pow _).fun_neg.div_const _).congr_deriv (by simp; field_simp; /-> this : … = (-cos π ^ (2 * h + 1) / (2 * ↑h + 1) - -cos 0 ^ (2 * h + 1) / (2 * ↑h + 1)) * …;  w : ℝ;  x✝ : w ∈ uIcc 0 1  ⊢ 2 * (↑m + 2) * w * (1 - w ^ 2) ^ (m + 1) = w * (1 - w ^ 2) ^ (m + 1) * (↑m * 2 + 4) -/ ring))
      (Continuous.intervalIntegrable (by fun_prop) _ _)] at this
  --> this : … = (-cos π ^ (2 * h + 1) / (2 * ↑h + 1) - -cos 0 ^ (2 * h + 1) / (2 * ↑h + 1)) * (-(1 - 1 ^ 2) ^ (m + 2) / (2 * ↑m + 4) - -(1 - 0 ^ 2) ^ (m + 2) / (2 * ↑m + 4))
  refine .trans (by congr 1; ext q; unfold W0; ring) (this.trans ?_)
  --> ⊢ (-cos π ^ (2 * h + 1) / (2 * ↑h + 1) - -cos 0 ^ (2 * h + 1) / (2 * ↑h + 1)) * (-(1 - 1 ^ 2) ^ (m + 2) / (2 * ↑m + 4) - -(1 - 0 ^ 2) ^ (m + 2) / (2 * ↑m + 4)) = eta0 h * mu0 m
  simp [eta0, mu0, pow_succ]; /-> ⊢ -(((2 * ↑h + 1)⁻¹ - -1 / (2 * ↑h + 1)) * (-1 / (2 * ↑m + 4))) = 2 / (2 * ↑h + 1) * (2 * ↑m + 4)⁻¹ -/ ring
lemma moments1 : Moments (fun _ => 1) mu1 eta1 := by
  refine ⟨continuous_const, fun m h => ?_⟩
  --> m h : ℕ
  --> ⊢ ∫ (q : ℝ × ℝ) in box2, (fun x => 1) q * (cos q.1 ^ (2 * h) * (1 - q.2 ^ 2) ^ m) = eta1 h * mu1 m
  simp only [one_mul]
  --> ⊢ ∫ (q : ℝ × ℝ) in box2, cos q.1 ^ (2 * h) * (1 - q.2 ^ 2) ^ m = eta1 h * mu1 m
  rw [box2_mul (fun θ => cos θ ^ (2 * h)) (fun w => (1 - w ^ 2) ^ m)]
  --> ⊢ (∫ (θ : ℝ) in 0..π, cos θ ^ (2 * h)) * ∫ (w : ℝ) in 0..1, (1 - w ^ 2) ^ m = eta1 h * mu1 m
  congr 1
  --> ⊢ ∫ (θ : ℝ) in 0..π, cos θ ^ (2 * h) = eta1 h
  · induction h with
    --> ⊢ ∫ (θ : ℝ) in 0..π, cos θ ^ (2 * 0) = eta1 0
    | zero => simp [eta1]
    --> ih : ∫ (θ : ℝ) in 0..π, cos θ ^ (2 * h) = eta1 h
    --> ⊢ ∫ (θ : ℝ) in 0..π, cos θ ^ (2 * (h + 1)) = eta1 (h + 1)
    | succ h ih => rw [mul_add, integral_cos_pow, ih, eta1, eta1, Finset.prod_range_succ]; simp only [sin_pi, sin_zero]; push_cast; /-> ⊢ (cos π ^ (2 * h + 1) * 0 - cos 0 ^ (2 * h + 1) * 0) / (2 * ↑h + 2) + (2 * ↑h + 1) / (2 * ↑h + 2) * (π * ∏ l ∈ Finset.range h, (2 * ↑l + 1) / (2 * ↑l + 2)) = π * ((∏ l ∈ Finset.range h, (2 * ↑l + 1) / (2 * ↑l + 2)) * ((2 * ↑h + 1) / (2 * ↑h + 2))) -/ ring
  --> ⊢ ∫ (w : ℝ) in 0..1, (1 - w ^ 2) ^ m = mu1 m
  · induction m with
    --> ⊢ ∫ (w : ℝ) in 0..1, (1 - w ^ 2) ^ 0 = mu1 0
    | zero => simp [mu1]
    | succ m ih =>
      --> ih : ∫ (w : ℝ) in 0..1, (1 - w ^ 2) ^ m = mu1 m
      --> ⊢ ∫ (w : ℝ) in 0..1, (1 - w ^ 2) ^ (m + 1) = mu1 (m + 1)
      have := intervalIntegral.integral_eq_sub_of_hasDerivAt (a := 0) (b := 1) (f := fun w : ℝ => w * (1 - w ^ 2) ^ (m + 1))
        (f' := fun w => (2 * m + 3) * (1 - w ^ 2) ^ (m + 1) - (2 * m + 2) * (1 - w ^ 2) ^ m)
        (fun w _ => ((hasDerivAt_id' w).fun_mul (((hasDerivAt_pow 2 w).const_sub 1).fun_pow _)).congr_deriv (by simp; /-> w : ℝ;  x✝ : w ∈ uIcc 0 1  ⊢ (1 - w ^ 2) ^ (m + 1) + -(w * ((↑m + 1) * (1 - w ^ 2) ^ m * (2 * w))) = (2 * ↑m + 3) * (1 - w ^ 2) ^ (m + 1) - (2 * ↑m + 2) * (1 - w ^ 2) ^ m -/ ring))
        (Continuous.intervalIntegrable (by fun_prop) _ _)
      --> this : ∫ (y : ℝ) in 0..1, (2 * ↑m + 3) * (1 - y ^ 2) ^ (m + 1) - (2 * ↑m + 2) * (1 - y ^ 2) ^ m = 1 * (1 - 1 ^ 2) ^ (m + 1) - 0 * (1 - 0 ^ 2) ^ (m + 1)
      rw [intervalIntegral.integral_sub (Continuous.intervalIntegrable (by fun_prop) _ _) (Continuous.intervalIntegrable (by fun_prop) _ _)] at this
      --> this : (∫ (x : ℝ) in 0..1, (2 * ↑m + 3) * (1 - x ^ 2) ^ (m + 1)) - ∫ (x : ℝ) in 0..1, (2 * ↑m + 2) * (1 - x ^ 2) ^ m = …
      simp [ih] at this
      --> this : ((2 * ↑m + 3) * ∫ (x : ℝ) in 0..1, (1 - x ^ 2) ^ (m + 1)) - (2 * ↑m + 2) * mu1 m = 0
      rw [mu1, Finset.prod_range_succ, ← mu1]; field_simp; /-> ⊢ (∫ (w : ℝ) in 0..1, (1 - w ^ 2) ^ (m + 1)) * (2 * ↑m + 3) = mu1 m * 2 * (↑m + 1) -/ linarith
lemma Moments.form {W μ η} (hW : Moments W μ η) (cc) {K J c} (h : Supp K J c) (K' J' d) :
    ∫ q in box2, W q * Form cc (ev K J c) (ev K' J' d) q = 2 * dot K' J' d (mom μ η (K + 2) (J + 2) (gram cc c)) := by
  obtain ⟨hW, hm⟩ := hW
  --> hW : Continuous W
  --> hm : ∀ (m h : ℕ), ∫ (q : ℝ × ℝ) in box2, W q * (cos q.1 ^ (2 * h) * (1 - q.2 ^ 2) ^ m) = η h * μ m
  have m : ∀ a b : ℕ, 2 * (μ (a + b) * if b % 2 = 0 then η (b / 2) else 0) = ∫ q in box2, W q * UX q ^ a * (UY q ^ b + (-UY q) ^ b) := by
    intro a b
    --> a b : ℕ
    split_ifs with e
    --> e : b % 2 = 0
    --> ⊢ 2 * (μ (a + b) * η (b / 2)) = ∫ (q : ℝ × ℝ) in box2, W q * UX q ^ a * (UY q ^ b + (-UY q) ^ b)
    · obtain ⟨k, rfl⟩ := Nat.dvd_of_mod_eq_zero e
      --> k : ℕ;  e : 2 * k % 2 = 0
      --> ⊢ 2 * (μ (a + 2 * k) * η (2 * k / 2)) = ∫ (q : ℝ × ℝ) in box2, W q * UX q ^ a * (UY q ^ (2 * k) + (-UY q) ^ (2 * k))
      rw [mul_comm (μ _), ← hm, ← integral_const_mul]; congr 1; ext q
      --> q : ℝ × ℝ  ⊢ 2 * (W q * (cos q.1 ^ (2 * (2 * k / 2)) * (1 - q.2 ^ 2) ^ (a + 2 * k))) = …
      simp only [(even_two_mul k).neg_pow, UX, UY, mul_pow, pow_add, Nat.mul_div_cancel_left _ two_pos]; /-> ⊢ 2 * (W q * (cos q.1 ^ (2 * k) * ((1 - q.2 ^ 2) ^ a * (1 - q.2 ^ 2) ^ (2 * k)))) = W q * (1 - q.2 ^ 2) ^ a * ((1 - q.2 ^ 2) ^ (2 * k) * cos q.1 ^ (2 * k) + (1 - q.2 ^ 2) ^ (2 * k) * cos q.1 ^ (2 * k)) -/ ring
    --> e : ¬b % 2 = 0
    --> ⊢ 2 * (μ (a + b) * 0) = ∫ (q : ℝ × ℝ) in box2, W q * UX q ^ a * (UY q ^ b + (-UY q) ^ b)
    · simp [(Nat.odd_iff.2 (by omega) : Odd b).neg_pow]
  have sum : ∀ (n) (f : ℕ → ℝ × ℝ → ℝ) (v : ℕ → ℝ), (∀ i, IntegrableOn (f i) box2 ∧ ∫ q in box2, f i q = v i) →
      IntegrableOn (fun q => ∑ i ∈ Finset.range n, f i q) box2 ∧ ∫ q in box2, ∑ i ∈ Finset.range n, f i q = ∑ i ∈ Finset.range n, v i :=
    fun n f v h => ⟨integrable_finsetSum _ fun i _ => (h i).1, by rw [integral_finsetSum _ fun i _ => (h i).1]; /-> n : ℕ;  f : ℕ → ℝ × ℝ → ℝ;  v : ℕ → ℝ;  h : ∀ (i : ℕ), IntegrableOn (f i) box2 volume ∧ ∫ (q : ℝ × ℝ) in box2, f i q = v i  ⊢ ∑ i ∈ Finset.range n, ∫ (a : ℝ × ℝ) in box2, f i a ∂volume = ∑ i ∈ Finset.range n, v i -/ simp only [(h _).2]⟩
  simp only [Form, ← ev_gram h, dot, mom_eq]
  --> ⊢ ∫ (q : ℝ × ℝ) in box2, W q * (ev K' J' d (UX q) (UY q) * ev (K + 2) (J + 2) (gram cc c) (UX q) (UY q) + ev K' J' d (UX q) (-UY q) * ev (K + 2) (J + 2) (gram cc c) (UX q) (-UY q)) = 2 * ∑ x ∈ Finset.range J', ∑ x_1 ∈ Finset.range (K' - x), d x_1 x * ∑ b ∈ Finset.range (J + 2), ∑ a ∈ Finset.range (K + 2 - b), gram cc c a b * (μ (a + x_1 + (b + x)) * if (b + x) % 2 = 0 then η ((b + x) / 2) else 0)
  simp only [ev.eq_1 K' J' d, Finset.sum_mul]
  --> ⊢ ∫ (q : ℝ × ℝ) in box2, W q * (∑ x ∈ Finset.range J', ∑ i ∈ Finset.range (K' - x), d i x * UX q ^ i * UY q ^ x * … + ∑ x ∈ Finset.range J', ∑ i ∈ Finset.range (K' - x), d i x * UX q ^ i * (-UY q) ^ x * …) = …
  simp only [ev, Finset.mul_sum, ← Finset.sum_add_distrib]
  refine (sum _ _ _ fun j => sum _ _ _ fun i => sum _ _ _ fun b => sum _ _ _ fun a => ⟨box2_int (by unfold UX UY; fun_prop), ?_⟩).2
  --> j i b a : ℕ
  --> ⊢ ∫ (q : ℝ × ℝ) in box2, W q * (d i j * UX q ^ i * UY q ^ j * (gram cc c a b * UX q ^ a * UY q ^ b) + d i j * UX q ^ i * (-UY q) ^ j * (gram cc c a b * UX q ^ a * (-UY q) ^ b)) = 2 * (d i j * (gram cc c a b * (μ (a + i + (b + j)) * if (b + j) % 2 = 0 then η ((b + j) / 2) else 0)))
  rw [mul_left_comm 2, mul_left_comm 2, m, ← integral_const_mul, ← integral_const_mul]
  --> ⊢ … = ∫ (a_1 : ℝ × ℝ) in box2, d i j * (gram cc c a b * (W a_1 * UX a_1 ^ (a + i) * (UY a_1 ^ (b + j) + (-UY a_1) ^ (b + j))))
  congr 1; ext q; simp only [pow_add]; /-> q : ℝ × ℝ  ⊢ … = d i j * (gram cc c a b * (W q * (UX q ^ a * UX q ^ i) * (UY q ^ b * UY q ^ j + (-UY q) ^ b * (-UY q) ^ j))) -/ ring
@[fun_prop] lemma form_cont (cc K J c K' J' d) : Continuous (Form cc (ev K J c) (ev K' J' d)) := by
  unfold Form Gam ev sg UX UY; fun_prop

/-- A family of blocks. -/
structure Fam where
  cc : ℝ
  lam : ℝ
  ex : ℕ → ℝ
  K : ℕ → ℕ
  J : ℕ → ℕ
  P : ℕ → Tab
namespace Fam
variable (T : Fam)
def b (n : ℕ) : Blk := ⟨T.cc, T.ex n, T.K n, T.J n⟩
def Q (p n : ℕ) : Tab := fun i j =>
  if j < T.J n + 2 ∧ i + j < T.K n + 3 then opQ iM T.cc (T.ex n) T.lam p (tm (T.P n) i j) (tm (flp (T.P n)) i j) else 0
def u (n : ℕ) : E6 → ℝ := trial (T.b n) (T.P n)
abbrev f (p n : ℕ) := ev (T.K n + 3) (T.J n + 2) (T.Q p n)
def r (n : ℕ) : E6 → ℝ := comb (fun _ : Fin 3 => 1) fun p => piece T.cc (T.ex n) p (T.f p n)
def pair (p n m : ℕ) : ℝ := dot (T.K m + 3) (T.J m + 2) (T.Q p m) (mom mu0 eta0 (T.K n + 2) (T.J n + 2) (gram T.cc (T.P n)))
def V (n p m q : ℕ) : ℝ := rad (3 + p + q) (T.ex n) (T.ex m) *
  dot (T.K m + 3) (T.J m + 2) (T.Q q m) (mom mu1 eta1 (T.K n + 5) (T.J n + 4) (gram T.cc (T.Q p n)))
lemma Q_supp (p n) : Supp (T.K n + 3) (T.J n + 2) (T.Q p n) := fun _ _ h => if_neg h
lemma V_eq (n p m q) : 2 * T.V n p m q = rad (3 + p + q) (T.ex n) (T.ex m) * ∫ x in box2, Form T.cc (T.f p n) (T.f q m) x := by
  have := moments1.form T.cc (T.Q_supp p n) (T.K m + 3) (T.J m + 2) (T.Q q m)
  --> this : ∫ (q_1 : ℝ × ℝ) in box2, 1 * Form T.cc (ev (T.K n + 3) (T.J n + 2) (T.Q p n)) (ev (T.K m + 3) (T.J m + 2) (T.Q q m)) q_1 = 2 * dot (T.K m + 3) (T.J m + 2) (T.Q q m) (mom mu1 eta1 (T.K n + 3 + 2) (T.J n + 2 + 2) (gram T.cc (T.Q p n)))
  simp only [one_mul] at this
  --> this : ∫ (q_1 : ℝ × ℝ) in box2, … = …
  rw [this, V]; /-> ⊢ 2 * (rad (3 + p + q) (T.ex n) (T.ex m) * dot (T.K m + 3) (T.J m + 2) (T.Q q m) (mom mu1 eta1 (T.K n + 5) (T.J n + 4) (gram T.cc (T.Q p n)))) = rad (3 + p + q) (T.ex n) (T.ex m) * (2 * dot (T.K m + 3) (T.J m + 2) (T.Q q m) (mom mu1 eta1 (T.K n + 3 + 2) (T.J n + 2 + 2) (gram T.cc (T.Q p n)))) -/ ring
lemma V_symm (n p m q) : T.V n p m q = T.V m q n p := by
  rw [← mul_right_inj' two_ne_zero, V_eq, V_eq, rad, rad, add_right_comm 3, add_comm (T.ex n)]
  --> ⊢ ↑(3 + q + p).factorial / (T.ex m + T.ex n) ^ (3 + q + p + 1) * ∫ (x : ℝ × ℝ) in box2, Form T.cc (T.f p n) (T.f q m) x = ↑(3 + q + p).factorial / (T.ex m + T.ex n) ^ (3 + q + p + 1) * ∫ (x : ℝ × ℝ) in box2, Form T.cc (T.f q m) (T.f p n) x
  congr 2; ext x; simp only [Form, Gam, neg_neg]; /-> x : ℝ × ℝ  ⊢ (long) -/ ring

theorem facts (hc : 0 < T.cc ∧ T.cc ≤ 1) (hP : ∀ n, Supp (T.K n) (T.J n) (T.P n)) {N} (ha : ∀ n : Fin N, 0 < T.ex n) :
    (∀ n : Fin N, Res T.lam (T.u n) (T.r n)) ∧ ∃ K > 0,
    (∀ n m : Fin N, ip (T.u n) (T.u m) = K * (rad 7 (T.ex n) (T.ex m) * T.pair 3 n m)) ∧
    (∀ n m : Fin N, qq T.lam (T.u n) (T.u m) = K * ∑ p ∈ Finset.range 3, rad (5 + p) (T.ex n) (T.ex m) * T.pair p n m) ∧
    ∀ c : Fin N → ℝ, ip (comb c (T.r ·)) (comb c (T.r ·)) ≤
      K * (1.3 * ∑ i : Fin N × Fin 3, ∑ j : Fin N × Fin 3, c i.1 * c j.1 * T.V i.1 i.2 j.1 j.2) := by
  have hf : ∀ p n, T.f p n = QQ (T.b n) (T.P n) T.lam p := fun p n => funext₂ fun X Y =>
    (rep_opQ (hP n) _ _ _ _ p X Y).eq fun i j h => if_pos h
  have ad : ∀ n : Fin N, Adm (T.u n) := fun n => trial_adm (b := T.b n) hc (ha n) _
  have l2 : ∀ (n : Fin N) p q, L2 (piece T.cc (T.ex n) p (T.f q n)) := fun n p q => piece_l2 hc (ha n) _ _ _ _
  have res : ∀ n : Fin N, Res T.lam (T.u n) (T.r n) := fun n => res_of (ad n) (L2_comb (fun p => l2 n _ _) _) fun x hx => by
    --> n : Fin N;  x : E6;  hx : x ∈ Om  ⊢ HH T.lam (T.u ↑n) x = T.r (↑n) x
    simp only [r, comb, one_mul, hf]; /-> ⊢ HH T.lam (T.u ↑n) x = ∑ x_1, piece T.cc (T.ex ↑n) (↑x_1) (QQ (T.b ↑n) (T.P ↑n) T.lam ↑x_1) x -/ exact (HH_trial (b := T.b n) hc.1 _ _ hx).1
  obtain ⟨K, k0, hK⟩ := ip_vec hc.1
  --> K : ℝ;  k0 : K > 0
  --> hK : ∀ (F G : ℝ → ℝ → ℝ → ℝ), M3 F → M3 G → (L2 fun x => (vec T.cc F x).ofLp 2) → (L2 fun x => (vec T.cc G x).ofLp 2) → (ip (fun x => (vec T.cc F x).ofLp 2) fun x => (vec T.cc G x).ofLp 2) = K * ∫ (p : ℝ × ℝ × ℝ) in Ioi 0 ×ˢ box2, p.1 ^ 7 * W0 p.2 * BB T.cc (UX p.2) (UY p.2) * Form T.cc (F p.1) (G p.1) p.2
  have A : ∀ (n m : Fin N) p q, ip (T.u n) (piece T.cc (T.ex m) p (T.f q m)) = K * 2 * (rad (5 + p) (T.ex n) (T.ex m) * T.pair q n m) := by
    intro n m p q
    --> n m : Fin N;  p q : ℕ
    refine (hK _ _ (by unfold M3 ev; fun_prop) (by unfold M3 pF f ev BB sg; fun_prop) (ad n).l2 (l2 m p q)).trans ?_
    --> ⊢ K * ∫ (p_1 : ℝ × ℝ × ℝ) in Ioi 0 ×ˢ box2, p_1.1 ^ 7 * W0 p_1.2 * BB T.cc (UX p_1.2) (UY p_1.2) * Form T.cc (fun X Y => ev (T.b ↑n).K (T.b ↑n).J (T.P ↑n) X Y * rexp (-(T.b ↑n).a * p_1.1)) (pF T.cc (T.ex ↑m) p (T.f q ↑m) p_1.1) p_1.2 = …
    have := moments0.1
    --> this : Continuous W0
    rw [mul_assoc, mul_left_comm 2, pair, ← moments0.form _ (hP n), ← (sep_int _ (ha n) (ha m) (by fun_prop)).2]
    --> ⊢ … = K * ∫ (p_1 : ℝ × ℝ × ℝ) in Ioi 0 ×ˢ box2, sepf (5 + p) (T.ex ↑n) (T.ex ↑m) (fun q_1 => W0 q_1 * Form T.cc (ev (T.K ↑n) (T.J ↑n) (T.P ↑n)) (ev (T.K ↑m + 3) (T.J ↑m + 2) (T.Q q ↑m)) q_1) p_1
    congr 1
    --> ⊢ ∫ (p_1 : ℝ × ℝ × ℝ) in Ioi 0 ×ˢ box2, p_1.1 ^ 7 * W0 p_1.2 * BB T.cc (UX p_1.2) (UY p_1.2) * Form T.cc (fun X Y => ev (T.b ↑n).K (T.b ↑n).J (T.P ↑n) X Y * rexp (-(T.b ↑n).a * p_1.1)) (pF T.cc (T.ex ↑m) p (T.f q ↑m) p_1.1) p_1.2 = ∫ (p_1 : ℝ × ℝ × ℝ) in Ioi 0 ×ˢ box2, sepf (5 + p) (T.ex ↑n) (T.ex ↑m) (fun q_1 => W0 q_1 * Form T.cc (ev (T.K ↑n) (T.J ↑n) (T.P ↑n)) (ev (T.K ↑m + 3) (T.J ↑m + 2) (T.Q q ↑m)) q_1) p_1
    refine setIntegral_congr_fun (measurableSet_Ioi.prod box2_meas) fun x hx => ?_
    --> x : ℝ × ℝ × ℝ;  hx : x ∈ Ioi 0 ×ˢ box2
    --> ⊢ x.1 ^ 7 * W0 x.2 * BB T.cc (UX x.2) (UY x.2) * Form T.cc (fun X Y => … * rexp (-(T.b ↑n).a * x.1)) (pF T.cc (T.ex ↑m) p (T.f q ↑m) x.1) x.2 = sepf (5 + p) (T.ex ↑n) (T.ex ↑m) … x
    have : 0 < x.1 := hx.1
    have := (BB_pos hc hx.2).1
    --> this : 0 < BB T.cc (UX x.2) (UY x.2)
    simp only [sepf, Form, Gam, pF, BB_neg, neg_neg, b, f]; field_simp; ring
  refine ⟨res, K * 2, by positivity, fun n m => ?_, fun n m => ?_, fun c => ?_⟩
  --> n m : Fin N  ⊢ ip (T.u ↑n) (T.u ↑m) = K * 2 * (rad 7 (T.ex ↑n) (T.ex ↑m) * T.pair 3 ↑n ↑m)
  · rw [← A n m 2 3]
    --> ⊢ ip (T.u ↑n) (T.u ↑m) = ip (T.u ↑n) (piece T.cc (T.ex ↑m) 2 (T.f 3 ↑m))
    exact integral_congr_ae (ae_Om.mono fun x hx => congrArg (T.u n x * ·) (hf 3 m ▸ (HH_trial (b := T.b m) hc.1 _ _ hx).2))
  --> n m : Fin N
  --> ⊢ qq T.lam (T.u ↑n) (T.u ↑m) = K * 2 * ∑ p ∈ Finset.range 3, rad (5 + p) (T.ex ↑n) (T.ex ↑m) * T.pair p ↑n ↑m
  · rw [qq_comm, (res m).2.2 _ (ad n), r, ip_comb (fun p => l2 m _ _) (ad n).l2, Finset.sum_range, Finset.mul_sum]
    --> ⊢ ∑ a, 1 * ip (piece T.cc (T.ex ↑m) (↑a) (T.f ↑a ↑m)) (T.u ↑n) = ∑ i, K * 2 * (rad (5 + ↑i) (T.ex ↑n) (T.ex ↑m) * T.pair ↑i ↑n ↑m)
    simp only [one_mul, ip_comm _ (T.u n), A]
  --> c : Fin N → ℝ
  --> ⊢ ip (comb c fun x => T.r ↑x) (comb c fun x => T.r ↑x) ≤ K * 2 * (1.3 * ∑ i, ∑ j, c i.1 * c j.1 * T.V ↑i.1 ↑i.2 ↑j.1 ↑j.2)
  set F : ℝ → ℝ → ℝ → ℝ := fun s X Y => ∑ i : Fin N × Fin 3, c i.1 * pF T.cc (T.ex i.1) i.2 (T.f i.2 i.1) s X Y with hF
  have e : comb c (T.r ·) = (vec T.cc F · 2) := by
    ext x
    --> x : E6  ⊢ comb c (fun x => T.r ↑x) x = (vec T.cc F x).ofLp 2
    simp only [comb, r, piece, vec, F, PiLp.sub_apply, PiLp.smul_apply, smul_eq_mul, Finset.sum_mul, ← Finset.sum_sub_distrib,
      Fintype.sum_prod_type, Finset.mul_sum]
    exact Finset.sum_congr rfl fun _ _ => Finset.sum_congr rfl fun _ _ => by ring
  have m : M3 F := by rw [hF]; unfold M3 pF f ev BB sg; /-> ⊢ Measurable fun p => (fun s X Y => ∑ i, c i.1 * ((∑ j ∈ Finset.range (T.J ↑i.1 + 2), ∑ i_1 ∈ Finset.range (T.K ↑i.1 + 3 - j), T.Q (↑i.2) (↑i.1) i_1 j * X ^ i_1 * Y ^ j) * s ^ (↑i.2 + 1) * rexp (-T.ex ↑i.1 * s) / (s ^ 3 * (X * ((1 / T.cc + (1 / 2 - 1 / T.cc) * X) ^ 2 - Y ^ 2 / 4))))) p.1 p.2.1 p.2.2 -/ fun_prop
  have l : L2 (vec T.cc F · 2) := e ▸ L2_comb (fun n => (res n).2.1) c
  have S := fun i j : Fin N × Fin 3 => sep_int (3 + i.2 + j.2) (ha i.1) (ha j.1) (form_cont T.cc _ _ (T.Q i.2 i.1) _ _ (T.Q j.2 j.1) :
    Continuous (Form T.cc (T.f i.2 i.1) (T.f j.2 j.1)))
  have I := fun i j (_ : j ∈ Finset.univ) => (S i j).1.const_mul (c i.1 * c j.1)
  --> I : ∀ (i j : Fin N × Fin 3), j ∈ Finset.univ → Integrable (fun x => c i.1 * c j.1 * sepf (3 + ↑i.2 + ↑j.2) (T.ex ↑i.1) (T.ex ↑j.1) (Form T.cc (ev (T.K ↑i.1 + 3) (T.J ↑i.1 + 2) (T.Q ↑i.2 ↑i.1)) (ev (T.K ↑j.1 + 3) (T.J ↑j.1 + 2) (T.Q ↑j.2 ↑j.1))) x) (volume.restrict (Ioi 0 ×ˢ box2))
  rw [e, hK F F m m l l, mul_assoc, mul_left_comm 2]
  --> ⊢ K * ∫ (p : ℝ × ℝ × ℝ) in Ioi 0 ×ˢ box2, p.1 ^ 7 * W0 p.2 * BB T.cc (UX p.2) (UY p.2) * Form T.cc (F p.1) (F p.1) p.2 ≤ K * (1.3 * (2 * …))
  refine mul_le_mul_of_nonneg_left ?_ k0.le
  --> ⊢ ∫ (p : ℝ × ℝ × ℝ) in Ioi 0 ×ˢ box2, p.1 ^ 7 * W0 p.2 * BB T.cc (UX p.2) (UY p.2) * Form T.cc (F p.1) (F p.1) p.2 ≤ 1.3 * (2 * ∑ i, ∑ j, c i.1 * c j.1 * T.V ↑i.1 ↑i.2 ↑j.1 ↑j.2)
  simp only [Finset.mul_sum _ _ (2 : ℝ), mul_left_comm (2 : ℝ), V_eq, ← (S _ _).2, ← integral_const_mul (c _ * c _),
    ← integral_finsetSum _ (I _)]
  --> ⊢ … ≤ 1.3 * ∑ x, ∫ (a : P3) in Ioi 0 ×ˢ box2, ∑ i, c x.1 * c i.1 * sepf (3 + ↑x.2 + ↑i.2) (T.ex ↑x.1) (T.ex ↑i.1) (Form T.cc (ev (T.K ↑x.1 + 3) (T.J ↑x.1 + 2) (T.Q ↑x.2 ↑x.1)) (ev (T.K ↑i.1 + 3) (T.J ↑i.1 + 2) (T.Q ↑i.2 ↑i.1))) a
  rw [← integral_finsetSum _ fun i _ => integrable_finsetSum _ (I i), ← integral_const_mul]
  --> ⊢ … ≤ ∫ (a : P3) in Ioi 0 ×ˢ box2, 1.3 * ∑ i, ∑ i_1, c i.1 * c i_1.1 * sepf (3 + ↑i.2 + ↑i_1.2) (T.ex ↑i.1) (T.ex ↑i_1.1) (Form T.cc … (ev (T.K ↑i_1.1 + 3) (T.J ↑i_1.1 + 2) (T.Q ↑i_1.2 ↑i_1.1))) a
  have nn : ∀ x ∈ Ioi (0:ℝ) ×ˢ box2, 0 ≤ Form T.cc (F x.1) (F x.1) x.2 := fun x hx =>
    nonneg_of_mul_nonneg_right (inner_vec hc.1 hx.1 hx.2 F F ▸ real_inner_self_nonneg) (pow_pos hx.1 2)
  refine integral_mono_of_nonneg ?_ ((integrable_finsetSum _ fun i _ => integrable_finsetSum _ (I i)).const_mul _) ?_ <;>
    filter_upwards [ae_restrict_mem (measurableSet_Ioi.prod box2_meas)] with x hx <;>
    obtain ⟨b0, b1, b2⟩ := BB_pos hc hx.2 <;> have := nn x hx <;> have x0 : 0 < x.1 := hx.1
  --> x : ℝ × ℝ × ℝ;  hx : x ∈ Ioi 0 ×ˢ box2;  b0 : 0 < BB T.cc (UX x.2) (UY x.2);  b1 : 0 < W0 x.2
  --> b2 : W0 x.2 ≤ 1.3 * BB T.cc (UX x.2) (UY x.2);  this : 0 ≤ Form T.cc (F x.1) (F x.1) x.2
  --> x0 : 0 < x.1  ⊢ 0 x ≤ x.1 ^ 7 * W0 x.2 * BB T.cc (UX x.2) (UY x.2) * Form T.cc (F x.1) (F x.1) x.2
  · simp only [Pi.zero_apply]; /-> ⊢ 0 ≤ x.1 ^ 7 * W0 x.2 * BB T.cc (UX x.2) (UY x.2) * Form T.cc (F x.1) (F x.1) x.2 -/ positivity
  --> x : ℝ × ℝ × ℝ;  hx : x ∈ Ioi 0 ×ˢ box2;  b0 : 0 < BB T.cc (UX x.2) (UY x.2);  b1 : 0 < W0 x.2
  --> b2 : W0 x.2 ≤ 1.3 * BB T.cc (UX x.2) (UY x.2);  this : 0 ≤ Form T.cc (F x.1) (F x.1) x.2
  --> x0 : 0 < x.1
  --> ⊢ x.1 ^ 7 * W0 x.2 * BB T.cc (UX x.2) (UY x.2) * Form T.cc (F x.1) (F x.1) x.2 ≤ 1.3 * ∑ i, ∑ i_1, c i.1 * c i_1.1 * sepf (3 + ↑i.2 + ↑i_1.2) (T.ex ↑i.1) (T.ex ↑i_1.1) … x
  calc _ ≤ x.1 ^ 7 * (1.3 * BB T.cc (UX x.2) (UY x.2)) * BB T.cc (UX x.2) (UY x.2) * Form T.cc (F x.1) (F x.1) x.2 := by gcongr
    _ = _ := by
      rw [Finset.sum_comm]
      --> ⊢ … = 1.3 * ∑ y, ∑ x_1, c x_1.1 * c y.1 * sepf (3 + ↑x_1.2 + ↑y.2) (T.ex ↑x_1.1) (T.ex ↑y.1) (Form T.cc (ev (T.K ↑x_1.1 + 3) (T.J ↑x_1.1 + 2) (T.Q ↑x_1.2 ↑x_1.1)) (ev (T.K ↑y.1 + 3) (T.J ↑y.1 + 2) (T.Q ↑y.2 ↑y.1))) x
      simp only [Form, Gam, F, Finset.sum_mul]
      simp only [Finset.mul_sum, ← Finset.sum_sub_distrib, ← Finset.sum_add_distrib]
      refine Finset.sum_congr rfl fun i _ => Finset.sum_congr rfl fun j _ => ?_
      --> i : Fin N × Fin 3;  x✝¹ : i ∈ Finset.univ;  j : Fin N × Fin 3;  x✝ : j ∈ Finset.univ  ⊢ (long)
      simp only [sepf, Form, Gam, pF, BB_neg, neg_neg]; field_simp; ring
end Fam

end Mu
end

/-! ## The trial functions in numerics.py -/
noncomputable section
open Finset
namespace Mu

def FT : Fam := ⟨Numerics.cc, Numerics.lam, Numerics.ex, Numerics.KK, Numerics.JJ, Numerics.Pf⟩
structure Layout : Prop where
  pos : ∀ n < Numerics.nb, 0 < Numerics.ex n
  mono : ∀ n < Numerics.nb, ∀ m < n, Numerics.KK n ≤ Numerics.KK m ∧ Numerics.JJ n ≤ Numerics.JJ m
  cell : ∀ n < Numerics.nb, ∀ i < Numerics.KK n + 5, ∀ j < Numerics.JJ n + 4,
    Numerics.blk (Numerics.cell n i j) = n ∧ Numerics.row (Numerics.cell n i j) = i ∧ Numerics.col (Numerics.cell n i j) = j
  cc : 0 < Numerics.cc ∧ Numerics.cc ≤ 1
lemma Qf_eq (p n i j) : Numerics.Qf p n i j = FT.Q p n i j := by unfold Fam.Q; rw [iM_eq]; /-> ⊢ Numerics.Qf p n i j = if j < FT.J n + 2 ∧ i + j < FT.K n + 3 then opQ Numerics.iM FT.cc (FT.ex n) FT.lam p (tm (FT.P n) i j) (tm (flp (FT.P n)) i j) else 0 -/ rfl
lemma dot_congr {K J} {c d : Tab} {F : Tab} (h : ∀ j < J, ∀ i < K - j, F i j = c i j * d i j) :
    ∑ j ∈ range J, ∑ i ∈ range (K - j), F i j = dot K J c d :=
  sum_congr rfl fun j hj => sum_congr rfl fun i hi => h j (mem_range.1 hj) i (mem_range.1 hi)

lemma blocked (F A B μ : ℕ → ℝ) (h : ∀ m, A (m / 24) * B m = μ m) (n o : ℕ) :
    ∑ b ∈ range ((n + o) / 24 + 1), A b * ∑ l ∈ range (min (b * 24 + 24 - o) n - (b * 24 - o)), F (b * 24 - o + l) * B (b * 24 - o + l + o)
      = ∑ i ∈ range n, F i * μ (i + o) := by
  rw [← sum_fiberwise_of_maps_to (s := range n) (t := range ((n + o) / 24 + 1)) (g := fun i => (i + o) / 24)
    (fun i hi => by simp only [mem_range] at *; /-> i : ℕ;  hi : i < n  ⊢ (i + o) / 24 < (n + o) / 24 + 1 -/ omega)]
  --> ⊢ … = ∑ j ∈ range ((n + o) / 24 + 1), ∑ i ∈ range n with (i + o) / 24 = j, F i * μ (i + o)
  refine sum_congr rfl fun b _ => ?_
  --> b : ℕ;  x✝ : b ∈ range ((n + o) / 24 + 1)  ⊢ … = ∑ i ∈ range n with (i + o) / 24 = b, F i * μ (i + o)
  rw [← sum_Ico_eq_sum_range (fun i => F i * B (i + o)), mul_sum]
  --> ⊢ ∑ i ∈ Ico (b * 24 - o) (min (b * 24 + 24 - o) n), A b * (F i * B (i + o)) = …
  refine sum_congr (by ext i; simp only [mem_Ico, mem_filter, mem_range]; omega) fun i hi => ?_
  --> i : ℕ;  hi : i ∈ {i ∈ range n | (i + o) / 24 = b}  ⊢ A b * (F i * B (i + o)) = F i * μ (i + o)
  rw [← h, (mem_filter.1 hi).2]; /-> ⊢ A b * (F i * B (i + o)) = F i * (A b * B (i + o)) -/ ring
lemma split0 (m) : Numerics.long0 (m / 24) * Numerics.short0 m = mu0 m := by
  have k : m % 24 ∈ range 24 := mem_range.2 (by omega)
  rw [Numerics.long0, Numerics.short0, ← mul_prod_erase _ _ k, ← mul_prod_erase _ _ k, if_pos rfl, Nat.div_add_mod',
    prod_congr rfl fun l hl => if_neg (ne_of_mem_erase hl), mu0]
  --> ⊢ 1 / ((2 * ↑m + 4) * ∏ x ∈ (range 24).erase (m % 24), (2 * ↑(m / 24 * 24 + x) + 4)) * (1 * ∏ x ∈ (range 24).erase (m % 24), (2 * ↑(m / 24 * 24 + x) + 4)) = 1 / (2 * ↑m + 4)
  have : 0 < ∏ l ∈ (range 24).erase (m % 24), (2 * ((m / 24 * 24 + l : ℕ) : ℝ) + 4) := by positivity
  generalize ∏ l ∈ (range 24).erase (m % 24), (2 * ((m / 24 * 24 + l : ℕ) : ℝ) + 4) = P at *
  --> P : ℝ;  this : 0 < P  ⊢ 1 / ((2 * ↑m + 4) * P) * (1 * P) = 1 / (2 * ↑m + 4)
  field_simp
lemma split1 (m) : Numerics.long1 (m / 24) * Numerics.short1 m = Real.pi * mu1 m := by
  conv_rhs => rw [← Nat.div_add_mod' m 24, mu1, prod_range_add, ← mul_assoc]
  --> ⊢ … = (Real.pi * ∏ x ∈ range (m / 24 * 24), (2 * ↑x + 2) / (2 * ↑x + 3)) * ∏ x ∈ range (m % 24), (2 * ↑(m / 24 * 24 + x) + 2) / (2 * ↑(m / 24 * 24 + x) + 3)
  rw [Numerics.long1, Numerics.short1, div_mul_eq_mul_div, mul_div_assoc, ← prod_div_distrib]
  --> ⊢ (Real.pi * ∏ l ∈ range (m / 24 * 24), (2 * ↑l + 2) / (2 * ↑l + 3)) * ∏ x ∈ range 24, (if x < m % 24 then 2 * ↑(m / 24 * 24 + x) + 2 else 2 * ↑(m / 24 * 24 + x) + 3) / (2 * ↑(m / 24 * 24 + x) + 3) = …
  congr 1
  --> ⊢ ∏ x ∈ range 24, (if x < m % 24 then 2 * ↑(m / 24 * 24 + x) + 2 else 2 * ↑(m / 24 * 24 + x) + 3) / (2 * ↑(m / 24 * 24 + x) + 3) = ∏ x ∈ range (m % 24), (2 * ↑(m / 24 * 24 + x) + 2) / (2 * ↑(m / 24 * 24 + x) + 3)
  refine (prod_subset_one_on_sdiff (range_mono (by omega)) (fun l hl => ?_) fun l hl => ?_).symm
  --> l : ℕ;  hl : l ∈ range 24 \ range (m % 24)
  --> ⊢ (if l < m % 24 then 2 * ↑(m / 24 * 24 + l) + 2 else 2 * ↑(m / 24 * 24 + l) + 3) / (2 * ↑(m / 24 * 24 + l) + 3) = 1
  · rw [if_neg (by simpa using (mem_sdiff.1 hl).2)]; /-> ⊢ (2 * ↑(m / 24 * 24 + l) + 3) / (2 * ↑(m / 24 * 24 + l) + 3) = 1 -/ exact div_self (by positivity)
  --> l : ℕ;  hl : l ∈ range (m % 24)
  --> ⊢ (2 * ↑(m / 24 * 24 + l) + 2) / (2 * ↑(m / 24 * 24 + l) + 3) = (if l < m % 24 then 2 * ↑(m / 24 * 24 + l) + 2 else 2 * ↑(m / 24 * 24 + l) + 3) / (2 * ↑(m / 24 * 24 + l) + 3)
  · rw [if_pos (mem_range.1 hl)]
lemma eta1_eq (h) : eta1 h = Real.pi * Numerics.eta1 h := by rw [eta1, prod_div_distrib]; /-> ⊢ Real.pi * ((∏ x ∈ range h, (2 * ↑x + 1)) / ∏ x ∈ range h, (2 * ↑x + 2)) = Real.pi * Numerics.eta1 h -/ rfl
def W2 (n p m j : ℕ) : ℝ := if j ≤ m then ∑ h ∈ range ((Numerics.JJ n + 4 + 1 - j % 2) / 2),
  (fun j => ∑ b ∈ range ((Numerics.KK n + 5 - j + (j + m)) / 24 + 1), Numerics.long1 b *
    ∑ l ∈ range (min (b * 24 + 24 - (j + m)) (Numerics.KK n + 5 - j) - (b * 24 - (j + m))),
      Numerics.gram p n (b * 24 - (j + m) + l) j * Numerics.short1 (b * 24 - (j + m) + l + (j + m))) (2 * h + j % 2)
    * Numerics.eta1 (h + (j + 1) / 2) else 0
lemma five (n m K J) (Q W : ℕ → Tab) : ∑ e ∈ range 5, Numerics.weight e n m *
    dot K J (fun i j => Numerics.at e (Q 0 i j) (Q 1 i j) (Q 2 i j)) (fun i j => Numerics.at e (W 0 i j) (W 1 i j) (W 2 i j))
    = ∑ p ∈ range 3, ∑ q ∈ range 3, Numerics.rad (3 + p + q) n m * dot K J (Q q) (W p) := by
  simp only [sum_range_succ, sum_range_zero, zero_add]
  simp only [dot, mul_sum, ← sum_add_distrib]
  refine sum_congr rfl fun j _ => sum_congr rfl fun i _ => ?_
  --> j : ℕ;  x✝¹ : j ∈ range J;  i : ℕ;  x✝ : i ∈ range (K - j)  ⊢ (long)
  simp only [Numerics.weight, Numerics.at, Nat.reduceEqDiff, if_true, if_false, Nat.reduceAdd]; ring

namespace Layout
variable (h : Layout) {n m : ℕ}
include h
lemma le (hm : m < Numerics.nb) (k : n ≤ m) : Numerics.KK m ≤ Numerics.KK n ∧ Numerics.JJ m ≤ Numerics.JJ n := by
  rcases k.eq_or_lt with rfl | k; /-> hm : n < Numerics.nb;  k : n ≤ n  ⊢ Numerics.KK n ≤ Numerics.KK n ∧ Numerics.JJ n ≤ Numerics.JJ n -/ exacts [⟨le_rfl, le_rfl⟩, h.mono m hm n k]
lemma Qt (hn : n < Numerics.nb) (p) {i j} (hi : i < Numerics.KK n + 5) (hj : j < Numerics.JJ n + 4) :
    Numerics.Qt p (Numerics.cell n i j) = FT.Q p n i j := by simp only [Numerics.Qt, h.cell n hn i hi j hj, Qf_eq]
lemma pair (hm : m < Numerics.nb) (k : n ≤ m) (p) : Numerics.pair p n m = FT.pair p n m := by
  have := h.le hm k
  --> this : Numerics.KK m ≤ Numerics.KK n ∧ Numerics.JJ m ≤ Numerics.JJ n
  have c := h.cell n (by omega)
  --> c : ∀ i < Numerics.KK n + 5, ∀ j < Numerics.JJ n + 4, Numerics.blk (Numerics.cell n i j) = n ∧ Numerics.row (Numerics.cell n i j) = i ∧ Numerics.col (Numerics.cell n i j) = j
  refine dot_congr fun j hj i hi => ?_
  --> j : ℕ;  hj : j < Numerics.JJ m + 2;  i : ℕ;  hi : i < Numerics.KK m + 3 - j
  --> ⊢ Numerics.Qt p (Numerics.cell m i j) * Numerics.G2 (Numerics.cell n i j) = FT.Q p m i j * mom mu0 eta0 (FT.K n + 2) (FT.J n + 2) (gram FT.cc (FT.P n)) i j
  rw [h.Qt hm p (by omega) (by omega)]; congr 1
  --> ⊢ Numerics.G2 (Numerics.cell n i j) = mom mu0 eta0 (FT.K n + 2) (FT.J n + 2) (gram FT.cc (FT.P n)) i j
  simp only [Numerics.G2, c i (by omega) j (by omega), Numerics.full]
  --> ⊢ (if j < Numerics.JJ n + 2 ∧ i + j < Numerics.KK n + 3 then ∑ x ∈ range ((Numerics.JJ n + 2 + 1 - j % 2) / 2), Numerics.G1 (Numerics.cell n (i + j) (2 * x + j % 2)) / (↑(x + (j + 1) / 2) + 0.5) else 0) = …
  rw [if_pos (by omega)]
  --> ⊢ ∑ x ∈ range ((Numerics.JJ n + 2 + 1 - j % 2) / 2), Numerics.G1 (Numerics.cell n (i + j) (2 * x + j % 2)) / (↑(x + (j + 1) / 2) + 0.5) = mom mu0 eta0 (FT.K n + 2) (FT.J n + 2) (gram FT.cc (FT.P n)) i j
  refine sum_congr rfl fun l hl => ?_
  --> l : ℕ;  hl : l ∈ range ((FT.J n + 2 + 1 - j % 2) / 2)
  --> ⊢ Numerics.G1 (Numerics.cell n (i + j) (2 * l + j % 2)) / (↑(l + (j + 1) / 2) + 0.5) = (∑ l_1 ∈ range (FT.K n + 2 - (2 * l + j % 2)), gram FT.cc (FT.P n) l_1 (2 * l + j % 2) * mu0 (l_1 + (2 * l + j % 2) + (i + j))) * eta0 (l + (j + 1) / 2)
  have hl : l < (Numerics.JJ n + 2 + 1 - j % 2) / 2 := mem_range.1 hl
  simp only [Numerics.G1, c (i + j) (by omega) (2 * l + j % 2) (by omega), Numerics.half]
  rw [blocked (fun a => Numerics.G0 (Numerics.cell n a (2 * l + j % 2))) _ _ _ split0, div_eq_mul_inv]
  --> ⊢ (∑ i_1 ∈ range (Numerics.KK n + 2 - (2 * l + j % 2)), Numerics.G0 (Numerics.cell n i_1 (2 * l + j % 2)) * mu0 (i_1 + (2 * l + j % 2 + (i + j)))) * (↑(l + (j + 1) / 2) + 0.5)⁻¹ = …
  refine congrArg₂ _ (sum_congr rfl fun a ha => ?_) (by rw [eta0, ← inv_div (_ + _)]; congr 1; /-> ⊢ ↑(l + (j + 1) / 2) + 0.5 = (2 * ↑(l + (j + 1) / 2) + 1) / 2 -/ ring)
  --> a : ℕ;  ha : a ∈ range (FT.K n + 2 - (2 * l + j % 2))
  --> ⊢ Numerics.G0 (Numerics.cell n a (2 * l + j % 2)) * mu0 (a + (2 * l + j % 2 + (i + j))) = gram FT.cc (FT.P n) a (2 * l + j % 2) * mu0 (a + (2 * l + j % 2) + (i + j))
  have ha : a < Numerics.KK n + 2 - (2 * l + j % 2) := mem_range.1 ha
  simp only [Numerics.G0, c a (by omega) (2 * l + j % 2) (by omega), add_assoc a]; /-> ⊢ Numerics.gram 4 n a (2 * l + j % 2) * mu0 (a + (2 * l + j % 2 + (i + j))) = … * mu0 (a + (2 * l + j % 2 + (i + j))) -/ rfl
lemma W2 (hn : n < Numerics.nb) {p} (hp : p < 3) (i j) :
    W2 n p (i + j) j = mom mu1 eta1 (Numerics.KK n + 5) (Numerics.JJ n + 4) (gram FT.cc (FT.Q p n)) i j := by
  refine (if_pos (by omega)).trans (sum_congr rfl fun l hl => ?_)
  --> l : ℕ;  hl : l ∈ range ((Numerics.JJ n + 4 + 1 - j % 2) / 2)  ⊢ (long)
  beta_reduce
  rw [blocked (fun a => Numerics.gram p n a (2 * l + j % 2)) _ _ _ split1, sum_mul, sum_mul]
  --> ⊢ ∑ i_1 ∈ range (Numerics.KK n + 5 - (2 * l + j % 2)), Numerics.gram p n i_1 (2 * l + j % 2) * (Real.pi * mu1 (i_1 + (2 * l + j % 2 + (i + j)))) * Numerics.eta1 (l + (j + 1) / 2) = ∑ i_1 ∈ range (Numerics.KK n + 5 - (2 * l + j % 2)), gram FT.cc (FT.Q p n) i_1 (2 * l + j % 2) * mu1 (i_1 + (2 * l + j % 2) + (i + j)) * eta1 (l + (j + 1) / 2)
  refine sum_congr rfl fun a ha => ?_
  --> a : ℕ;  ha : a ∈ range (Numerics.KK n + 5 - (2 * l + j % 2))
  --> ⊢ Numerics.gram p n a (2 * l + j % 2) * (Real.pi * mu1 (a + (2 * l + j % 2 + (i + j)))) * Numerics.eta1 (l + (j + 1) / 2) = gram FT.cc (FT.Q p n) a (2 * l + j % 2) * mu1 (a + (2 * l + j % 2) + (i + j)) * eta1 (l + (j + 1) / 2)
  rw [mem_range] at hl ha
  --> hl : l < (Numerics.JJ n + 4 + 1 - j % 2) / 2;  ha : a < Numerics.KK n + 5 - (2 * l + j % 2)
  have : Numerics.gram p n a (2 * l + j % 2) = gram FT.cc (FT.Q p n) a (2 * l + j % 2) :=
    gram_congr (c := Numerics.Qc p n) (fun x hx y hy => (if_neg (by omega)).trans (h.Qt hn p (by omega) (by omega))) Numerics.cc
  rw [this, eta1_eq, add_assoc a]; /-> ⊢ … * (Real.pi * mu1 (a + (2 * l + j % 2 + (i + j)))) * Numerics.eta1 (l + (j + 1) / 2) = gram FT.cc (FT.Q p n) a (2 * l + j % 2) * mu1 (a + (2 * l + j % 2 + (i + j))) * (Real.pi * Numerics.eta1 (l + (j + 1) / 2)) -/ ring
lemma Vb (hn : n < Numerics.nb) : Numerics.Vb n = ∑ m ∈ range Numerics.nb, if n ≤ m ∧ Numerics.st n = Numerics.vib ∧ Numerics.st m = Numerics.vib then
    (if n = m then 1 else 2) * ∑ p ∈ range 3, ∑ q ∈ range 3, FT.V n p m q else 0 := by
  refine sum_congr rfl fun m hm => ite_congr rfl (fun k => congrArg _ (.trans ?_ (five n m (Numerics.KK m + 3) (Numerics.JJ m + 2) (FT.Q · m)
    fun p => mom mu1 eta1 (Numerics.KK n + 5) (Numerics.JJ n + 4) (gram FT.cc (FT.Q p n))))) fun _ => rfl
  --> m : ℕ;  hm : m ∈ range Numerics.nb
  --> k : n ≤ m ∧ Numerics.st n = Numerics.vib ∧ Numerics.st m = Numerics.vib  ⊢ (long)
  rw [mem_range] at hm
  --> hm : m < Numerics.nb  ⊢ (long)
  have := h.le hm k.1
  --> this : Numerics.KK m ≤ Numerics.KK n ∧ Numerics.JJ m ≤ Numerics.JJ n  ⊢ (long)
  refine sum_congr rfl fun e he => congrArg _ (dot_congr fun j hj i hi => ?_)
  --> e : ℕ;  he : e ∈ range 5;  j : ℕ;  hj : j < Numerics.JJ m + 2;  i : ℕ;  hi : i < Numerics.KK m + 3 - j
  --> ⊢ (long)
  simp only [← h.W2 hn (by omega : 0 < 3), ← h.W2 hn (by omega : 1 < 3), ← h.W2 hn (by omega : 2 < 3), Numerics.Qe,
    h.Qt hm _ (i := i) (j := j) (by omega) (by omega), if_pos (by omega : i + j < Numerics.KK n + 3), ← ite_mul]
  refine congrArg₂ _ ?_ rfl
  --> ⊢ (if e < 3 then Numerics.at e (FT.Q 0 m i j) (FT.Q 1 m i j) (FT.Q 2 m i j) else FT.Q (2 * (e - 3)) m i j) = Numerics.at e (FT.Q 0 m i j) (FT.Q 1 m i j) (FT.Q 2 m i j)
  rw [mem_range] at he
  --> he : e < 5
  interval_cases e <;> simp [Numerics.at]

theorem states : ∃ (u r : ℕ → E6 → ℝ) (K : ℝ), 0 < K ∧ (∀ a, Res Numerics.lam (u a) (r a)) ∧ (∀ a b, ip (u a) (u b) = K * Numerics.SS a b) ∧
    (∀ a b, qq Numerics.lam (u a) (u b) = K * Numerics.AA a b) ∧ ip (r Numerics.vib) (r Numerics.vib) ≤ K * Numerics.VV := by
  obtain ⟨res, K, k0, hS, hA, hV⟩ := FT.facts h.cc (fun n i j k => if_neg k) (N := Numerics.nb) fun n => h.pos n n.2
  --> res : ∀ (n : Fin Numerics.nb), Res FT.lam (FT.u ↑n) (FT.r ↑n);  K : ℝ;  k0 : K > 0
  --> hS : ∀ (n m : Fin Numerics.nb), ip (FT.u ↑n) (FT.u ↑m) = K * (rad 7 (FT.ex ↑n) (FT.ex ↑m) * FT.pair 3 ↑n ↑m)
  --> hA : ∀ (n m : Fin Numerics.nb), qq FT.lam (FT.u ↑n) (FT.u ↑m) = K * ∑ p ∈ range 3, rad (5 + p) (FT.ex ↑n) (FT.ex ↑m) * FT.pair p ↑n ↑m
  --> hV : ∀ (c : Fin Numerics.nb → ℝ), ip (comb c fun x => FT.r ↑x) (comb c fun x => FT.r ↑x) ≤ K * (1.3 * ∑ i, ∑ j, c i.1 * c j.1 * FT.V ↑i.1 ↑i.2 ↑j.1 ↑j.2)
  let c (a : ℕ) (n : Fin Numerics.nb) : ℝ := if Numerics.st n = a then 1 else 0
  have sym : ∀ (B : ℕ → ℕ → ℝ) (T : ℕ → ℕ → ℝ), (∀ n m, B n m = B m n) → (∀ n m : Fin Numerics.nb, n.1 ≤ m → B n m = K * T n m) → ∀ a b,
      ∑ n, ∑ m, c a n * c b m * B n m = K * ∑ n ∈ range Numerics.nb, ∑ m ∈ range Numerics.nb,
        if Numerics.st n = a ∧ Numerics.st m = b then T (min n m) (max n m) else 0 := fun B T s e a b => by
    --> B T : ℕ → ℕ → ℝ;  s : ∀ (n m : ℕ), B n m = B m n
    --> e : ∀ (n m : Fin Numerics.nb), ↑n ≤ ↑m → B ↑n ↑m = K * T ↑n ↑m;  a b : ℕ
    --> ⊢ ∑ n, ∑ m, c a n * c b m * B ↑n ↑m = K * ∑ n ∈ range Numerics.nb, ∑ m ∈ range Numerics.nb, if Numerics.st n = a ∧ Numerics.st m = b then T (min n m) (max n m) else 0
    simp only [sum_range, mul_sum]
    --> ⊢ ∑ n, ∑ m, c a n * c b m * B ↑n ↑m = ∑ x, ∑ i, K * if Numerics.st ↑x = a ∧ Numerics.st ↑i = b then T (min ↑x ↑i) (max ↑x ↑i) else 0
    refine sum_congr rfl fun n _ => sum_congr rfl fun m _ => ?_
    --> n : Fin Numerics.nb;  x✝¹ : n ∈ univ;  m : Fin Numerics.nb;  x✝ : m ∈ univ
    --> ⊢ c a n * c b m * B ↑n ↑m = K * if Numerics.st ↑n = a ∧ Numerics.st ↑m = b then T (min ↑n ↑m) (max ↑n ↑m) else 0
    have : B n m = K * T (min n.1 m) (max n.1 m) := by
      rcases le_total n.1 m with k | k
      --> k : ↑n ≤ ↑m
      · rw [min_eq_left k, max_eq_right k, e n m k]
      --> k : ↑m ≤ ↑n
      · rw [min_eq_right k, max_eq_left k, s, e m n k]
    simp only [this, c, ite_and]; /-> ⊢ ((if Numerics.st ↑n = a then 1 else 0) * if Numerics.st ↑m = b then 1 else 0) * (K * T (min ↑n ↑m) (max ↑n ↑m)) = K * if Numerics.st ↑n = a then if Numerics.st ↑m = b then T (min ↑n ↑m) (max ↑n ↑m) else 0 else 0 -/ split_ifs <;> simp
  refine ⟨fun a => comb (c a) (FT.u ·), fun a => comb (c a) (FT.r ·), K, k0, fun a => Res.comb res _, fun a b => ?_, fun a b => ?_, ?_⟩
  --> a b : ℕ
  --> ⊢ ip ((fun a => comb (c a) fun x => FT.u ↑x) a) ((fun a => comb (c a) fun x => FT.u ↑x) b) = K * Numerics.SS a b
  · rw [ip_comb2 (fun n => (res n).1.l2) fun n => (res n).1.l2]
    --> ⊢ ∑ a_1, ∑ b_1, c a a_1 * c b b_1 * ip (FT.u ↑a_1) (FT.u ↑b_1) = K * Numerics.SS a b
    exact sym (fun n m => ip (FT.u n) (FT.u m)) Numerics.Sb (fun _ _ => ip_comm _ _) (fun n m k => by
      --> n m : Fin Numerics.nb;  k : ↑n ≤ ↑m  ⊢ ip (FT.u ↑n) (FT.u ↑m) = K * Numerics.Sb ↑n ↑m
      rw [hS, Numerics.Sb, if_pos k, h.pair m.2 k]; rfl) a b
  --> a b : ℕ
  --> ⊢ qq Numerics.lam ((fun a => comb (c a) fun x => FT.u ↑x) a) ((fun a => comb (c a) fun x => FT.u ↑x) b) = K * Numerics.AA a b
  · rw [qq_comb2 fun n => (res n).1]
    --> ⊢ ∑ a_1, ∑ b_1, c a a_1 * c b b_1 * qq Numerics.lam (FT.u ↑a_1) (FT.u ↑b_1) = K * Numerics.AA a b
    exact sym (fun n m => qq FT.lam (FT.u n) (FT.u m)) Numerics.Ab (fun _ _ => qq_comm _ _ _) (fun n m k => by
      --> n m : Fin Numerics.nb;  k : ↑n ≤ ↑m  ⊢ qq FT.lam (FT.u ↑n) (FT.u ↑m) = K * Numerics.Ab ↑n ↑m
      rw [hA, Numerics.Ab, if_pos k]; simp only [h.pair m.2 k]; rfl) a b
  --> ⊢ ip ((fun a => comb (c a) fun x => FT.r ↑x) Numerics.vib) ((fun a => comb (c a) fun x => FT.r ↑x) Numerics.vib) ≤ K * Numerics.VV
  refine (hV _).trans_eq (congrArg (K * ·) (congrArg ((1.3 : ℝ) * ·) ?_))
  --> ⊢ ∑ i, ∑ j, c Numerics.vib i.1 * c Numerics.vib j.1 * FT.V ↑i.1 ↑i.2 ↑j.1 ↑j.2 = ∑ n ∈ range Numerics.nb, Numerics.Vb n
  have tri : ∀ F G : Fin Numerics.nb × Fin 3 → Fin Numerics.nb × Fin 3 → ℝ, (∀ i j, G i j + G j i = 2 * F i j) → ∑ i, ∑ j, F i j = ∑ i, ∑ j, G i j := fun F G e => by
    --> F G : Fin Numerics.nb × Fin 3 → Fin Numerics.nb × Fin 3 → ℝ
    --> e : ∀ (i j : Fin Numerics.nb × Fin 3), G i j + G j i = 2 * F i j  ⊢ ∑ i, ∑ j, F i j = ∑ i, ∑ j, G i j
    rw [← mul_right_inj' two_ne_zero, two_mul (∑ i, ∑ j, G i j)]
    --> ⊢ 2 * ∑ i, ∑ j, F i j = ∑ i, ∑ j, G i j + ∑ i, ∑ j, G i j
    simp only [mul_sum, ← e, sum_add_distrib]; /-> ⊢ ∑ x, ∑ x_1, G x x_1 + ∑ x, ∑ x_1, G x_1 x = ∑ i, ∑ j, G i j + ∑ i, ∑ j, G i j -/ rw [sum_comm (f := G)]
  rw [tri _ fun i j => if i.1.1 ≤ j.1 ∧ Numerics.st i.1 = Numerics.vib ∧ Numerics.st j.1 = Numerics.vib then
    (if i.1.1 = j.1 then 1 else 2) * FT.V i.1 i.2 j.1 j.2 else 0]
  --> ⊢ (∑ i, ∑ j, if ↑i.1 ≤ ↑j.1 ∧ Numerics.st ↑i.1 = Numerics.vib ∧ Numerics.st ↑j.1 = Numerics.vib then (if ↑i.1 = ↑j.1 then 1 else 2) * FT.V ↑i.1 ↑i.2 ↑j.1 ↑j.2 else 0) = …
  · simp only [Fintype.sum_prod_type, sum_range]
    --> ⊢ (∑ x, ∑ x_1, ∑ x_2, ∑ x_3, if ↑x ≤ ↑x_2 ∧ Numerics.st ↑x = Numerics.vib ∧ Numerics.st ↑x_2 = Numerics.vib then (if ↑x = ↑x_2 then 1 else 2) * FT.V ↑x ↑x_1 ↑x_2 ↑x_3 else 0) = ∑ i, Numerics.Vb ↑i
    refine sum_congr rfl fun n _ => sum_comm.trans ?_
    --> n : Fin Numerics.nb;  x✝ : n ∈ univ
    --> ⊢ (∑ y, ∑ x, ∑ x_1, if ↑n ≤ ↑y ∧ Numerics.st ↑n = Numerics.vib ∧ Numerics.st ↑y = Numerics.vib then (if ↑n = ↑y then 1 else 2) * FT.V ↑n ↑x ↑y ↑x_1 else 0) = Numerics.Vb ↑n
    simp only [h.Vb n.2, sum_range, sum_ite_irrel, sum_const_zero, mul_sum]
  --> ⊢ ∀ (i j : Fin Numerics.nb × Fin 3), ((if ↑i.1 ≤ ↑j.1 ∧ Numerics.st ↑i.1 = Numerics.vib ∧ Numerics.st ↑j.1 = Numerics.vib then (if ↑i.1 = ↑j.1 then 1 else 2) * FT.V ↑i.1 ↑i.2 ↑j.1 ↑j.2 else 0) + if ↑j.1 ≤ ↑i.1 ∧ Numerics.st ↑j.1 = Numerics.vib ∧ Numerics.st ↑i.1 = Numerics.vib then (if ↑j.1 = ↑i.1 then 1 else 2) * FT.V ↑j.1 ↑j.2 ↑i.1 ↑i.2 else 0) = 2 * (… * FT.V ↑i.1 ↑i.2 ↑j.1 ↑j.2)
  · intro i j
    --> i j : Fin Numerics.nb × Fin 3
    simp only [c, FT.V_symm j.1 j.2 i.1 i.2]
    --> ⊢ (… + if … then (if ↑j.1 = ↑i.1 then 1 else 2) * FT.V ↑i.1 ↑i.2 ↑j.1 ↑j.2 else 0) = 2 * (((if Numerics.st ↑i.1 = Numerics.vib then 1 else 0) * if Numerics.st ↑j.1 = Numerics.vib then 1 else 0) * FT.V ↑i.1 ↑i.2 ↑j.1 ↑j.2)
    split_ifs <;> first | ring1 | omega

theorem lower {rho lo : ℝ} (hC : Count (Numerics.vib + 1) rho) (k : lo < rho ∧ Numerics.VV + (2 * Numerics.lam - rho - lo) * Numerics.AA Numerics.vib Numerics.vib
    + (Numerics.lam - rho) * (Numerics.lam - lo) * Numerics.SS Numerics.vib Numerics.vib < 0) : Claim lo := by
  obtain ⟨u, r, K, k0, res, hS, hA, hV⟩ := h.states
  --> u r : ℕ → E6 → ℝ;  K : ℝ;  k0 : 0 < K;  res : ∀ (a : ℕ), Res Numerics.lam (u a) (r a)
  --> hS : ∀ (a b : ℕ), ip (u a) (u b) = K * Numerics.SS a b
  --> hA : ∀ (a b : ℕ), qq Numerics.lam (u a) (u b) = K * Numerics.AA a b
  --> hV : ip (r Numerics.vib) (r Numerics.vib) ≤ K * Numerics.VV
  refine (level_iff _ _).2 (temple hC (res Numerics.vib) k.1 ?_)
  --> ⊢ ip (r Numerics.vib) (r Numerics.vib) + (2 * Numerics.lam - rho - lo) * qq Numerics.lam (u Numerics.vib) (u Numerics.vib) + (Numerics.lam - rho) * (Numerics.lam - lo) * ip (u Numerics.vib) (u Numerics.vib) < 0
  rw [hS, hA]; /-> ⊢ … + (2 * Numerics.lam - rho - lo) * (K * Numerics.AA Numerics.vib Numerics.vib) + … * (K * Numerics.SS Numerics.vib Numerics.vib) < 0 -/ linarith [mul_neg_of_pos_of_neg k0 k.2]

theorem upper {hi d : ℝ} (k : 0 < d ∧ Numerics.psd (Numerics.vib + 1) fun a b =>
    (hi - Numerics.lam) * Numerics.SS a b - Numerics.AA a b - if a = b then d else 0) : ¬Claim hi := by
  obtain ⟨u, r, K, k0, res, hS, hA, -⟩ := h.states
  --> u r : ℕ → E6 → ℝ;  K : ℝ;  k0 : 0 < K;  res : ∀ (a : ℕ), Res Numerics.lam (u a) (r a)
  --> hS : ∀ (a b : ℕ), ip (u a) (u b) = K * Numerics.SS a b
  --> hA : ∀ (a b : ℕ), qq Numerics.lam (u a) (u b) = K * Numerics.AA a b
  refine fun hC => Count.adm (n := Numerics.vib) ((level_iff _ _).1 hC) (f := (u ·)) (fun a => (res a).1) fun c hc => ?_
  --> hC : Claim hi;  c : Fin (Numerics.vib + 1) → ℝ;  hc : c ≠ 0
  --> ⊢ qq hi (comb c fun x => u ↑x) (comb c fun x => u ↑x) < 0
  have h1 := k.2 fun a => if h : a < Numerics.vib + 1 then c ⟨a, h⟩ else 0
  --> h1 : 0 ≤ ∑ i ∈ range (Numerics.vib + 1), ∑ j ∈ range (Numerics.vib + 1), (if h : i < Numerics.vib + 1 then c ⟨i, h⟩ else 0) * (fun a b => (hi - Numerics.lam) * Numerics.SS a b - Numerics.AA a b - if a = b then d else 0) i j * if h : j < Numerics.vib + 1 then c ⟨j, h⟩ else 0
  obtain ⟨i, hi'⟩ := Function.ne_iff.1 hc
  --> i : Fin (Numerics.vib + 1);  hi' : c i ≠ 0 i
  have h2 : 0 < ∑ a, c a * d * c a := sum_pos' (fun a _ => by nlinarith [k.1, mul_self_nonneg (c a)])
    ⟨i, mem_univ i, by nlinarith [k.1, mul_self_pos.2 hi']⟩
  simp only [sum_range, Fin.is_lt, dite_true, Fin.eta, Fin.val_inj, mul_sub _ _ (ite _ _ _), sub_mul _ (_ * ite _ _ _), sum_sub_distrib] at h1
  --> h1 : 0 ≤ ∑ x, ∑ x_1, c x * ((hi - Numerics.lam) * Numerics.SS ↑x ↑x_1 - Numerics.AA ↑x ↑x_1) * c x_1 - ∑ x, ∑ x_1, (c x * if x = x_1 then d else 0) * c x_1
  simp only [mul_ite, ite_mul, mul_zero, zero_mul, sum_ite_eq, mem_univ, if_true, sub_nonneg] at h1
  --> h1 : ∑ x, c x * d * c x ≤ …
  rw [qq_comb2 fun a => (res _).1, ← neg_pos]
  --> ⊢ 0 < -∑ a, ∑ b, c a * c b * qq hi (u ↑a) (u ↑b)
  refine (mul_pos k0 (h2.trans_le h1)).trans_eq ?_
  --> ⊢ K * ∑ x, ∑ x_1, c x * ((hi - Numerics.lam) * Numerics.SS ↑x ↑x_1 - Numerics.AA ↑x ↑x_1) * c x_1 = …
  simp only [mul_sum, ← sum_neg_distrib, qq_shift (res _).1 (res _).1 hi Numerics.lam, hS, hA]
  --> ⊢ ∑ x, ∑ i, K * (c x * ((hi - Numerics.lam) * Numerics.SS ↑x ↑i - Numerics.AA ↑x ↑i) * c i) = ∑ x, ∑ x_1, -(c x * c x_1 * (K * Numerics.AA ↑x ↑x_1 + (Numerics.lam - hi) * (K * Numerics.SS ↑x ↑x_1)))
  exact sum_congr rfl fun a _ => sum_congr rfl fun b _ => by ring
end Layout

end Mu
end

theorem main : Facts → Claim (-0.47368678458044261284338508289636877478104771450671085001974385410676395805538438371443369318533405242) ∧ ¬Claim (-0.47368678458044261284338508289636877478104771450671085001974385410676395805538438371443369318533383545) := by
  intro hF
  --> hF : Facts
  have ⟨_, _, _, _, a, b, c, d, lo, hi, _⟩ := hF
  --> left✝³ : 0 < Numerics.LL ∧ 0 < Numerics.cz0 ∧ 0 < Numerics.ceps ∧ 0 < Numerics.ck0 ∧ Numerics.ck0 < 1 ∧ Numerics.ctop < (↑(2 + 0) + 1) * Real.pi
  --> left✝¹ : ∀ g < Numerics.grids + 1, 0 < Numerics.parts g ∧ Numerics.brk g 0 ≤ 0 ∧ 1 ≤ Numerics.brk g (Numerics.parts g)
  --> left✝ : ∀ a < 3, ∀ b < 5, Numerics.negatives (Numerics.goal (5 * a + b)) (5 * a + b) = 0
  --> a : ∀ n < Numerics.nb, 0 < Numerics.ex n
  --> b : ∀ n < Numerics.nb, ∀ m < n, Numerics.KK n ≤ Numerics.KK m ∧ Numerics.JJ n ≤ Numerics.JJ m
  --> c : ∀ n < Numerics.nb, ∀ i < Numerics.KK n + 5, ∀ j < Numerics.JJ n + 4, Numerics.blk (Numerics.cell n i j) = n ∧ Numerics.row (Numerics.cell n i j) = i ∧ Numerics.col (Numerics.cell n i j) = j
  --> d : 0 < Numerics.cc ∧ Numerics.cc ≤ 1
  --> lo : Numerics.lo < Numerics.crho ∧ Numerics.VV + (2 * Numerics.lam - Numerics.crho - Numerics.lo) * Numerics.AA Numerics.vib Numerics.vib + (Numerics.lam - Numerics.crho) * (Numerics.lam - Numerics.lo) * Numerics.SS Numerics.vib Numerics.vib < 0
  --> hi : 0 < Numerics.tiny ∧ Numerics.psd (Numerics.vib + 1) fun a b => (Numerics.hi - Numerics.lam) * Numerics.SS a b - Numerics.AA a b - if a = b then Numerics.tiny else 0
  --> right✝ : True
  have h : Mu.Layout := ⟨a, b, c, d⟩
  exact ⟨h.lower (Mu.levels hF) lo, h.upper hi⟩
```
